# BeH₆: mass polarisation: bounds proved in Lean

## Problem

I want rigorous lower and upper bounds on the correlation of the electrons' momenta, which sets the specific mass shift, in the ground state of the complex (H₂)₂·BeH₂. That is the mean of pᵢ · pⱼ summed over the pairs of electrons, in atomic units. The Hamiltonian is the nonrelativistic Coulomb one, with fixed point nuclei, whose positions the Lean file below gives in bohr. If the lowest level is degenerate, I want the least value over its real wave functions.

## Result

The exact value is between -3.38084 and 9.09578.

## The claim in Lean 4

```lean
import Mathlib

open MeasureTheory

abbrev Space := EuclideanSpace ℝ (Fin 3)

/-- `N` quantum particles: their masses, their potential energy, and a condition on their wave function. -/
structure Particles (N : ℕ) where
  mass : Fin N → ℝ
  potential : (Fin N → Space) → ℝ
  Allowed : ((Fin N → Space) → ℝ) → Prop

def Particles.IsState {N : ℕ} (S : Particles N) (ψ : (Fin N → Space) → ℝ) : Prop :=
  ContDiff ℝ (⊤ : ℕ∞) ψ ∧ HasCompactSupport ψ ∧ S.Allowed ψ ∧ ∫ x, ψ x ^ 2 = 1

noncomputable def kinetic {N : ℕ} (mass : Fin N → ℝ) (ψ : (Fin N → Space) → ℝ)
    (x : Fin N → Space) : ℝ :=
  ∑ i, ∑ k, fderiv ℝ ψ x (Pi.single i (EuclideanSpace.single k 1)) ^ 2 / (2 * mass i)

noncomputable def Particles.energy {N : ℕ} (S : Particles N) (ψ : (Fin N → Space) → ℝ) : ℝ :=
  ∫ x, (kinetic S.mass ψ x + S.potential x * ψ x ^ 2)

noncomputable def Particles.groundEnergy {N : ℕ} (S : Particles N) : ℝ :=
  sInf (S.energy '' {ψ | S.IsState ψ})

/-- The Pauli principle for electrons, of which the first `up` have spin up and the rest spin down. -/
def Pauli {N : ℕ} (up : ℕ) (ψ : (Fin N → Space) → ℝ) : Prop :=
  ∀ i j : Fin N, i ≠ j → (i.val < up ↔ j.val < up) → ∀ x, ψ (x ∘ Equiv.swap i j) = -ψ x

/-- The Coulomb energy of electrons at `x`, among nuclei given as (charge, position). -/
noncomputable def coulomb {N : ℕ} (nuclei : List (ℝ × Space)) (x : Fin N → Space) : ℝ :=
  ∑ i, ((∑ j ∈ Finset.Iio i, 1 / ‖x i - x j‖) - (nuclei.map fun n => n.1 / ‖x i - n.2‖).sum)

/-- The Coulomb repulsion of the nuclei, with each pair counted once. -/
noncomputable def nuclearRepulsion : List (ℝ × Space) → ℝ
  | [] => 0
  | n :: rest => (rest.map fun m => n.1 * m.1 / ‖n.2 - m.2‖).sum + nuclearRepulsion rest

/-- `N` electrons, `up` of them with spin up, among fixed nuclei. -/
noncomputable def molecule (N up : ℕ) (nuclei : List (ℝ × Space)) : Particles N where
  mass _ := 1
  potential x := coulomb nuclei x + nuclearRepulsion nuclei
  Allowed := Pauli up

/-- The same particles, with a further condition on their wave function. -/
def Particles.restrict {N : ℕ} (S : Particles N) (P : ((Fin N → Space) → ℝ) → Prop) : Particles N :=
  { S with Allowed := fun ψ => S.Allowed ψ ∧ P ψ }

/-- The same particles, with `V` added to their potential energy. -/
def Particles.perturb {N : ℕ} (S : Particles N) (V : (Fin N → Space) → ℝ) : Particles N :=
  { S with potential := fun x => S.potential x + V x }

/-- The energy levels, by the min-max principle. They are counted from 0, with multiplicity. -/
noncomputable def Particles.level {N : ℕ} (S : Particles N) (k : ℕ) : ℝ :=
  sInf {E | ∃ ψ : Fin (k + 1) → (Fin N → Space) → ℝ, ∀ c : Fin (k + 1) → ℝ, ∑ a, c a ^ 2 = 1 →
    S.IsState (∑ a, c a • ψ a) ∧ S.energy (∑ a, c a • ψ a) ≤ E}

noncomputable def mean {N : ℕ} (f ψ : (Fin N → Space) → ℝ) : ℝ :=
  ∫ x, f x * ψ x ^ 2

/-- The value of `A` in the ground state, or its least value if there are several: the lower limit of
`A ψ` as the energy of `ψ` tends to the lowest. -/
noncomputable def Particles.groundValue {N : ℕ} (S : Particles N) (A : ((Fin N → Space) → ℝ) → ℝ) : ℝ :=
  sSup {a | ∃ ε > 0, ∀ ψ, S.IsState ψ → S.energy ψ ≤ S.groundEnergy + ε → a ≤ A ψ}

/-- The mean of pᵢ · pⱼ, summed over the pairs of electrons. -/
noncomputable def momentumCorrelation {N : ℕ} (ψ : (Fin N → Space) → ℝ) : ℝ :=
  ∫ x, ∑ i, ∑ j ∈ Finset.Iio i, ∑ k,
    fderiv ℝ ψ x (Pi.single i (EuclideanSpace.single k 1)) *
      fderiv ℝ ψ x (Pi.single j (EuclideanSpace.single k 1))

noncomputable def nuclei : List (ℝ × Space) :=
  [(1, !₂[-0.067, -3.563, -4.252]), (1, !₂[-0.067, -2.826, -2.977]), (1, !₂[0.067, 3.563, -4.252]),
   (1, !₂[0.067, 2.826, -2.977]), (4, !₂[0, 0, 2.414]), (1, !₂[-0.178, 2.411, 2.401]),
   (1, !₂[0.178, -2.411, 2.401])]

noncomputable def quantity : ℝ :=
  (molecule 10 5 nuclei).groundValue momentumCorrelation

def Claim (bound : ℝ) : Prop :=
  bound ≤ quantity
```

## Numerical facts

These assertions were checked in ball arithmetic. The proof assumes them, as the proposition `Facts` about exact real numbers, with their definitions in the namespace `Numerics`. A body of `...` stands for an array in the certificate.

```python
bits = 128

# ---------- Sizes and scalars ----------
def size(i: Nat) -> Nat: ...
def scalar(i: Nat) -> Real: ...
M = size(0)    # active orbitals
M1 = size(1)   # orbitals in the one-body inequality
nb = size(2)   # primitives of the orbitals
nt = size(3)   # primitives of the active orbitals
nu = size(4)   # primitives of the trial function
nz = size(5)   # primitives of the pair functions
nJ = size(6)   # sections of the long-range kernel
nq = size(7)   # those of them that make the mean field
nm = size(8)   # long-range modes
nf = size(9)   # primitives that fit the potential times an orbital
nP = size(10)  # Poincare weights
nG = size(11)  # Gaussians in the pointwise checks
z0 = size(12)
u0 = size(13)
b0 = size(14)
nL = size(15)  # orbital pairs of each parity
nE = size(16)
nC = size(17)
nR = size(18)
nH = size(19)
nS = b0 + nb
nX = b0 + 5 * nb
De = scalar(0)
s0 = scalar(1)
eH = scalar(2)
e0 = scalar(3)
c2 = scalar(4)
epsN = scalar(5)
epsP = scalar(6)
epsY = scalar(7)

def p32(t: Real) -> Real:
    return t * sqrt(t)
def gk(t: Real, d: Real) -> Real:
    return exp(-d / t) / p32(t)
def hw(a: Nat, b: Nat) -> Real:
    return 1 / 2 if a == b else 1
def kd(a: Nat, b: Nat) -> Real:
    return real(1) if a == b else real(0)
def sq3(x: Real, y: Real, z: Real) -> Real:
    return x * x + y * y + z * z
def pick(k: Nat, x: Real, y: Real, z: Real) -> Real:
    return x if k == 0 else y if k == 1 else z
def nucZ(A: Nat) -> Real:
    return real(4) if A == 4 else real(1)
def nucR(A: Nat, k: Nat) -> Real:
    return (pick(k, -0.067, -3.563, -4.252) if A == 0 else pick(k, -0.067, -2.826, -2.977) if A == 1 else
            pick(k, 0.067, 3.563, -4.252) if A == 2 else pick(k, 0.067, 2.826, -2.977) if A == 3 else
            pick(k, 0, 0, 2.414) if A == 4 else pick(k, -0.178, 2.411, 2.401) if A == 5 else pick(k, 0.178, -2.411, 2.401))

# ---------- Radial Gaussian sums: 0-6 nuclei, 7 long range, 8 inverse of the short range, 9 resolvent, 10 one ----------
def rn(w: Nat) -> Nat: ...
def rc(w: Nat, k: Nat) -> Real: ...
def rg(w: Nat, k: Nat) -> Real: ...
def ngrid(w: Nat) -> Nat: ...
def grid(w: Nat, i: Nat) -> Real: ...
def F0(w: Nat, s: Real) -> Real:
    return sum(rc(w, k) * exp(-rg(w, k) * s) for k in range(rn(w)))
def F1(w: Nat, s: Real) -> Real:
    return sum(rc(w, k) * rg(w, k) * exp(-rg(w, k) * s) for k in range(rn(w)))
def F2(w: Nat, s: Real) -> Real:
    return sum(abs(rc(w, k)) * rg(w, k) ** 2 * exp(-rg(w, k) * s) for k in range(rn(w)))
def FA(w: Nat, s: Real) -> Real:
    return sum(abs(rc(w, k)) * exp(-rg(w, k) * s) for k in range(rn(w)))
def dev(w: Nat, a: Real, b: Real) -> Real:
    return abs(F1(w, a)) * (b - a) + F2(w, a) * (b - a) ** 2
def both(x: Real, y: Real) -> Real:
    return min(x, x * y - 1)
def nucGap(A: Nat, a: Real, b: Real) -> Real:
    return (F0(A, a ** 2) + F0(7, a ** 2) + e0 + eH / b ** 2 - 1 / a - abs(1 / (2 * b ** 3) - F1(A, a ** 2) - F1(7, a ** 2)) * (b ** 2 - a ** 2)
            - (F2(A, a ** 2) + F2(7, a ** 2)) * (b ** 2 - a ** 2) ** 2)
#: rg0
assert all(0 <= rg(w, k) and (8 < w or 0 < rg(w, k)) for w in range(11) for k in range(rn(w)))
#: rc0
assert all(0 < rc(7, k) for k in range(rn(7))) and all(0 < rc(9, k) for k in range(rn(9))) and 0 < rn(9) and rg(9, 0) == 0 and 0 < c2
#: r10
assert rn(10) == 1 and rc(10, 0) == 1 and rg(10, 0) == 0
#: short
assert (grid(8, 0) <= 0 and 0 < both(De - FA(7, grid(8, ngrid(8))), s0 - FA(8, grid(8, ngrid(8))))
        and all(0 < both(1 / sqrt(grid(8, i + 1)) + De - F0(7, grid(8, i)) - dev(7, grid(8, i), grid(8, i + 1)),
                         s0 + F0(8, grid(8, i)) - dev(8, grid(8, i), grid(8, i + 1))) for i in range(ngrid(8))))
#: resolvent
assert (grid(9, 0) <= 0 and 0 < both(grid(9, ngrid(9)) / 2 + c2, rc(9, 0))
        and all(0 < both(grid(9, i) / 2 + c2, F0(9, grid(9, i)) - dev(9, grid(9, i), grid(9, i + 1))) for i in range(ngrid(9))))
#: nuc
assert all(0 < eH and grid(A, 0) < eH and dev(A, 0, grid(A, 0) ** 2) + dev(7, 0, grid(A, 0) ** 2) < F0(A, 0) + F0(7, 0) + e0
           and 0 < grid(A, ngrid(A)) and 1 / grid(A, ngrid(A)) + FA(A, grid(A, ngrid(A)) ** 2) + FA(7, grid(A, ngrid(A)) ** 2) < e0
           and all(0 < grid(A, i) and 0 < nucGap(A, grid(A, i), grid(A, i + 1)) for i in range(ngrid(A))) for A in range(7))

# ---------- Primitive Gaussians, and the one-body potential ----------
def al(i: Nat) -> Real: ...
def cen(i: Nat) -> Nat: ...
def dpx(i: Nat, k: Nat) -> Real: ...
def vo(A: Nat) -> Nat: ...
def Vc(i: Nat) -> Real: ...
def sk(j: Nat) -> Nat: ...
nV = vo(7) + nq
@table(nS, 3)
def px(i: Nat, k: Nat) -> Real:
    return nucR(cen(i), k) if cen(i) < 7 else dpx(i, k)
# The exponent that the proof uses is positive for every index.
@table(nS)
def ex(i: Nat) -> Real:
    return al(i) if 0 < al(i) else 1
#: terms
assert vo(0) == 0 and all(vo(A + 1) == vo(A) + rn(A) and all(ex(vo(A) + k) == rg(A, k) and cen(vo(A) + k) == A and Vc(vo(A) + k) == -nucZ(A) * rc(A, k)
                                                             for k in range(rn(A))) for A in range(7))
#: sect
assert all(sk(j) < rn(7) and ex(vo(7) + j) == rg(7, sk(j)) for j in range(nJ))
#: sizes
assert nq <= nJ and nV <= nG and M <= M1 and 5 <= M1 and nt <= nb
def dd(i: Nat, j: Nat) -> Real:
    return sq3(px(i, 0) - px(j, 0), px(i, 1) - px(j, 1), px(i, 2) - px(j, 2))
def PV(i: Nat, j: Nat) -> Real:
    return 1 / (ex(i) + ex(j))
def PQ(i: Nat, j: Nat) -> Real:
    return p32(pi / ex(i)) * p32(1 / ex(j)) * gk(1 / ex(i) + 1 / ex(j), dd(i, j))
def PP(i: Nat, j: Nat, k: Nat) -> Real:
    return (ex(i) * px(i, k) + ex(j) * px(j, k)) / (ex(i) + ex(j))
def Pd(i: Nat, j: Nat, t: Nat) -> Real:
    return sq3(PP(i, j, 0) - px(t, 0), PP(i, j, 1) - px(t, 1), PP(i, j, 2) - px(t, 2))

# ---------- Pointwise bounds on sums of Gaussians, over a tree of boxes ----------
def pidx(k: Nat) -> Nat: ...
def pc(k: Nat) -> Real: ...
def top(w: Nat) -> Real: ...
def nleaf(w: Nat) -> Nat: ...
def root(w: Nat) -> Nat: ...
def blo(w: Nat, n: Nat, k: Nat) -> Real: ...
def bhi(w: Nat, n: Nat, k: Nat) -> Real: ...
def binfo(w: Nat, n: Nat, k: Nat) -> Nat: ...
def near(i: Nat) -> Nat: ...
def pv(k: Nat) -> Real:
    return pc(k) ** 2 * p32(pi / ex(pidx(k)))
@table(2, nG)
def cf(w: Nat, t: Nat) -> Real:
    v = sum(pv(k) if pidx(k) == t else 0 for k in range(nP))
    return -(Vc(t) if t < nV else 0) - v if w == 0 else v / ex(t)
def nodeU(a: Real, h: Real, d: Real) -> Real:
    return exp(a * (h * h / 4 - d * d))
def nodeL(a: Real, h: Real, d: Real) -> Real:
    D = 2 * a * h * (abs(d) + h)
    return exp(-a * (d * d)) * (1 - D * D * (1 / 8 + D / 18)) if D < 1 else 0
def node(c: Real, a: Real, h: Real, d: Real) -> Real:
    return nodeU(a, h, d) if 0 < c else nodeL(a, h, d)
def lst(w: Nat, n: Nat, i: Nat) -> Nat:
    return near(binfo(w, n, 4) + i)
def far(w: Nat, n: Nat) -> Real:
    o = binfo(w, n, 4)
    return sum(max(cf(w, t) * (1 - real(sum(1 if near(o + i) == t else 0 for i in range(binfo(w, n, 3))))), 0)
               * exp(-ex(t) * sum(max(max(blo(w, n, k) - px(t, k), px(t, k) - bhi(w, n, k)), 0) ** 2 for k in range(3))) for t in range(nG))
def leafBad(w: Nat, n: Nat) -> Nat:
    B = top(w) - far(w, n)
    @table(3, max(binfo(w, n, 0), max(binfo(w, n, 1), binfo(w, n, 2))) + 1, binfo(w, n, 3))
    def T(k: Nat, i: Nat, t: Nat) -> Real:
        h = (bhi(w, n, k) - blo(w, n, k)) / binfo(w, n, k)
        return node(cf(w, lst(w, n, t)), ex(lst(w, n, t)), h, blo(w, n, k) + i * h - px(lst(w, n, t), k))
    def row(i: Nat, j: Nat) -> Nat:
        @table(binfo(w, n, 3))
        def U(t: Nat) -> Real:
            return cf(w, lst(w, n, t)) * T(0, i, t) * T(1, j, t)
        return sum(0 if sum(U(t) * T(2, l, t) for t in range(binfo(w, n, 3))) < B else 1 for l in range(binfo(w, n, 2) + 1))
    return sum(row(i, j) for i in range(binfo(w, n, 0) + 1) for j in range(binfo(w, n, 1) + 1))
#: pidx
assert all(pidx(k) < nG for k in range(nP))
#: leaf
assert all(all(0 < binfo(w, n, k) and blo(w, n, k) < bhi(w, n, k) for k in range(3)) and all(lst(w, n, i) < nG for i in range(binfo(w, n, 3)))
           and leafBad(w, n) == 0 for w in range(2) for n in range(nleaf(w)))
#: tree
assert all(n < nleaf(w) or (binfo(w, n, 0) < n and binfo(w, n, 1) < n and blo(w, binfo(w, n, 1), binfo(w, n, 2)) <= bhi(w, binfo(w, n, 0), binfo(w, n, 2))
           and all(blo(w, binfo(w, n, 0), k) <= blo(w, n, k) and bhi(w, n, k) <= bhi(w, binfo(w, n, 1), k)
                   and (k == binfo(w, n, 2) or (bhi(w, n, k) <= bhi(w, binfo(w, n, 0), k) and blo(w, binfo(w, n, 1), k) <= blo(w, n, k))) for k in range(3)))
           for w in range(2) for n in range(root(w) + 1))
#: outside
assert all(sum(abs(cf(w, t)) * exp(-ex(t) * 1000 ** 2) for t in range(nG)) < top(w)
           and all(blo(w, root(w), k) + 1000 < px(t, k) and px(t, k) + 1000 < bhi(w, root(w), k) for t in range(nG) for k in range(3)) for w in range(2))

# ---------- Orbitals ----------
def mir(a: Nat) -> Nat: ...
def adi(a: Nat) -> Nat: ...
def ads(a: Nat) -> Real: ...
def ts(p: Nat) -> Nat: ...
def tl(p: Nat) -> Nat: ...
def par(p: Nat) -> Real: ...
def ct(p: Nat, a: Nat) -> Real: ...
def dph(p: Nat, a: Nat) -> Real: ...
#: mir
assert all(mir(a) < nt and mir(mir(a)) == a and adi(a) < nt and ex(b0 + mir(a)) == ex(b0 + a) and px(b0 + mir(a), 0) == -px(b0 + a, 0)
           and px(b0 + mir(a), 1) == -px(b0 + a, 1) and px(b0 + mir(a), 2) == px(b0 + a, 2) for a in range(nt))
#: par
assert all(ts(p) + tl(p) <= nt and par(p) * par(p) == 1 and all(ads(ts(p) + a) == par(p) for a in range(tl(p))) for p in range(M))
@table(M1, nb)
def ph(p: Nat, a: Nat) -> Real:
    return sum(ct(p, c) * (kd(adi(ts(p) + c), a) + ads(ts(p) + c) * kd(mir(adi(ts(p) + c)), a)) for c in range(tl(p))) if p < M else dph(p, a)

# Type 0 is a primitive, 1 to 3 are its derivatives, and 4 is its kinetic energy.
def fac(t: Nat, u: Nat, m: Real, x: Real, y: Real, r: Real) -> Real:
    return ((1 if u == 0 else -2 * m * y if u < 4 else m * (3 - 2 * m * r)) if t == 0 else
            (2 * m * x if u == 0 else 2 * m * (kd(t, u) - 2 * m * x * y) if u < 4 else x * m * m * (10 - 4 * m * r)) if t < 4 else
            (m * (3 - 2 * m * r) if u == 0 else -y * m * m * (10 - 4 * m * r) if u < 4 else m * m * (15 - m * r * (20 - 4 * m * r))))
@table(nS)
def nrm(i: Nat) -> Real:
    return p32(pi / ex(i))
def cg(w: Nat, t: Nat, i: Nat, u: Nat, j: Nat) -> Real:
    v = 1 / ex(i) + 1 / ex(j)
    r = dd(i, j)
    x = px(i, (t - 1) % 3) - px(j, (t - 1) % 3)
    y = px(i, (u - 1) % 3) - px(j, (u - 1) % 3)
    def term(s: Real) -> Real:
        return gk(s, r) if t + u == 0 else gk(s, r) * fac(t, u, 1 / s, x, y, r)
    return nrm(i) * p32(1 / ex(j)) * sum(rc(w, k) * term(v + 4 * rg(w, k)) for k in range(rn(w)))
@table(5, nb, nb)
def Sb(t: Nat, a: Nat, b: Nat) -> Real:
    return cg(10, t, b0 + a, 0, b0 + b)
@table(M1, nb)
def phS(p: Nat, b: Nat) -> Real:
    return sum(ph(p, a) * Sb(0, a, b) for a in range(nb))
#: bessel
assert psd(M1, lambda p, q: kd(p, q) - sum(ph(q, b) * phS(p, b) for b in range(nb)))

# ---------- The long-range kernel ----------
def Lm(m: Nat, j: Nat) -> Real: ...
def bm(m: Nat, r: Nat, i: Nat) -> Real: ...
def fp(p: Nat, a: Nat) -> Real: ...
def om(p: Nat) -> Real: ...
@table(nJ, nJ)
def Km(i: Nat, j: Nat) -> Real:
    return kd(sk(i), sk(j)) * exp(-rg(7, sk(i)) * dd(vo(7) + j, vo(7) + i)) / rc(7, sk(i))
def qm(j: Nat) -> Real:
    return Vc(vo(7) + j) if j < nq else 0
def Gn(j: Nat) -> Real:
    return sum(nucZ(A) * exp(-ex(vo(7) + j) * sq3(nucR(A, 0) - px(vo(7) + j, 0), nucR(A, 1) - px(vo(7) + j, 1), nucR(A, 2) - px(vo(7) + j, 2))) for A in range(7))
def nucD(A: Nat, B: Nat) -> Real:
    return sq3(nucR(A, 0) - nucR(B, 0), nucR(A, 1) - nucR(B, 1), nucR(A, 2) - nucR(B, 2))
Enuc = sum(nucZ(B) * nucZ(A) / sqrt(nucD(B, A)) for A in range(7) for B in range(A))
Elong = (sum(nucZ(A) * nucZ(B) * F0(7, nucD(B, A)) for A in range(7) for B in range(7)) + 10 * F0(7, 0) + 2 * sum(qm(j) * Gn(j) for j in range(nJ))
         + sum(qm(i) * Km(i, j) * qm(j) for i in range(nJ) for j in range(nJ)))
#: modes
assert psd(nm, lambda m, n: kd(m, n) - sum(Lm(m, i) * Km(i, j) * Lm(n, j) for i in range(nJ) for j in range(nJ)))
@table(nm, M1, M1)
def Bm(m: Nat, r: Nat, p: Nat) -> Real:
    return sum(bm(m, r, i) * kd(i, p) - bm(m, p, i) * kd(i, r) for i in range(5))
#: bm0
assert all(0 < om(p) for p in range(M1)) and all((r < M and p < M) or Bm(m, r, p) == 0 for m in range(nm) for r in range(M1) for p in range(M1))
@table(nJ, M1, 5)
def bj(j: Nat, r: Nat, i: Nat) -> Real:
    return sum(Lm(m, j) * bm(m, r, i) for m in range(nm))
@table(nJ, nb, 10)
def Xc(j: Nat, a: Nat, u: Nat) -> Real:
    return sum((bj(j, r, u) if u < 5 else kd(u - 5, r)) * ph(r, a) for r in range(M1))
@table(nJ, 10, M1)
def Xw(j: Nat, u: Nat, p: Nat) -> Real:
    return kd(u, p) if u < 5 else -bj(j, p, u - 5)
@table(nb, nb)
def bq(a: Nat, b: Nat) -> Real:
    return PQ(b0 + a, b0 + b)
@table(nb, nb)
def bv(a: Nat, b: Nat) -> Real:
    return PV(b0 + a, b0 + b)
@table(nJ, nb, nb)
def be(j: Nat, a: Nat, b: Nat) -> Real:
    return ex(vo(7) + j) * Pd(b0 + a, b0 + b, vo(7) + j)
@table(nJ, nb, nb)
def Gm(j: Nat, b: Nat, a: Nat) -> Real:
    return bq(a, b) * gk(1 + bv(a, b) * ex(vo(7) + j), be(j, a, b))
@table(nJ, 10, nb)
def GX(j: Nat, u: Nat, b: Nat) -> Real:
    return sum(Xc(j, a, u) * Gm(j, b, a) for a in range(nb))
@table(M1, nb)
def rhoB(p: Nat, b: Nat) -> Real:
    return sum(Xw(j, u, p) * GX(j, u, b) for j in range(nJ) for u in range(10))
def rhoPair(i: Nat, j: Nat) -> Real:
    g = ex(vo(7) + i) + ex(vo(7) + j)
    D = ex(vo(7) + i) * ex(vo(7) + j) * dd(vo(7) + i, vo(7) + j)
    @table(nb, nb)
    def I(a: Nat, b: Nat) -> Real:
        return bq(a, b) * gk(1 + bv(a, b) * g, be(i, a, b) + be(j, a, b) + bv(a, b) * D) if b <= a else 0
    @table(10, nb)
    def IX(v: Nat, a: Nat) -> Real:
        return sum(Xc(j, b, v) * I(max(a, b), min(a, b)) for b in range(nb))
    @table(10, 10)
    def XX(u: Nat, v: Nat) -> Real:
        return sum(Xc(i, a, u) * IX(v, a) for a in range(nb))
    return sum(om(p) * sum(Xw(i, u, p) * sum(Xw(j, v, p) * XX(u, v) for v in range(10)) for u in range(10)) for p in range(M1))
@table(nJ, nJ)
def rhoT(i: Nat, j: Nat) -> Real:
    return rhoPair(i, j) if j <= i else 0
rhoTr = (sum(rhoT(max(i, j), min(i, j)) for i in range(nJ) for j in range(nJ))
         + sum(om(p) * (sum(fp(p, a) * sum(fp(p, b) * Sb(0, a, b) for b in range(nb)) for a in range(nb)) - 2 * sum(fp(p, b) * rhoB(p, b) for b in range(nb))) for p in range(M1)))

# ---------- The one-body inequality, for each of the two certificates w ----------
def fi(i: Nat) -> Nat: ...
def gt(n: Nat) -> Nat: ...
def gi(n: Nat) -> Nat: ...
def vcl(t: Nat, u: Nat) -> Nat: ...
def vce(c: Nat, k: Nat) -> Nat: ...
def param(w: Nat, i: Nat) -> Real: ...
def ops(w: Nat, s: Nat, k: Nat, p: Nat, q: Nat) -> Real: ...
def bc(w: Nat, p: Nat, a: Nat) -> Real: ...
def fc(w: Nat, p: Nat, i: Nat) -> Real: ...
def Lp(w: Nat, r: Nat, p: Nat) -> Real: ...
def hl(w: Nat, p: Nat, q: Nat) -> Real: ...
def zk(z: Nat) -> Nat: ...
def zoff(w: Nat, z: Nat, p: Nat) -> Real: ...
def Yd(w: Nat, i: Nat, j: Nat) -> Real: ...
def lam(w: Nat) -> Real:
    return param(w, 0)
def mu(w: Nat) -> Real:
    return param(w, 1)
def nuu(w: Nat) -> Real:
    return mu(w) + lam(w)
def kap(w: Nat) -> Real:
    return 1 - lam(w) - 10 * mu(w) - 80 * eH
@table(2)
def th(w: Nat) -> Real:
    return kap(w) - top(1)
def eta(w: Nat) -> Real:
    return param(w, 2) - top(0) - th(w) * c2 - param(w, 3)
#: param
assert all(0 <= mu(w) and 0 < nuu(w) and 0 < th(w) and 0 < eta(w) and 0 < param(w, 3) for w in range(2))
#: ops
assert all(ops(w, s, k, q, p) == (-ops(w, s, k, p, q) if s < 2 else ops(w, s, k, p, q)) and (s == 3 or (p < M and q < M) or ops(w, s, k, p, q) == 0)
           for w in range(2) for s in range(4) for k in range(3) for p in range(M1) for q in range(M1))
def si(j: Nat) -> Nat:
    return z0 + j if j < nz else pidx(j - nz)
#: index
assert (all(fi(a) == b0 + a for a in range(nb)) and all(gt(fi(i)) == 0 and gi(fi(i)) == fi(i) for i in range(nf))
        and all(gt(si(j)) == 0 and gi(si(j)) == si(j) for j in range(nz + nP))
        and all(gt(b0 + t * nb + a) == t and gi(b0 + t * nb + a) == b0 + a for t in range(5) for a in range(nb)))
@table(nf, nb)
def Vm(i: Nat, a: Nat) -> Real:
    v = PV(fi(i), b0 + a)
    x = PP(fi(i), b0 + a, 0)
    y = PP(fi(i), b0 + a, 1)
    z = PP(fi(i), b0 + a, 2)
    return PQ(fi(i), b0 + a) * sum(Vc(t) * gk(1 + v * ex(t), ex(t) * sq3(x - px(t, 0), y - px(t, 1), z - px(t, 2))) for t in range(nV))
@table(nC)
def vsum(c: Nat) -> Real:
    return ex(vce(c, 0)) + ex(vce(c, 1))
#: vcl
assert all(nC <= vcl(t, u) or vsum(vcl(t, u)) == ex(t) + ex(u) for t in range(nV) for u in range(t + 1))
@table(nV, nV)
def VVc(t: Nat, u: Nat) -> Real:
    return 2 * hw(t, u) * Vc(t) * Vc(u)
@table(nV, nV)
def VVd(t: Nat, u: Nat) -> Real:
    return ex(t) * ex(u) * dd(t, u)
VVrest = sum(0 if vcl(t, u) < nC else abs(VVc(t, u)) * exp(-dd(t, u) / (1 / ex(t) + 1 / ex(u))) for t in range(nV) for u in range(t + 1))
def VVf(a: Nat, b: Nat) -> Real:
    v = bv(a, b)
    @table(nV)
    def e(t: Nat) -> Real:
        return ex(t) * Pd(b0 + a, b0 + b, t)
    @table(nC)
    def s(c: Nat) -> Real:
        return -1 / (1 + v * vsum(c))
    @table(nC)
    def f(c: Nat) -> Real:
        return p32(-s(c))
    return bq(a, b) * (VVrest + sum(VVc(t, u) * f(vcl(t, u)) * exp(s(vcl(t, u)) * (e(t) + e(u) + v * VVd(t, u))) if vcl(t, u) < nC else 0
                                    for t in range(nV) for u in range(t + 1)))
@table(nb, nb)
def VV(a: Nat, b: Nat) -> Real:
    return VVf(a, b) if b <= a else 0
@table(nf, nf)
def Sf(i: Nat, j: Nat) -> Real:
    return PQ(fi(i), fi(j))
@table(nX, nX)
def C0(n: Nat, m: Nat) -> Real:
    return cg(9, gt(n), gi(n), gt(m), gi(m)) if m <= n else 0
@table(nX, nX)
def CX(n: Nat, m: Nat) -> Real:
    return C0(max(n, m), min(n, m))
@table(nX, M1)
def HP(n: Nat, p: Nat) -> Real:
    return sum(ph(p, a) * CX(n, b0 + a) for a in range(nb))
@table(M1, M1)
def Cpp(p: Nat, q: Nat) -> Real:
    return sum(ph(p, a) * HP(b0 + a, q) for a in range(nb))
def o1(w: Nat, k: Nat, p: Nat, q: Nat) -> Real:
    return ops(w, 0, k, p, q) + ops(w, 3, k, p, q)
def o2(w: Nat, k: Nat, p: Nat, q: Nat) -> Real:
    return ops(w, 1, k, p, q) + ops(w, 3, k, p, q)
@table(2, 3, M1, M1)
def o3(w: Nat, k: Nat, p: Nat, q: Nat) -> Real:
    return mu(w) / nuu(w) * ops(w, 0, k, p, q) + ops(w, 2, k, p, q)
@table(2, 3, M1, M1)
def xi(w: Nat, k: Nat, r: Nat, p: Nat) -> Real:
    return (9 * mu(w) * o1(w, k, r, p) + nuu(w) * o3(w, k, r, p)) / 2
@table(2, M1, 3, nb)
def lc(w: Nat, p: Nat, k: Nat, a: Nat) -> Real:
    return sum(xi(w, k, r, p) * ph(r, a) for r in range(M1))
@table(2, M1, 5, nb)
def rb(w: Nat, p: Nat, t: Nat, a: Nat) -> Real:
    return param(w, 2) * bc(w, p, a) - fp(p, a) / 2 if t == 0 else lc(w, p, t - 1, a) if t < 4 else kap(w) * bc(w, p, a)
@table(nX, 2, M1)
def HR(n: Nat, w: Nat, p: Nat) -> Real:
    return sum(fc(w, p, i) * CX(n, fi(i)) for i in range(nf)) + sum(rb(w, p, t, a) * CX(n, b0 + t * nb + a) for t in range(5) for a in range(nb))
@table(2, M1, nb)
def Qb(w: Nat, p: Nat, a: Nat) -> Real:
    return (kap(w) * sum(bc(w, p, b) * Sb(4, b, a) for b in range(nb)) + sum(bc(w, p, b) * Vm(a, b) for b in range(nb))
            + param(w, 2) * sum(bc(w, p, b) * Sb(0, b, a) for b in range(nb)) + 2 * sum(lc(w, p, k, b) * Sb(k + 1, b, a) for k in range(3) for b in range(nb)) - rhoB(p, a))
@table(2, M1, nb)
def Rb(w: Nat, q: Nat, a: Nat) -> Real:
    return sum(bc(w, q, b) * VV(max(a, b), min(a, b)) for b in range(nb)) - 2 * sum(fc(w, q, i) * Vm(i, a) for i in range(nf))
@table(nf, 2, M1)
def Rf(i: Nat, w: Nat, q: Nat) -> Real:
    return sum(fc(w, q, j) * Sf(i, j) for j in range(nf))
def hmid(w: Nat, p: Nat, q: Nat) -> Real:
    return (sum(9 * mu(w) * sum(o1(w, k, r, p) * o1(w, k, r, q) for r in range(M1)) + mu(w) * sum(o2(w, k, r, p) * o2(w, k, r, q) for r in range(M1))
                + nuu(w) * sum(o3(w, k, r, p) * o3(w, k, r, q) for r in range(M1)) for k in range(3))
            + sum(Bm(m, r, p) * Bm(m, r, q) for m in range(nm) for r in range(M1)))
@table(2, M1, M1)
def Qxx(w: Nat, p: Nat, q: Nat) -> Real:
    return (sum(bc(w, q, a) * Qb(w, p, a) for a in range(nb))
            - 1 / eta(w) * (sum(bc(w, p, a) * Rb(w, q, a) for a in range(nb)) + sum(fc(w, p, i) * Rf(i, w, q) for i in range(nf)))
            - rhoTr / (4 * param(w, 3)) * (kd(p, q) / om(p)) - 1 / 2 * hmid(w, p, q) - (hl(w, p, q) if p < M and q < M else 0))
@table(2, M1, M1)
def Cxx(w: Nat, p: Nat, q: Nat) -> Real:
    return sum(fc(w, p, i) * HR(fi(i), w, q) for i in range(nf)) + sum(rb(w, p, t, a) * HR(b0 + t * nb + a, w, q) for t in range(5) for a in range(nb))
@table(nz, nb)
def Sz(z: Nat, a: Nat) -> Real:
    return PQ(z0 + z, b0 + a)
@table(2, nz, M1)
def Qzx(w: Nat, z: Nat, p: Nat) -> Real:
    return sum(bc(w, p, a) * Sz(z, a) for a in range(nb)) - (zoff(w, z, p) if p < M else 0)
def Ym(w: Nat, i: Nat, j: Nat) -> Real:
    return Yd(w, max(i, j), min(i, j)) if zk(i) == zk(j) else 0
# Functionals that bound what the gradient brings into the active space from outside it.
def gdir(e: Nat) -> Nat: ...
def gN(e: Nat, p: Nat) -> Real: ...
def gA(k: Nat, p: Nat, q: Nat) -> Real: ...
def gL(k: Nat, n: Nat, p: Nat) -> Real: ...
@table(3, M, M)
def gO(k: Nat, p: Nat, q: Nat) -> Real:
    return sum(gL(k, n, p) * gL(k, n, q) for n in range(M))
@table(3, M, M)
def gNN(k: Nat, p: Nat, q: Nat) -> Real:
    return sum(kd(gdir(e), k) * (gN(e, p) * gN(e, q)) for e in range(nH))
def gBlock(k: Nat, i: Nat, j: Nat) -> Real:
    return ((kd(i, j) - gO(k, i, j) if j < M else kd(i, j - M)) if i < M else (kd(i - M, j) if j < M else kd(i - M, j - M) + gNN(k, i - M, j - M)))
#: leak
assert (all(gdir(e) < 3 for e in range(nH)) and all(9 / 2 * mu(w) <= param(w, 4) ** 2 for w in range(2))
        and all(psd(M + M, lambda i, j: gBlock(k, i, j)) for k in range(3)))
@table(nH, nb)
def gC(e: Nat, a: Nat) -> Real:
    return sum(-gN(e, p) * ph(p, a) for p in range(M))
def gix(e: Nat, a: Nat) -> Nat:
    return b0 + (gdir(e) + 1) * nb + a
@table(nX, nH)
def HE(n: Nat, e: Nat) -> Real:
    return sum(gC(e, a) * CX(n, gix(e, a)) for a in range(nb))
@table(nH, nb)
def SE(e: Nat, b: Nat) -> Real:
    return sum(gC(e, a) * Sb(gdir(e) + 1, a, b) for a in range(nb))
@table(M, M1)
def Sp(p: Nat, r: Nat) -> Real:
    return sum(ph(r, b) * phS(p, b) for b in range(nb))
@table(2, 3, M, M1)
def gD(w: Nat, k: Nat, p: Nat, q: Nat) -> Real:
    return sum(Sp(p, r) * o1(w, k, r, q) for r in range(M1)) - (gA(k, p, q) if q < M else 0)
def Qpx(w: Nat, k: Nat, q: Nat) -> Real:
    return 0 if k < nP else param(w, 4) * (sum(bc(w, q, a) * SE(k - nP, a) for a in range(nb)) + sum(gN(k - nP, p) * gD(w, gdir(k - nP), p, q) for p in range(M)))
@table(2, nz + (nP + nH))
def sc(w: Nat, j: Nat) -> Real:
    return 1 if j < nz else pc(j - nz) if j - nz < nP else param(w, 4)
def SP(j: Nat, r: Nat) -> Real:
    return HP(si(j), r) if j < nz + nP else sum(gC(j - nz - nP, a) * HP(gix(j - nz - nP, a), r) for a in range(nb))
def SR(j: Nat, w: Nat, p: Nat) -> Real:
    return HR(si(j), w, p) if j < nz + nP else sum(gC(j - nz - nP, a) * HR(gix(j - nz - nP, a), w, p) for a in range(nb))
def SS(i: Nat, j: Nat) -> Real:
    return (CX(si(i), si(j)) if i < nz + nP else HE(si(j), i - nz - nP) if j < nz + nP
            else sum(gC(j - nz - nP, a) * HE(gix(j - nz - nP, a), i - nz - nP) for a in range(nb)))
nI = M1 + (nz + (nP + nH))
@table(2, nI, M1)
def Am(w: Nat, j: Nat, r: Nat) -> Real:
    return (sum(ph(r, a) * HR(b0 + a, w, j) for a in range(nb)) + th(w) * (kd(r, j) - sum(bc(w, j, a) * phS(r, a) for a in range(nb))) if j < M1
            else sc(w, j - M1) * SP(j - M1, r))
@table(2, nI, M1)
def Nm(w: Nat, j: Nat, s: Nat) -> Real:
    return sum(Lp(w, s, r) * Am(w, j, r) for r in range(M1))
@table(2, M1, M1)
def LC(w: Nat, s: Nat, p: Nat) -> Real:
    return sum(Lp(w, s, q) * Cpp(p, q) for q in range(M1))
#: Lp
assert all(psd(M1, lambda r, s: kd(r, s) - sum(Lp(w, r, p) * LC(w, s, p) for p in range(M1))) for w in range(2))
def Cfull(w: Nat, i: Nat, j: Nat) -> Real:
    return Cxx(w, i, j) if i < M1 else sc(w, i - M1) * SR(i - M1, w, j) if j < M1 else sc(w, i - M1) * sc(w, j - M1) * SS(i - M1, j - M1)
def Qfull(w: Nat, i: Nat, j: Nat) -> Real:
    return ((Qxx(w, i, j) if j < M1 else 0) if i < M1 else
            (2 * Qzx(w, i - M1, j) if j < M1 else Ym(w, i - M1, j - M1) if j - M1 < nz else 0) if i - M1 < nz else
            (2 * Qpx(w, i - M1 - nz, j) if j < M1 else 0 if j - M1 < nz else kd(i - M1 - nz, j - M1 - nz)))
#: lmi
assert all(psd(nI, lambda i, j: th(w) * Qfull(w, i, j) + (2 * hw(i, j) * (sum(Nm(w, i, s) * Nm(w, j, s) for s in range(M1)) - Cfull(w, i, j)) if j <= i else 0))
           for w in range(2))
#: Y
assert 0 < epsY and all(zk(z) < 5 for z in range(nz)) and all(psd(nz, lambda i, j: Ym(w, i, j) - epsY * kd(i, j)) for w in range(2))

# ---------- Two-electron integrals of the inverse of the short-range kernel ----------
def pix(a: Nat, b: Nat) -> Nat: ...
def pab(n: Nat, k: Nat) -> Nat: ...
def rix(a: Nat, b: Nat) -> Nat: ...
def rflip(a: Nat, b: Nat) -> Nat: ...
def rab(n: Nat, k: Nat) -> Nat: ...
def ecl(a: Nat, b: Nat) -> Nat: ...
def ece(c: Nat, k: Nat) -> Nat: ...
nT = nt * (nt + 1) // 2
nA = M * (M + 1) // 2
def esum(c: Nat) -> Real:
    return ex(b0 + ece(c, 0)) + ex(b0 + ece(c, 1))
def flip(a: Nat, b: Nat, c: Nat) -> Nat:
    return c if rflip(a, b) == 0 else mir(c)
#: pairs
assert M <= nt and all(((pab(pix(a, b), 0) == a and pab(pix(a, b), 1) == b) or (pab(pix(a, b), 0) == b and pab(pix(a, b), 1) == a))
                       and ((rab(rix(a, b), 0) == flip(a, b, a) and rab(rix(a, b), 1) == flip(a, b, b)) or (rab(rix(a, b), 0) == flip(a, b, b) and rab(rix(a, b), 1) == flip(a, b, a)))
                       and esum(ecl(a, b)) == ex(b0 + a) + ex(b0 + b) for a in range(nt) for b in range(nt))
@table(rn(8))
def kc(k: Nat) -> Real:
    return rc(8, k) * p32(1 / rg(8, k))
@table(rn(8))
def kv(k: Nat) -> Real:
    return 1 / rg(8, k)
def sker(v: Real, d: Real) -> Real:
    return s0 + sum(kc(k) * gk(v + kv(k), d) for k in range(rn(8)))
@table(nE, nE, rn(8))
def E1(c: Nat, d: Nat, k: Nat) -> Real:
    return kc(k) / p32(1 / esum(c) + 1 / esum(d) + kv(k))
@table(nE, nE, rn(8))
def E2(c: Nat, d: Nat, k: Nat) -> Real:
    return -1 / (1 / esum(c) + 1 / esum(d) + kv(k))
@table(nt, nt, 3)
def bP(a: Nat, b: Nat, k: Nat) -> Real:
    return PP(b0 + a, b0 + b, k)
def eri(a: Nat, b: Nat, c: Nat, d: Nat) -> Real:
    r = sq3(bP(a, b, 0) - bP(c, d, 0), bP(a, b, 1) - bP(c, d, 1), bP(a, b, 2) - bP(c, d, 2))
    i = ecl(a, b)
    j = ecl(c, d)
    return bq(a, b) * bq(c, d) * (s0 + sum(E1(i, j, k) * exp(E2(i, j, k) * r) for k in range(rn(8))))
@table(nR, nT)
def EP(n: Nat, m: Nat) -> Real:
    return eri(rab(n, 0), rab(n, 1), pab(m, 0), pab(m, 1))
@table(nR, nT)
def H0(n: Nat, m: Nat) -> Real:
    a = pab(m, 0)
    b = pab(m, 1)
    def f(c: Nat, d: Nat) -> Real:
        return EP(n, pix(c, d))
    return f(adi(a), adi(b)) + ads(b) * f(adi(a), mir(adi(b))) + ads(a) * (f(mir(adi(a)), adi(b)) + ads(b) * f(mir(adi(a)), mir(adi(b))))
@table(nR, M, nt)
def H1(n: Nat, q: Nat, a: Nat) -> Real:
    o = ts(q)
    return sum(ct(q, b) * H0(n, pix(a, o + b)) for b in range(tl(q)))
@table(nR, nA)
def H2(n: Nat, m: Nat) -> Real:
    p = pab(m, 0)
    q = pab(m, 1)
    o = ts(p)
    return sum(ct(p, a) * H1(n, q, o + a) for a in range(tl(p)))
def H2f(n: Nat, c: Nat, d: Nat) -> Real:
    return H2(rix(c, d), n) if rflip(c, d) == 0 else par(pab(n, 0)) * par(pab(n, 1)) * H2(rix(c, d), n)
@table(nA, nT)
def H3(n: Nat, m: Nat) -> Real:
    a = pab(m, 0)
    b = pab(m, 1)
    return H2f(n, adi(a), adi(b)) + ads(b) * H2f(n, adi(a), mir(adi(b))) + ads(a) * (H2f(n, mir(adi(a)), adi(b)) + ads(b) * H2f(n, mir(adi(a)), mir(adi(b))))
@table(nA, M, nt)
def H4(n: Nat, q: Nat, a: Nat) -> Real:
    o = ts(q)
    return sum(ct(q, b) * H3(n, pix(a, o + b)) for b in range(tl(q)))
@table(nA, nA)
def H5(n: Nat, m: Nat) -> Real:
    p = pab(m, 0)
    q = pab(m, 1)
    o = ts(p)
    return sum(ct(p, a) * H4(n, q, o + a) for a in range(tl(p)))

# ---------- A lower bound on the inverse of that matrix, by exact products of whole numbers ----------
def lp(b: Nat, i: Nat) -> Nat: ...
def lq(b: Nat, i: Nat) -> Nat: ...
def lw(b: Nat, i: Nat) -> Real: ...
def ld(s: Nat, b: Nat, i: Nat) -> Real: ...
def Uhi(s: Nat, b: Nat, n: Nat) -> Nat: ...
def Ulo(s: Nat, b: Nat, n: Nat) -> Nat: ...
def tri(i: Nat, j: Nat) -> Nat:
    return max(i, j) * (max(i, j) + 1) // 2 + min(i, j)
def sgn(s: Nat) -> Real:
    return 1 if s == 0 else -1
#: list
assert (all(lp(b, i) < M and lq(b, i) < M for b in range(2) for i in range(nL))
        and all(sum((lw(b, i) if p == lp(b, i) and q == lq(b, i) else 0) + (lw(b, i) if p == lq(b, i) and q == lp(b, i) else 0) for b in range(2) for i in range(nL)) == 1
                for p in range(M) for q in range(M)))
def SL(s: Nat, b: Nat, i: Nat, c: Nat, j: Nat) -> Real:
    return ld(s, b, i) * lw(b, i) * (ld(s, c, j) * lw(c, j)) / 2 * (H5(pix(lp(b, i), lp(c, j)), pix(lq(b, i), lq(c, j))) + sgn(s) * H5(pix(lp(b, i), lq(c, j)), pix(lq(b, i), lp(c, j))))
def toNat(k: Nat, n: Nat, x: Real) -> Nat:
    return n if k == 0 else toNat(k - 1, n if x < n + 2 ** (k - 1) else n + 2 ** (k - 1), x)
@table(2, 2, nL, nL)
def NS0(s: Nat, b: Nat, i: Nat, j: Nat) -> Nat:
    return toNat(33, 0, (SL(s, b, i, b, j) + 2 * nL * epsN * kd(i, j) + 3 / 2) * 2147483648 + 0.49) if j <= i else 0
@table(2, 2, nL, nL)
def NS(s: Nat, b: Nat, i: Nat, j: Nat) -> Nat:
    return NS0(s, b, max(i, j), min(i, j))
@table(2, 2, nL + 1, nL)
def UX(s: Nat, b: Nat, j: Nat, i: Nat) -> Nat:
    return 256 * Uhi(s, b, tri(i, j)) + Ulo(s, b, tri(i, j)) if j < nL else 262272
@table(2, 2, nL + 1, nL)
def T1(s: Nat, b: Nat, j: Nat, i: Nat) -> Nat:
    return sum(NS(s, b, i, k) * UX(s, b, j, k) for k in range(nL))
@table(2, 2, nL + 1, nL + 1)
def T2(s: Nat, b: Nat, i: Nat, j: Nat) -> Real:
    return (real(sum(UX(s, b, i, k) * (T1(s, b, j, k) % 2147483648) for k in range(nL)))
            + 2147483648 * real(sum(UX(s, b, i, k) * (T1(s, b, j, k) // 2147483648) for k in range(nL)))) if j <= i else 0
def T2s(s: Nat, b: Nat, i: Nat, j: Nat) -> Real:
    return T2(s, b, max(i, j), min(i, j))
def UR(s: Nat, b: Nat, j: Nat, i: Nat) -> Real:
    return (real(UX(s, b, j, i)) - UX(s, b, nL, i)) / 2048
@table(2, 2, nL)
def Usum(s: Nat, b: Nat, j: Nat) -> Real:
    return sum(UR(s, b, j, i) for i in range(nL))
def NR(s: Nat, b: Nat, i: Nat, j: Nat) -> Real:
    return NS(s, b, i, j) / 2147483648 - 3 / 2
def UNU(s: Nat, b: Nat, i: Nat, j: Nat) -> Real:
    return (T2s(s, b, i, j) - T2s(s, b, i, nL) - T2s(s, b, nL, j) + T2s(s, b, nL, nL)) / 9007199254740992 - 3 / 2 * Usum(s, b, i) * Usum(s, b, j)
@table(2, 2, nL, nL)
def Vt(s: Nat, b: Nat, i: Nat, j: Nat) -> Real:
    return UR(s, b, i, j) + UR(s, b, j, i) - UNU(s, b, i, j)
#: round
assert all(abs(SL(s, b, i, c, j) - (NR(s, b, i, j) - 2 * nL * epsN * kd(i, j) if b == c else 0)) < epsN
           for i in range(nL) for s in range(2) for b in range(2) for c in range(2) for j in range(nL))

# ---------- Pair functions that reach outside the active space ----------
def zmu(w: Nat, z: Nat) -> Real: ...
def sig(w: Nat, k: Nat) -> Real: ...
@table(nt + nz, nz, 5)
def zP(a: Nat, z: Nat, k: Nat) -> Real:
    i = b0 + a if a < nt else z0 + (a - nt)
    return PP(i, z0 + z, k) if k < 3 else PV(i, z0 + z) if k == 3 else PQ(i, z0 + z)
def zeri(a: Nat, b: Nat, z: Nat) -> Real:
    return zP(a, z, 4) * zP(b, z, 4) * sker(zP(a, z, 3) + zP(b, z, 3), sq3(zP(a, z, 0) - zP(b, z, 0), zP(a, z, 1) - zP(b, z, 1), zP(a, z, 2) - zP(b, z, 2)))
@table(nT, nz)
def Z0(n: Nat, z: Nat) -> Real:
    return zeri(pab(n, 0), pab(n, 1), z)
@table(nz, nz)
def ZZ(y: Nat, z: Nat) -> Real:
    return zeri(nt + y, nt + y, z)
@table(2, 5, nz)
def um(w: Nat, k: Nat, z: Nat) -> Real:
    return zmu(w, z) if zk(z) == k else 0
@table(2, 5, nT)
def Z1(w: Nat, k: Nat, n: Nat) -> Real:
    return sum(um(w, k, z) * Z0(n, z) for z in range(nz))
@table(2, 5, nT)
def Z2(w: Nat, k: Nat, m: Nat) -> Real:
    a = pab(m, 0)
    b = pab(m, 1)
    def f(c: Nat, d: Nat) -> Real:
        return Z1(w, k, pix(c, d))
    return f(adi(a), adi(b)) + ads(b) * f(adi(a), mir(adi(b))) + ads(a) * (f(mir(adi(a)), adi(b)) + ads(b) * f(mir(adi(a)), mir(adi(b))))
@table(2, 5, M, nt)
def Z3(w: Nat, k: Nat, q: Nat, a: Nat) -> Real:
    return sum(ct(q, b) * Z2(w, k, pix(a, ts(q) + b)) for b in range(tl(q)))
@table(2, 5, 2, nL)
def Su(w: Nat, k: Nat, b: Nat, i: Nat) -> Real:
    return ld(0, b, i) * lw(b, i) * sum(ct(lp(b, i), a) * Z3(w, k, lq(b, i), ts(lp(b, i)) + a) for a in range(tl(lp(b, i))))
@table(2, 5, 2, nL)
def VSu(w: Nat, k: Nat, b: Nat, i: Nat) -> Real:
    return sum(Vt(0, b, i, j) * Su(w, k, b, j) for j in range(nL))
@table(2, 5, nz)
def ZU(w: Nat, l: Nat, y: Nat) -> Real:
    return sum(um(w, l, z) * ZZ(y, z) for z in range(nz))
def Ju(w: Nat, k: Nat, p: Nat, q: Nat) -> Real:
    return sum(um(w, k, z) * zoff(w, z, p) * zoff(w, z, q) for z in range(nz))
@table(2, 5, 2, nL)
def Jr(w: Nat, k: Nat, b: Nat, i: Nat) -> Real:
    return 2 * Ju(w, k, lp(b, i), lq(b, i)) - ld(0, b, i) * VSu(w, k, b, i)
@table(2, nz, nb)
def za(w: Nat, z: Nat, a: Nat) -> Real:
    return sum(zoff(w, z, p) * ph(p, a) for p in range(M))
@table(2, nz, nb)
def zs(w: Nat, z: Nat, b: Nat) -> Real:
    return Sz(z, b) + sum(zoff(w, z, p) * phS(p, b) for p in range(M))
@table(2, nz, nz)
def zF(w: Nat, y: Nat, z: Nat) -> Real:
    return PQ(z0 + y, z0 + z) + sum(za(w, y, a) * Sz(z, a) for a in range(nb)) + sum(za(w, z, a) * zs(w, y, a) for a in range(nb)) if zk(y) == zk(z) else 0
@table(2, 5)
def cost(w: Nat, k: Nat) -> Real:
    return sum(um(w, k, y) * um(w, k, z) * Ym(w, y, z) * zF(w, y, z) for y in range(nz) for z in range(nz))
#: sig
assert all(all(0 < cost(w, k) and 0 < sig(w, k) for k in range(5))
           and psd(5, lambda k, l: kd(k, l) * (sig(w, k) - cost(w, k) / 2) - sum(um(w, k, y) * ZU(w, l, y) for y in range(nz))
                   + sum(Su(w, k, b, i) * VSu(w, l, b, i) for b in range(2) for i in range(nL))) for w in range(2))

# ---------- The sum of squares in the active space ----------
def zn(w: Nat, k: Nat) -> Nat: ...
def zst(w: Nat, k: Nat) -> Nat: ...
def zd(w: Nat, k: Nat, i: Nat) -> Real: ...
def zhi(n: Nat) -> Real: ...
def zlo(n: Nat) -> Real: ...
def zix(w: Nat, k: Nat, p: Nat, q: Nat) -> Nat: ...
def zm(w: Nat, p: Nat, q: Nat) -> Real: ...
def Zb(w: Nat, k: Nat, i: Nat, j: Nat) -> Real:
    n = zst(w, k) + tri(i, j)
    return zd(w, k, i) * zd(w, k, j) * (256 * zhi(n) + zlo(n))
def Zt(w: Nat, k: Nat, p: Nat, q: Nat, r: Nat, s: Nat) -> Real:
    return Zb(w, k, zix(w, k, p, q), zix(w, k, r, s)) if zix(w, k, p, q) < zn(w, k) and zix(w, k, r, s) < zn(w, k) else 0
@table(M, M)
def osg(p: Nat, q: Nat) -> Real:
    return 1 if q < p else -1
def ZQ(w: Nat, p: Nat, q: Nat, r: Nat, s: Nat) -> Real:
    return Zt(w, 2, p, q, r, s) + osg(p, q) * osg(r, s) * Zt(w, 3, p, q, r, s)
#: blocks
assert all(psd(zn(w, k), lambda i, j: Zb(w, k, i, j)) for w in range(2) for k in range(4))
#: small
assert all(psd(M, lambda i, j: Zb(w, 4, i, j)) and psd(M, lambda i, j: Zb(w, 5, i, j)) for w in range(2))
def ZT(w: Nat, a: Nat, b: Nat, c: Nat, d: Nat) -> Real:
    return Zt(w, 0, c, a, b, d) - (Zt(w, 1, c, a, b, d) + 2 * Zt(w, 1, d, a, b, c)) / 3 + ZQ(w, a, b, c, d) - (Zb(w, 4, a, c) if b == d else 0)
@table(2, M, M)
def hT(w: Nat, q: Nat, s: Nat) -> Real:
    return (sum((Zt(w, 0, p, q, r, s) + Zt(w, 1, p, q, r, s) - 2 * ZQ(w, p, q, r, s) - 2 * ZQ(w, q, p, s, r) + ZQ(w, p, q, s, r) + ZQ(w, q, p, r, s) if p == r else 0)
                - zm(w, p, r) * (Zt(w, 0, p, r, q, s) + Zt(w, 0, q, s, p, r)) for p in range(M) for r in range(M)) + 9 * Zb(w, 4, q, s) - Zb(w, 5, q, s))
def cT(w: Nat) -> Real:
    return (sum(Zt(w, 0, p, q, r, s) * (zm(w, p, q) * zm(w, r, s)) for p in range(M) for q in range(M) for r in range(M) for s in range(M))
            + sum(4 * ZQ(w, p, q, p, q) - 2 * ZQ(w, p, q, q, p) for p in range(M) for q in range(M)) + 2 * sum(Zb(w, 5, p, p) for p in range(M)))
@table(2, 3)
def kw(w: Nat, s: Nat) -> Real:
    return mu(w) * mu(w) / nuu(w) - mu(w) if s == 0 else mu(w) if s == 1 else -nuu(w)
def Kron(w: Nat, a: Nat, b: Nat, c: Nat, d: Nat) -> Real:
    return (sum(kw(w, s) * sum(ops(w, s, k, a, c) * ops(w, s, k, b, d) for k in range(3)) for s in range(3))
            + (sum(Bm(m, a, c) * Bm(m, b, d) for m in range(nm)) if (a < 5 or c < 5) and (b < 5 or d < 5) else 0))
@table(3, M, M)
def gLA(k: Nat, n: Nat, q: Nat) -> Real:
    return sum(gL(k, n, p) * gA(k, p, q) for p in range(M))
@table(3, M, M)
def gAA(k: Nat, p: Nat, q: Nat) -> Real:
    return sum(gLA(k, n, p) * gLA(k, n, q) for n in range(M))
@table(3, M, M)
def gP(k: Nat, p: Nat, q: Nat) -> Real:
    return sum(gL(k, n, p) * gLA(k, n, q) for n in range(M))
def KW(a: Nat, b: Nat, c: Nat, d: Nat) -> Real:
    return sum(gAA(k, a, c) * gO(k, b, d) - gP(k, c, a) * gP(k, b, d) for k in range(3))
@table(2, M, M, M, M)
def W4(w: Nat, a: Nat, b: Nat, c: Nat, d: Nat) -> Real:
    return Kron(w, a, b, c, d) + (0 if mu(w) == 0 else mu(w) * KW(a, b, c, d)) - 2 * ZT(w, a, b, c, d)
def WL(w: Nat, s: Nat, p: Nat, q: Nat, r: Nat, t: Nat) -> Real:
    return W4(w, p, q, r, t) + W4(w, q, p, t, r) + sgn(s) * (W4(w, p, q, t, r) + W4(w, q, p, r, t))
def VL(w: Nat, s: Nat, b: Nat, i: Nat, c: Nat, j: Nat) -> Real:
    return ((ld(s, b, i) * Vt(s, b, i, j) * ld(s, b, j) if b == c else 0)
            + (sum(Jr(w, k, b, i) * Jr(w, k, c, j) / sig(w, k) for k in range(5)) if s == 0 else 0))
@table(2, 2, nL)
def live(s: Nat, b: Nat, i: Nat) -> Nat:
    return 0 if lw(b, i) == 0 or (s != 0 and lp(b, i) == lq(b, i)) else 1
def PL(w: Nat, s: Nat, b: Nat, i: Nat, c: Nat, j: Nat) -> Real:
    return kd(b, c) * kd(i, j) if live(s, b, i) == 0 or live(s, c, j) == 0 else VL(w, s, b, i, c, j) + WL(w, s, lp(b, i), lq(b, i), lp(c, j), lq(c, j))
#: cross
assert 0 < epsP and all(abs(PL(w, s, b, i, 1 - b, j)) < epsP for i in range(nL) for w in range(2) for s in range(2) for b in range(2) for j in range(nL))
#: slack
assert all(psd(nL, lambda i, j: PL(w, s, b, i, b, j) - 2 * nL * epsP * kd(i, j)) for w in range(2) for s in range(2) for b in range(2))
#: onebody
assert all(psd(M, lambda p, q: hl(w, p, q) - hT(w, p, q)) for w in range(2))
def Elow(w: Nat) -> Real:
    return Enuc - 45 * De - Elong / 2 - 100 * e0 - 10 * param(w, 2) - cT(w)

# ---------- The trial function: a product of strongly orthogonal geminals ----------
def uC(p: Nat, a: Nat) -> Real: ...
def uc(p: Nat) -> Real: ...
def ug(p: Nat) -> Nat: ...
@table(nu, nu)
def uq(a: Nat, b: Nat) -> Real:
    return PQ(u0 + a, u0 + b)
@table(nu, nu)
def uv(a: Nat, b: Nat) -> Real:
    return PV(u0 + a, u0 + b)
@table(nu, nu, 3)
def uP(a: Nat, b: Nat, k: Nat) -> Real:
    return PP(u0 + a, u0 + b, k)
@table(nu, nu)
def uSC(q: Nat, a: Nat) -> Real:
    return sum(uC(q, b) * uq(a, b) for b in range(nu))
@table(nu, nu)
def uS(p: Nat, q: Nat) -> Real:
    return sum(uC(p, a) * uSC(q, a) for a in range(nu))
@table(nu, nu)
def uL(j: Nat, i: Nat) -> Real:
    return (uS(i, j) - sum(uL(k, j) * uL(k, i) for k in range(j))) / sqrt(uS(j, j) - sum(uL(k, j) * uL(k, j) for k in range(j)))
@table(nu, nu)
def uO(p: Nat, a: Nat) -> Real:
    return (uC(p, a) - sum(uL(k, p) * uO(k, a) for k in range(p))) / uL(p, p)
def uraw(k: Nat, p: Nat) -> Real:
    return uc(p) if ug(p) == k else 0
def unorm(k: Nat) -> Real:
    return sum(uraw(k, p) * uraw(k, p) for p in range(nu))
#: upos
assert all(0 < uL(p, p) for p in range(nu)) and all(0 < unorm(k) for k in range(5))
@table(5, nu)
def ud(k: Nat, p: Nat) -> Real:
    return uraw(k, p) / sqrt(unorm(k))
@table(nu, nu, 5)
def uG(a: Nat, b: Nat, k: Nat) -> Real:
    return sum(ud(k, p) * (uO(p, a) * uO(p, b)) for p in range(nu))
@table(nu, nu, 5)
def uD(a: Nat, b: Nat, k: Nat) -> Real:
    return sum(ud(k, p) ** 2 * (uO(p, a) * uO(p, b)) for p in range(nu))
@table(nu, nu, 6)
def uB(a: Nat, b: Nat, k: Nat) -> Real:
    return sum(uD(a, b, l) for l in range(k))
def cb(v: Real, d: Real) -> Real:
    return 2 / sqrt(pi) / sqrt(v) * boys(0, d / v)
# An upper bound on c * cb(v, d).
def cbUp(c: Real, v: Real, d: Real) -> Real:
    e = abs(c) * exp(-(d / v))
    r = sqrt(d)
    return c * cb(v, d) if d < 1e-20 else (c + e) / r if e < 1e-11 * r else c * (erf(sqrt(d / v)) / r)
def uGam(a: Nat, c: Nat, b: Nat, d: Nat) -> Real:
    return sum(uG(a, b, k) * uG(c, d, k) + uG(a, d, k) * uG(c, b, k) + 4 * (uD(a, c, k) * uB(b, d, k) + uD(b, d, k) * uB(a, c, k))
               - uD(a, d, k) * uB(c, b, k) - uD(c, b, k) * uB(a, d, k) - uD(a, b, k) * uB(c, d, k) - uD(c, d, k) * uB(a, b, k) for k in range(5))
@table(nu, nu)
def uh(a: Nat, c: Nat) -> Real:
    return 2 * hw(a, c) * uq(a, c)
@table(nu, nu)
def uE2(a: Nat, b: Nat) -> Real:
    return sum(cbUp(uh(a, c) * uh(b, d) * uGam(a, c, b, d), uv(a, c) + uv(b, d), sq3(uP(a, c, 0) - uP(b, d, 0), uP(a, c, 1) - uP(b, d, 1), uP(a, c, 2) - uP(b, d, 2)))
               for c in range(a + 1) for d in range(b + 1)) if b <= a else 0
def uH(a: Nat, b: Nat) -> Real:
    return cg(10, 4, u0 + a, 0, u0 + b) - sum(nucZ(A) * (uq(a, b) * cb(uv(a, b), sq3(uP(a, b, 0) - nucR(A, 0), uP(a, b, 1) - nucR(A, 1), uP(a, b, 2) - nucR(A, 2)))) for A in range(7))
Eup = Enuc + 2 * sum(uB(a, b, 5) * uH(a, b) for a in range(nu) for b in range(nu)) + sum(hw(a, b) * uE2(a, b) for a in range(nu) for b in range(a + 1))

# ---------- The bounds ----------
#: final
assert 0 < lam(0) and lam(1) < 0 and show(Eup) < scalar(8) and scalar(8) + lam(0) * -3.38084 < show(Elow(0)) and scalar(8) + lam(1) * 9.09578 < show(Elow(1))
```

The certificate's arrays, by value or by size: rn = [17, 17, 17, 17, 23, 17, 17, 10, 12, 11, 1]; rc: 11 × 23; rg: 11 × 23; ngrid = [3284, 3284, 3284, 3284, 6321, 3284, 3284, 0, 186491, 2942]; grid: 10 × 186492; al: 3278; dpx: 3278 × 3; cen: 3278; vo = [0, 17, 34, 51, 68, 91, 108, 125]; Vc: 144; sk: 51; pidx: 2134; pc: 2134; top = [0.03, 0.241]; nleaf = [2180, 818]; root = [4358, 1634]; near: 268622; blo: 2 × 4359 × 3; bhi: 2 × 4359 × 3; binfo: 2 × 4359 × 5; mir: 118; adi: 118; ads: 118; ts: 68; tl: 68; par: 68; ct: 68 × 65; dph: 120 × 240; fi: 990; gt: 4238; gi: 4238; vce: 669 × 2; vcl: 144 × 144; pix: 118 × 118; pab: 7021 × 2; ece: 666 × 2; ecl: 118 × 118; rix: 118 × 118; rflip: 118 × 118; rab: 3576 × 2; lp: 2 × 1194; lq: 2 × 1194; lw: 2 × 1194; ld: 2 × 2 × 1194; Uhi: 2 × 2 × 713415; Ulo: 2 × 2 × 713415; zk: 642; uC: 130 × 130; uc: 130; ug: 130; size = [68, 120, 240, 118, 130, 642, 51, 19, 32, 990, 2134, 2266, 2266, 2908, 3038, 1194, 666, 669, 3576, 204]; scalar = [0.006, 177.62814435796182, 1.51e-06, 1e-05, 0.015, 2.5e-10, 4e-10, 1e-30, -18.22251]; param = [[0.077, 0.0, 0.085, 0.012, 0.0], [-0.034, 0.041, 0.086, 0.012, 0.42953463189872015]]; ops: 2 × 4 × 3 × 120 × 120; bc: 2 × 120 × 240; fc: 2 × 120 × 990; Lp: 2 × 120 × 120; hl: 2 × 68 × 68; zoff: 2 × 642 × 68; Yd: 2 × 642 × 642; zmu: 2 × 642; sig: 2 × 5; zn = [[1758, 718, 1536, 1468], [1758, 718, 1536, 1468]]; zix: 2 × 4 × 68 × 68; zm: 2 × 68 × 68; bm: 32 × 120 × 5; Lm: 32 × 51; fp: 120 × 240; om: 120; gN: 204 × 68; gA: 3 × 68 × 68; gL: 3 × 68 × 68; gdir: 204; zd: 2 × 6 × 1758; zst = [[0, 1546161, 1804282, 2984698, 4062944, 4065290], [4067636, 5613797, 5871918, 7052334, 8130580, 8132926]]; zhi: 8135272; zlo: 8135272.

The calls to `show` printed:

```text
[-18.22251008793777050220134 +/- 1.67e-26]
[-18.48205587022762568556677 +/- 1.16e-24]
[-18.53144654888435041270118 +/- 4.95e-24]
```

## Proof

Comments that start with `-->` or `/->` are Lean's own output: what is new in the first goal and its hypotheses before the next tactic, apart from very long entries. In them, … is a subterm that hasn't changed since that goal or hypothesis was last shown.

```lean
set_option maxHeartbeats 1000000

/-! ## The assertions of numerics.py, by name -/
theorem Facts.rg0 (h : Facts) : (∀ «w» : ℕ, «w» < (11 : ℕ) → (∀ «k» : ℕ, «k» < (Numerics.«rn» «w») → (((0 : ℝ) ≤ (Numerics.«rg» «w» «k»)) ∧ (((8 : ℕ) < «w») ∨ ((0 : ℝ) < (Numerics.«rg» «w» «k»)))))) := h.1
theorem Facts.rc0 (h : Facts) : ((∀ «k» : ℕ, «k» < (Numerics.«rn» (7 : ℕ)) → ((0 : ℝ) < (Numerics.«rc» (7 : ℕ) «k»))) ∧ ((∀ «k» : ℕ, «k» < (Numerics.«rn» (9 : ℕ)) → ((0 : ℝ) < (Numerics.«rc» (9 : ℕ) «k»))) ∧ (((0 : ℕ) < (Numerics.«rn» (9 : ℕ))) ∧ (((Numerics.«rg» (9 : ℕ) (0 : ℕ)) = (0 : ℝ)) ∧ ((0 : ℝ) < Numerics.«c2»))))) := h.2.1
theorem Facts.r10 (h : Facts) : (((Numerics.«rn» (10 : ℕ)) = (1 : ℕ)) ∧ (((Numerics.«rc» (10 : ℕ) (0 : ℕ)) = (1 : ℝ)) ∧ ((Numerics.«rg» (10 : ℕ) (0 : ℕ)) = (0 : ℝ)))) := h.2.2.1

-- Left out here: 34 repetitive declarations (short, resolvent, nuc, …, final).
noncomputable section
namespace QC
open MeasureTheory Finset Real
open scoped SchwartzMap FourierTransform LineDeriv

abbrev Fn := 𝓢(Space, ℝ)
abbrev Bil := Fn →ₗ[ℝ] Fn →ₗ[ℝ] ℝ
def f3 (k : ℕ) : Fin 3 := Fin.ofNat 3 k
@[simp] lemma f3_0 : f3 0 = 0 := rfl
@[simp] lemma f3_1 : f3 1 = 1 := rfl
@[simp] lemma f3_2 : f3 2 = 2 := rfl
def ek (k : ℕ) : Space := EuclideanSpace.single (f3 k) 1
def pt (f : ℕ → ℝ) : Space := !₂[f 0, f 1, f 2]
lemma sum3 {M} [AddCommMonoid M] (f : ℕ → M) : ∑ k ∈ range 3, f k = f 0 + f 1 + f 2 := by
  simp [sum_range_succ]
lemma prod3 (f : ℕ → ℝ) : ∏ k ∈ range 3, f k = f 0 * f 1 * f 2 := by
  simp [prod_range_succ]
lemma nsq (x : Space) : ‖x‖ ^ 2 = x 0 ^ 2 + x 1 ^ 2 + x 2 ^ 2 := by
  simp [EuclideanSpace.norm_sq_eq, Fin.sum_univ_three]
def d2 (f g : ℕ → ℝ) : ℝ := (f 0 - g 0) * (f 0 - g 0) + (f 1 - g 1) * (f 1 - g 1) + (f 2 - g 2) * (f 2 - g 2)
lemma pt_d2 (f g : ℕ → ℝ) : ‖pt f - pt g‖ ^ 2 = d2 f g := by
  rw [nsq]; simp [pt, d2]; /-> ⊢ (f 0 - g 0) ^ 2 + (f 1 - g 1) ^ 2 + (f 2 - g 2) ^ 2 = (f 0 - g 0) * (f 0 - g 0) + (f 1 - g 1) * (f 1 - g 1) + (f 2 - g 2) * (f 2 - g 2) -/ ring

def Dk (k : ℕ) : Module.End ℝ Fn := (LineDeriv.lineDerivOpCLM ℝ Fn (ek k)).toLinearMap
lemma Dk_apply (k) (f : Fn) (x) : Dk k f x = fderiv ℝ f x (ek k) := rfl
def mulF : Fn →ₗ[ℝ] Fn →ₗ[ℝ] Fn :=
  (ContinuousLinearMap.coeLM ℝ).comp (SchwartzMap.pairing (ContinuousLinearMap.mul ℝ ℝ))
@[simp] lemma mulF_apply (f g : Fn) (x) : mulF f g x = f x * g x := rfl
lemma mulF_comm (f g : Fn) : mulF f g = mulF g f := by ext; simp [mul_comm]

def BI (f : Space → ℝ) : Prop := Integrable f ∧ ∃ C, ∀ x, ‖f x‖ ≤ C
lemma bi (f : Fn) : BI f := ⟨f.integrable, _, f.norm_le_seminorm ℝ⟩
def Adm (V : Space → ℝ) : Prop := ∀ f, BI f → Integrable fun x => V x * f x
lemma adm_bdd {V : Space → ℝ} (h : Continuous V) (C) (hC : ∀ x, ‖V x‖ ≤ C) : Adm V :=
  fun f hf => hf.1.bdd_mul h.aestronglyMeasurable (ae_of_all _ hC)
lemma adm_const (c : ℝ) : Adm fun _ => c := adm_bdd continuous_const _ fun _ => le_rfl
lemma Adm.sq {V} (h : Adm V) (u : Fn) : Integrable fun x => V x * (u x * u x) := h _ (bi (mulF u u))
open Classical in
def wint (V : Space → ℝ) : Fn →ₗ[ℝ] ℝ := if h : Adm V then
  { toFun := fun f => ∫ x, V x * f x
    map_add' := fun f g => by simp [mul_add, integral_add (h _ (bi f)) (h _ (bi g))]
    map_smul' := fun c f => by simp [← integral_const_mul, mul_left_comm] } else 0
lemma wint_eq {V} (h : Adm V) (f : Fn) : wint V f = ∫ x, V x * f x := by simp [wint, h]
def wip (V : Space → ℝ) : Bil := mulF.compr₂ (wint V)
lemma wip_eq {V} (h : Adm V) (f g : Fn) : wip V f g = ∫ x, V x * (f x * g x) := wint_eq h _
def ip : Bil := wip fun _ => 1
lemma ip_eq (f g : Fn) : ip f g = ∫ x, f x * g x := by simp [ip, wip_eq (adm_const 1)]
lemma ip_comm (f g : Fn) : ip f g = ip g f := by simp [ip_eq, mul_comm]
lemma ip_nonneg (f : Fn) : 0 ≤ ip f f := by
  rw [ip_eq]; /-> ⊢ 0 ≤ ∫ (x : Space), f x * f x -/ exact integral_nonneg fun x => mul_self_nonneg _
lemma ip_mul (V f g : Fn) : ip (mulF V f) g = ip f (mulF V g) := by
  simp only [ip_eq, mulF_apply]; congr 1; ext x; /-> x : Space  ⊢ V x * f x * g x = f x * (V x * g x) -/ ring
lemma intg (f g : Fn) : Integrable fun x => f x * g x := (mulF f g).integrable
lemma ip_zero {f : Fn} (h : ip f f = 0) : f = 0 := by
  rw [ip_eq, integral_eq_zero_iff_of_nonneg (fun x => mul_self_nonneg _) (intg f f)] at h
  --> h : (fun x => f x * f x) =ᵐ[volume] 0
  have := (Continuous.ae_eq_iff_eq volume (mulF f f).continuous continuous_const).1 h
  --> this : ⇑((mulF f) f) = fun x => Real.zero✝
  ext x; /-> x : Space  ⊢ f x = 0 x -/ exact mul_self_eq_zero.1 (show f x * f x = 0 from congrFun this x)
lemma ip_D (k) (f g : Fn) : ip f (Dk k g) = - ip (Dk k f) g := by
  simp only [ip_eq]; /-> ⊢ ∫ (x : Space), f x * ((Dk k) g) x = -∫ (x : Space), ((Dk k) f) x * g x -/ exact SchwartzMap.integral_mul_lineDerivOp_right_eq_neg_left f g _
def kin : Bil := (1/2 : ℝ) • ∑ k ∈ range 3, ip.compl₁₂ (Dk k) (Dk k)
lemma kin_eq (f g : Fn) : kin f g = 1/2 * ∑ k ∈ range 3, ip (Dk k f) (Dk k g) := by simp [kin]
lemma kin_comm (f g : Fn) : kin f g = kin g f := by simp [kin_eq, ip_comm]
lemma kin_nonneg (f : Fn) : 0 ≤ kin f f := by
  rw [kin_eq]; /-> ⊢ 0 ≤ 1 / 2 * ∑ k ∈ range 3, (ip ((Dk k) f)) ((Dk k) f) -/ exact mul_nonneg (by norm_num) (sum_nonneg fun _ _ => ip_nonneg _)

def gf (a : ℝ) (A x : Space) : ℝ := exp (-a * ‖x - A‖ ^ 2)
lemma gf_pos (a A x) : 0 < gf a A x := exp_pos _
lemma gf_comm (a A x) : gf a A x = gf a x A := by simp [gf, norm_sub_rev]
lemma gf_le {a} (h : 0 ≤ a) (A x) : ‖gf a A x‖ ≤ 1 := by
  simp [gf]; positivity
@[fun_prop] lemma gf_cont (a A) : Continuous (gf a A) := by unfold gf; fun_prop
lemma adm_gf {a} (h : 0 ≤ a) (A) : Adm (gf a A) := adm_bdd (gf_cont a A) 1 (gf_le h A)
lemma gf_ex {a} (h : 0 < a) (A) : ∃ f : Fn, ∀ x, f x = gf a A x := …  -- left out, as it's proved elsewhere
def ga (a : ℝ) (A : Space) : Fn := if h : 0 < a then (gf_ex h A).choose else 0
lemma ga_apply {a} (h : 0 < a) (A x) : ga a A x = gf a A x := by
  simp only [ga, h, dite_true]; exact (gf_ex h A).choose_spec x

def p32 (t : ℝ) : ℝ := t * √t
lemma p32_pos {t} (h : 0 < t) : 0 < p32 t := by unfold p32; positivity
lemma p32_mul {s} (h : 0 ≤ s) (t) : p32 s * p32 t = p32 (s * t) := by simp [p32, sqrt_mul h]; ring
lemma p32_div {s} (h : 0 ≤ s) (t) : p32 s / p32 t = p32 (s / t) := by simp [p32, sqrt_div h]; /-> ⊢ s * √s / (t * √t) = s / t * (√s / √t) -/ ring
def gk (t d : ℝ) : ℝ := exp (-d / t) / p32 t
def mid (a b : ℝ) (A B : Space) : Space := (a / (a + b)) • A + (b / (a + b)) • B
lemma mid_pt (a b f g) : mid a b (pt f) (pt g) = pt fun k => (a * f k + b * g k) / (a + b) := by
  ext i; fin_cases i <;> simp [mid, pt] <;> ring
lemma gf_mul {a b} (ha : 0 < a) (hb : 0 < b) (A B x) :
    gf a A x * gf b B x = exp (-‖A - B‖ ^ 2 / (1/a + 1/b)) * gf (a + b) (mid a b A B) x := by
  simp only [gf, ← exp_add, nsq, mid]; congr 1; simp; field_simp; ring
lemma ga_mul {a b} (ha : 0 < a) (hb : 0 < b) (A B) :
    mulF (ga a A) (ga b B) = exp (-‖A - B‖ ^ 2 / (1/a + 1/b)) • ga (a + b) (mid a b A B) := by
  ext x; /-> x : Space  ⊢ ((mulF (ga a A)) (ga b B)) x = (rexp (-‖A - B‖ ^ 2 / (1 / a + 1 / b)) • ga (a + b) (mid a b A B)) x -/ simp [ga_apply ha, ga_apply hb, ga_apply (add_pos ha hb), gf_mul ha hb]
lemma gf_int {a} (h : 0 < a) (A) : ∫ x, gf a A x = p32 (π / a) := by
  unfold gf
  rw [integral_sub_right_eq_self (fun x : Space => exp (-a * ‖x‖^2)), GaussianFourier.integral_rexp_neg_mul_sq_norm h]
  rw [p32, sqrt_eq_rpow, ← rpow_one_add' (by positivity) (by norm_num)]; norm_num
lemma gf_ov {a b} (ha : 0 < a) (hb : 0 < b) (A B) :
    ∫ x, gf a A x * gf b B x = p32 (π / a) * p32 (1 / b) * gk (1/a + 1/b) (‖A - B‖ ^ 2) := by
  simp_rw [gf_mul ha hb]; rw [integral_const_mul, gf_int (add_pos ha hb), gk, p32_mul (by positivity), mul_div_left_comm, p32_div (by positivity)]
  --> ⊢ rexp (-‖A - B‖ ^ 2 / (1 / a + 1 / b)) * p32 (π / (a + b)) = rexp (-‖A - B‖ ^ 2 / (1 / a + 1 / b)) * p32 (π / a * (1 / b) / (1 / a + 1 / b))
  congr 2; field_simp; /-> ⊢ b + a = a + b -/ ring
lemma ga_ov {a b} (ha : 0 < a) (hb : 0 < b) (A B) :
    ip (ga a A) (ga b B) = p32 (π / a) * p32 (1 / b) * gk (1/a + 1/b) (‖A - B‖ ^ 2) := by
  simp only [ip_eq, ga_apply ha, ga_apply hb, gf_ov ha hb]
lemma gf_psd {a} (h : 0 < a) {ι} (s : Finset ι) (c : ι → ℝ) (X : ι → Space) :
    0 ≤ ∑ i ∈ s, ∑ j ∈ s, c i * c j * gf a (X i) (X j) := by
  have h2 : 0 < 2 * a := by positivity
  have := ip_nonneg (∑ i ∈ s, c i • ga (2*a) (X i))
  --> this : 0 ≤ (ip (∑ i ∈ s, c i • ga (2 * a) (X i))) (∑ i ∈ s, c i • ga (2 * a) (X i))
  have e : 1/(2*a) + 1/(2*a) = 1/a := by field_simp; /-> ⊢ 1 + 1 = 2 -/ ring
  simp only [map_sum, map_smul, LinearMap.sum_apply, LinearMap.smul_apply, ga_ov h2 h2, smul_eq_mul, e] at this
  --> this : 0 ≤ ∑ x ∈ s, c x * ∑ x_1 ∈ s, c x_1 * (p32 (π / (2 * a)) * p32 (1 / (2 * a)) * gk (1 / a) (‖X x_1 - X x‖ ^ 2))
  refine nonneg_of_mul_nonneg_right (a := p32 (π / (2*a)) * p32 (1/(2*a)) / p32 (1/a)) (this.trans_eq ?_) (by unfold p32; /-> ⊢ 0 < π / (2 * a) * √(π / (2 * a)) * (1 / (2 * a) * √(1 / (2 * a))) / (1 / a * √(1 / a)) -/ positivity)
  --> ⊢ ∑ x ∈ s, c x * ∑ x_1 ∈ s, c x_1 * (p32 (π / (2 * a)) * p32 (1 / (2 * a)) * gk (1 / a) (‖X x_1 - X x‖ ^ 2)) = p32 (π / (2 * a)) * p32 (1 / (2 * a)) / p32 (1 / a) * …
  simp only [mul_sum]; refine sum_congr rfl fun i _ => sum_congr rfl fun j _ => ?_
  --> i : ι;  x✝¹ : i ∈ s;  j : ι;  x✝ : j ∈ s
  --> ⊢ c i * (c j * (… * gk (1 / a) (‖X j - X i‖ ^ 2))) = … * (c i * c j * gf a (X i) (X j))
  simp only [gk, gf, one_div, div_inv_eq_mul]; /-> ⊢ c i * (c j * (p32 (π / (2 * a)) * p32 (2 * a)⁻¹ * (rexp (-‖X j - X i‖ ^ 2 * a) / p32 a⁻¹))) = p32 (π / (2 * a)) * p32 (2 * a)⁻¹ / p32 a⁻¹ * (c i * c j * rexp (-a * ‖X j - X i‖ ^ 2)) -/ ring_nf

def herm (a r : ℝ) : ℕ → ℝ
  | 0 => 1
  | 1 => -2 * a * r
  | n + 2 => -2 * a * (r * herm a r (n+1) + (n+1) * herm a r n)
lemma herm_deriv (a r : ℝ) : ∀ n, HasDerivAt (fun r => herm a r n) (herm a r (n+1) + 2*a*r * herm a r n) r
  | 0 => by simpa [herm] using hasDerivAt_const r (1:ℝ)
  | 1 => ((hasDerivAt_id r).const_mul (-2*a)).congr_deriv (by simp [herm]; /-> ⊢ -(2 * a) = -(2 * a * (-(r * (2 * a * r)) + 1)) + -(2 * a * r * (2 * a * r)) -/ ring)
  | n + 2 => ((((hasDerivAt_id r).mul (herm_deriv a r (n+1))).add ((herm_deriv a r n).const_mul ((n:ℝ)+1))).const_mul (-2*a)).congr_deriv (by simp [herm]; /-> ⊢ -(2 * a * (herm a r (n + 1) + r * (-(2 * a * (r * herm a r (n + 1) + (↑n + 1) * herm a r n)) + 2 * a * r * herm a r (n + 1)) + (↑n + 1) * (herm a r (n + 1) + 2 * a * r * herm a r n))) = -(2 * a * (-(r * (2 * a * (r * herm a r (n + 1) + (↑n + 1) * herm a r n))) + (↑n + 1 + 1) * herm a r (n + 1))) + -(2 * a * r * (2 * a * (r * herm a r (n + 1) + (↑n + 1) * herm a r n))) -/ ring)
lemma Dk_line (k) (f : Fn) (x : Space) (t : ℝ) : HasDerivAt (fun t : ℝ => f (x + t • ek k)) (Dk k f (x + t • ek k)) t :=
  ((f.hasFDerivAt _).comp_hasDerivAt t (((hasDerivAt_id t).smul_const (ek k)).const_add x)).congr_deriv (by simp [Dk_apply])
lemma Dk_pow (a : ℝ) (A : Space) (k) (f : Fn) (c : Space → ℝ) (hc : ∀ x (t : ℝ), c (x + t • ek k) = c x)
    (hf : ∀ x, f x = c x * gf a A x) (n : ℕ) (x) :
    (Dk k ^ n) f x = herm a (x (f3 k) - A (f3 k)) n * c x * gf a A x := by
  induction n generalizing x with
  --> ⊢ ((Dk k ^ 0) f) x = herm a (x.ofLp (f3 k) - A.ofLp (f3 k)) 0 * c x * gf a A x
  | zero => simp [herm, hf]
  | succ n ih =>
    --> ih : ∀ (x : Space), ((Dk k ^ n) f) x = herm a (x.ofLp (f3 k) - A.ofLp (f3 k)) n * c x * gf a A x
    --> ⊢ ((Dk k ^ (n + 1)) f) x = herm a (x.ofLp (f3 k) - A.ofLp (f3 k)) (n + 1) * c x * gf a A x
    have h := Dk_line k ((Dk k ^ n) f) x 0
    --> h : HasDerivAt (fun t => ((Dk k ^ n) f) (x + t • ek k)) (((Dk k) ((Dk k ^ n) f)) (x + 0 • ek k)) 0
    have e : ∀ t : ℝ, ‖x + t • ek k - A‖ ^ 2 = ‖x - A‖^2 + (2 * (x (f3 k) - A (f3 k)) + t) * t := by
      intro t; rw [add_sub_right_comm, norm_add_sq_real]; simp [ek, inner_smul_right, EuclideanSpace.inner_single_right, norm_smul]; /-> t : ℝ  ⊢ ‖x - A‖ ^ 2 + 2 * (t * (x.ofLp (f3 k) - A.ofLp (f3 k))) + t ^ 2 = … -/ ring
    have e2 : ∀ t : ℝ, (x + t • ek k) (f3 k) - A (f3 k) = x (f3 k) - A (f3 k) + t := by intro t; simp [ek]; /-> t : ℝ  ⊢ x.ofLp (f3 k) + t - A.ofLp (f3 k) = x.ofLp (f3 k) - A.ofLp (f3 k) + t -/ ring
    simp only [ih, hc, gf, e, e2, zero_smul, add_zero] at h
    --> h : HasDerivAt (fun t => herm a (x.ofLp (f3 k) - A.ofLp (f3 k) + t) n * c x * rexp (-a * (‖x - A‖ ^ 2 + (2 * (x.ofLp (f3 k) - A.ofLp (f3 k)) + t) * t))) (((Dk k) ((Dk k ^ n) f)) x) 0
    have i := hasDerivAt_id (0:ℝ)
    --> i : HasDerivAt id 1 0
    have h2 := (((herm_deriv a _ n).comp 0 (i.const_add (x (f3 k) - A (f3 k)))).mul_const (c x)).mul ((((i.const_add (2 * (x (f3 k) - A (f3 k)))).mul i).const_add (‖x - A‖^2)).const_mul (-a)).exp
    rw [pow_succ', Module.End.mul_apply, h.unique h2]; simp [gf]; /-> ⊢ (… + 2 * a * (x.ofLp (f3 k) - A.ofLp (f3 k)) * herm a (x.ofLp (f3 k) - A.ofLp (f3 k)) n) * c x * rexp (-(a * ‖x - A‖ ^ 2)) + -(herm a (x.ofLp (f3 k) - A.ofLp (f3 k)) n * c x * (rexp (-(a * ‖x - A‖ ^ 2)) * (a * (2 * (x.ofLp (f3 k) - A.ofLp (f3 k)))))) = herm a (x.ofLp (f3 k) - A.ofLp (f3 k)) (n + 1) * c x * rexp (-(a * ‖x - A‖ ^ 2)) -/ ring
def Dn (n : ℕ → ℕ) (f : Fn) : Fn := (Dk 0 ^ n 0) ((Dk 1 ^ n 1) ((Dk 2 ^ n 2) f))
lemma Dn_ga {a} (h : 0 < a) (A n x) :
    Dn n (ga a A) x = (∏ k ∈ range 3, herm a (x (f3 k) - A (f3 k)) (n k)) * gf a A x := by
  have h2 := Dk_pow a A 2 (ga a A) (fun _ => 1) (by simp) (by simp [ga_apply h]) (n 2)
  --> h2 : ∀ (x : Space), ((Dk 2 ^ n 2) (ga a A)) x = herm a (x.ofLp (f3 2) - A.ofLp (f3 2)) (n 2) * 1 * gf a A x
  have h1 := Dk_pow a A 1 _ _ (by simp [ek]) h2 (n 1)
  --> h1 : ∀ (x : Space), ((Dk 1 ^ n 1) ((Dk 2 ^ n 2) (ga a A))) x = herm a (x.ofLp (f3 1) - A.ofLp (f3 1)) (n 1) * (herm a (x.ofLp (f3 2) - A.ofLp (f3 2)) (n 2) * 1) * gf a A x
  rw [Dn, Dk_pow a A 0 _ _ (by simp [ek]) h1, prod3]; /-> ⊢ herm a (x.ofLp (f3 0) - A.ofLp (f3 0)) (n 0) * (herm a (x.ofLp (f3 1) - A.ofLp (f3 1)) (n 1) * (herm a (x.ofLp (f3 2) - A.ofLp (f3 2)) (n 2) * 1)) * gf a A x = herm a (x.ofLp (f3 0) - A.ofLp (f3 0)) (n 0) * herm a (x.ofLp (f3 1) - A.ofLp (f3 1)) (n 1) * herm a (x.ofLp (f3 2) - A.ofLp (f3 2)) (n 2) * gf a A x -/ ring

def FT : Fn →ₗ[ℝ] 𝓢(Space, ℂ) :=
  ((SchwartzMap.fourierTransformCLM ℝ).comp (SchwartzMap.postcompCLM Complex.ofRealCLM)).toLinearMap
lemma FT_D (k) (f : Fn) (ξ) : FT (Dk k f) ξ = (2 * π * ξ (f3 k) * Complex.I) * FT f ξ := by
  have : (Dk k f).postcompCLM Complex.ofRealCLM = ∂_{ek k} (f.postcompCLM Complex.ofRealCLM) := by
    ext x
    --> x : Space  ⊢ (… ((Dk k) f)) x = (∂_{ek k} …) x
    exact (congrArg (· (ek k)) (Complex.ofRealCLM.hasFDerivAt.comp x (f.hasFDerivAt x)).fderiv).symm
  --> this : (SchwartzMap.postcompCLM Complex.ofRealCLM) ((Dk k) f) = ∂_{ek k} ((SchwartzMap.postcompCLM Complex.ofRealCLM) f)
  change (𝓕 ((Dk k f).postcompCLM Complex.ofRealCLM)) ξ = _ * (𝓕 (f.postcompCLM Complex.ofRealCLM)) ξ
  --> ⊢ (𝓕 ((SchwartzMap.postcompCLM Complex.ofRealCLM) ((Dk k) f))) ξ = … * (𝓕 ((SchwartzMap.postcompCLM Complex.ofRealCLM) f)) ξ
  rw [this, SchwartzMap.fourier_lineDerivOp_eq]
  --> ⊢ ((2 * ↑π * Complex.I) • (SchwartzMap.smulLeftCLM ℂ fun x => inner ℝ x (ek k)) …) ξ = 2 * ↑π * ↑(ξ.ofLp (f3 k)) * Complex.I * (𝓕 ((SchwartzMap.postcompCLM Complex.ofRealCLM) f)) ξ
  have t : Function.HasTemperateGrowth (inner ℝ · (ek k)) := by fun_prop
  simp [t]; simp [ek, EuclideanSpace.inner_single_right]; /-> ⊢ 2 * ↑π * Complex.I * (↑(ξ.ofLp (f3 k)) * …) = 2 * ↑π * ↑(ξ.ofLp (f3 k)) * Complex.I * (𝓕 ((SchwartzMap.postcompCLM Complex.ofRealCLM) f)) ξ -/ ring
lemma FT_pow (k n : ℕ) (f : Fn) (ξ) : FT ((Dk k ^ n) f) ξ = (2 * π * ξ (f3 k) * Complex.I) ^ n * FT f ξ := by
  induction n with
  --> ⊢ (FT ((Dk k ^ 0) f)) ξ = (2 * ↑π * ↑(ξ.ofLp (f3 k)) * Complex.I) ^ 0 * (FT f) ξ
  | zero => simp
  --> ih : (FT ((Dk k ^ n) f)) ξ = (2 * ↑π * ↑(ξ.ofLp (f3 k)) * Complex.I) ^ n * (FT f) ξ
  --> ⊢ (FT ((Dk k ^ (n + 1)) f)) ξ = (2 * ↑π * ↑(ξ.ofLp (f3 k)) * Complex.I) ^ (n + 1) * (FT f) ξ
  | succ n ih => rw [pow_succ', Module.End.mul_apply, FT_D, ih]; /-> ⊢ 2 * ↑π * ↑(ξ.ofLp (f3 k)) * Complex.I * (… ^ n * (FT f) ξ) = (2 * ↑π * ↑(ξ.ofLp (f3 k)) * Complex.I) ^ (n + 1) * (FT f) ξ -/ ring
lemma FT_ga {a} (h : 0 < a) (A ξ) : FT (ga a A) ξ = p32 (π / a) * Complex.exp (-π^2 * ‖ξ‖^2 / a - 2 * π * inner ℝ A ξ * Complex.I) := by
  have := fourier_gaussian_innerProductSpace (b := a) (by simpa) ξ
  --> this : 𝓕 (fun v => Complex.exp (-↑a * ↑‖v‖ ^ 2)) ξ = (↑π / ↑a) ^ (↑(Module.finrank ℝ Space) / 2) * Complex.exp (-↑π ^ 2 * ↑‖ξ‖ ^ 2 / ↑a)
  have e : ((π:ℂ) / a) ^ (Module.finrank ℝ Space / 2 : ℂ) = p32 (π / a) := by
    rw [p32, sqrt_eq_rpow, ← rpow_one_add' (by positivity) (by norm_num), Complex.ofReal_cpow (by positivity)]; /-> ⊢ (↑π / ↑a) ^ (↑(Module.finrank ℝ Space) / 2) = ↑(π / a) ^ ↑(1 + 1 / 2) -/ norm_num
  rw [e] at this
  --> this : 𝓕 (fun v => Complex.exp (-↑a * ↑‖v‖ ^ 2)) ξ = ↑(p32 (π / a)) * Complex.exp (-↑π ^ 2 * ↑‖ξ‖ ^ 2 / ↑a)
  rw [sub_eq_add_neg, Complex.exp_add, ← mul_assoc, ← this]
  --> ⊢ (FT (ga a A)) ξ = 𝓕 (fun v => Complex.exp (-↑a * ↑‖v‖ ^ 2)) ξ * Complex.exp (-(2 * ↑π * ↑(inner ℝ A ξ) * Complex.I))
  change 𝓕 (fun x => (ga a A x : ℂ)) ξ = _
  --> ⊢ 𝓕 (fun x => ↑((ga a A) x)) ξ = …
  rw [fourier_eq', fourier_eq', ← integral_add_right_eq_self _ A, ← integral_mul_const]
  --> ⊢ ∫ (x : Space), Complex.exp (↑(-2 * π * inner ℝ (x + A) ξ) * Complex.I) • ↑((ga a A) (x + A)) ∂volume = ∫ (a_1 : Space), Complex.exp (↑(-2 * π * inner ℝ a_1 ξ) * Complex.I) • Complex.exp (-↑a * ↑‖a_1‖ ^ 2) * …
  congr 1; ext x; simp [ga_apply h, gf, inner_add_left, ← Complex.exp_add]; /-> x : Space  ⊢ Complex.exp (-(2 * ↑π * (↑(inner ℝ x ξ) + ↑(inner ℝ A ξ)) * Complex.I) + -(↑a * ↑‖x‖ ^ 2)) = Complex.exp (-(2 * ↑π * ↑(inner ℝ x ξ) * Complex.I) + -(↑a * ↑‖x‖ ^ 2) + -…) -/ ring_nf
lemma FT_int (f : Fn) : ∫ ξ, FT f ξ = f 0 := by
  have : (𝓕⁻ (FT f)) 0 = (f 0 : ℂ) := by
    change (𝓕⁻ (𝓕 (f.postcompCLM Complex.ofRealCLM))) 0 = _; /-> ⊢ (𝓕⁻ (𝓕 ((SchwartzMap.postcompCLM Complex.ofRealCLM) f))) 0 = ↑(f 0) -/ simp
  rw [← this, SchwartzMap.fourierInv_coe, fourierInv_eq]; /-> ⊢ ∫ (ξ : Space), (FT f) ξ = ∫ (v : Space), 𝐞 (inner ℝ v 0) • (FT f) v -/ simp
def spec : Fn →ₗ[ℝ] Fn →ₗ[ℝ] Fn :=
  ((ContinuousLinearMap.coeLM ℝ).comp (SchwartzMap.pairing (D := Space) (innerSL ℝ (E := ℂ)))).compl₁₂ FT FT
lemma spec_apply (f g ξ) : spec f g ξ = (FT g ξ * (starRingEnd ℂ) (FT f ξ)).re := rfl
lemma spec_self (f ξ) : spec f f ξ = ‖FT f ξ‖ ^ 2 := real_inner_self_eq_norm_sq (FT f ξ)
lemma spec_int (f g) : ∫ ξ, spec f g ξ = ip f g := by
  have h : ∀ f, wint (fun _ => 1) (spec f f) = ip f f := fun f => by
    --> ⊢ (wint fun x => 1) ((spec f) f) = (ip f) f
    simp only [wint_eq (adm_const 1), one_mul, spec_self, ip_eq]
    --> ⊢ ∫ (x : Space), ‖(FT f) x‖ ^ 2 = ∫ (x : Space), f x * f x
    exact (SchwartzMap.integral_norm_sq_fourier (f.postcompCLM Complex.ofRealCLM)).trans (by simp [sq])
  --> h : ∀ (f : Fn), (wint fun x => 1) ((spec f) f) = (ip f) f
  have c : spec g f = spec f g := by ext ξ; /-> ξ : Space  ⊢ ((spec g) f) ξ = ((spec f) g) ξ -/ exact real_inner_comm (FT f ξ) (FT g ξ)
  have := h (f + g)
  --> this : (wint fun x => 1) ((spec (f + g)) (f + g)) = (ip (f + g)) (f + g)
  simp only [map_add, LinearMap.add_apply, h, c, ip_comm g f] at this
  --> this : (ip f) f + (wint fun x => 1) ((spec f) g) + ((wint fun x => 1) ((spec f) g) + (ip g) g) = (ip f) f + (ip f) g + ((ip f) g + (ip g) g)
  simp only [wint_eq (adm_const 1), one_mul] at this; /-> this : ((ip f) f + ∫ (x : Space), ((spec f) g) x) + ((∫ (x : Space), ((spec f) g) x) + (ip g) g) = … -/ linarith
def heat (t : ℝ) : Bil := spec.compr₂ (wint (gf (4 * π^2 * t) 0))
lemma heat_eq {t} (h : 0 ≤ t) (f g) : heat t f g = ∫ ξ, gf (4 * π^2 * t) 0 ξ * spec f g ξ :=
  wint_eq (adm_gf (by positivity) 0) _
lemma heat_zero : heat 0 = ip := by ext f g; /-> f g : Fn  ⊢ ((heat 0) f) g = (ip f) g -/ simp [heat_eq le_rfl, gf, spec_int]
lemma heat_comm (t f g) : heat t f g = heat t g f := by
  have c : spec g f = spec f g := by ext ξ; exact real_inner_comm (FT f ξ) (FT g ξ)
  simp [heat, c]
lemma heat_ga {a b t} (ha : 0 < a) (hb : 0 < b) (ht : 0 ≤ t) (A B : ℕ → ℝ) (n m) :
    heat t (Dn n (ga a (pt A))) (Dn m (ga b (pt B))) = (-1) ^ (n 0 + n 1 + n 2) * (p32 (π / a) * p32 (1 / b)) *
      (gk (1/a + 1/b + 4*t) (d2 A B) * ∏ k ∈ range 3, herm (1 / (1/a + 1/b + 4*t)) (A k - B k) (n k + m k)) := by
  have hv : 0 < 1/a + 1/b + 4*t := by positivity
  generalize ev : 1/a + 1/b + 4*t = v at *
  --> v : ℝ;  ev : 1 / a + 1 / b + 4 * t = v;  hv : 0 < v
  --> ⊢ … = … * (gk v (d2 A B) * ∏ k ∈ range 3, herm (1 / v) (A k - B k) (n k + m k))
  have hu : 0 < 1 / v := by positivity
  have e : p32 (π / b) = p32 (1 / b) / p32 v * p32 (π / (1 / v)) := by
    rw [p32_div (by positivity), p32_mul (by positivity)]; congr 1; /-> ⊢ π / b = 1 / b / v * (π / (1 / v)) -/ field_simp
  have key : ∀ ξ, gf (4 * π^2 * t) 0 ξ * spec (Dn n (ga a (pt A))) (Dn m (ga b (pt B))) ξ =
      ((-1) ^ (n 0 + n 1 + n 2) * (p32 (π / a) * p32 (1 / b)) / p32 v) * (FT (Dn (fun k => n k + m k) (ga (1/v) (pt B - pt A))) ξ).re := by
    intro ξ
    --> ξ : Space
    rw [spec_apply, ← Complex.re_ofReal_mul, ← Complex.re_ofReal_mul]; congr 1
    --> ⊢ ↑(gf (4 * π ^ 2 * t) 0 ξ) * ((FT (Dn m (ga b (pt B)))) ξ * (starRingEnd ℂ) ((FT (Dn n (ga a (pt A)))) ξ)) = ↑(… / p32 v) * … ξ
    have c : ∀ r : ℝ, (starRingEnd ℂ) (2 * π * r * Complex.I) = -1 * (2 * π * r * Complex.I) := by simp [map_ofNat]
    have ex : Complex.exp (-π^2 * ‖ξ‖^2 / (1/v : ℝ) - 2 * π * inner ℝ (pt B - pt A) ξ * Complex.I) = gf (4 * π^2 * t) 0 ξ * Complex.exp (-π^2 * ‖ξ‖^2 / b - 2 * π * inner ℝ (pt B) ξ * Complex.I) * (starRingEnd ℂ) (Complex.exp (-π^2 * ‖ξ‖^2 / a - 2 * π * inner ℝ (pt A) ξ * Complex.I)) := by
      rw [← Complex.exp_conj, gf, Complex.ofReal_exp, ← Complex.exp_add, ← Complex.exp_add, inner_sub_left, ← ev]; congr 1; simp [map_ofNat]; /-> ⊢ -(↑π ^ 2 * ↑‖ξ‖ ^ 2 * ((↑a)⁻¹ + (↑b)⁻¹ + 4 * ↑t)) - 2 * ↑π * (↑(inner ℝ (pt B) ξ) - ↑(inner ℝ (pt A) ξ)) * Complex.I = -(4 * ↑π ^ 2 * ↑t * ↑‖ξ‖ ^ 2) + (-(↑π ^ 2 * ↑‖ξ‖ ^ 2) / ↑b - …) + (-(↑π ^ 2 * ↑‖ξ‖ ^ 2) / ↑a + …) -/ ring
    simp only [Dn, FT_pow, FT_ga ha, FT_ga hb, FT_ga hu, ex, e]
    have c0 := c (ξ (f3 0)); have c1 := c (ξ (f3 1)); have c2 := c (ξ (f3 2))
    --> c0 : (starRingEnd ℂ) (2 * ↑π * ↑(ξ.ofLp (f3 0)) * Complex.I) = -1 * (2 * ↑π * ↑(ξ.ofLp (f3 0)) * Complex.I)
    --> c1 : (starRingEnd ℂ) (2 * ↑π * ↑(ξ.ofLp (f3 1)) * Complex.I) = -1 * (2 * ↑π * ↑(ξ.ofLp (f3 1)) * Complex.I)
    --> c2 : (starRingEnd ℂ) (2 * ↑π * ↑(ξ.ofLp (f3 2)) * Complex.I) = -1 * (2 * ↑π * ↑(ξ.ofLp (f3 2)) * Complex.I)
    --> ⊢ (long)
    generalize 2 * π * ξ (f3 0) * Complex.I = z0 at *
    --> z0 : ℂ;  c0 : (starRingEnd ℂ) z0 = -1 * z0  ⊢ (long)
    generalize 2 * π * ξ (f3 1) * Complex.I = z1 at *
    --> z1 : ℂ;  c1 : (starRingEnd ℂ) z1 = -1 * z1  ⊢ (long)
    generalize 2 * π * ξ (f3 2) * Complex.I = z2 at *
    --> z2 : ℂ;  c2 : (starRingEnd ℂ) z2 = -1 * z2  ⊢ (long)
    simp only [map_mul, map_pow, c0, c1, c2, Complex.conj_ofReal, mul_pow]; push_cast; ring
  rw [heat_eq ht]; simp_rw [key]
  --> ⊢ ∫ (ξ : Space), … / p32 v * ((FT (Dn (fun k => n k + m k) (ga (1 / v) (pt B - pt A)))) ξ).re = (-1) ^ (n 0 + n 1 + n 2) * (p32 (π / a) * p32 (1 / b)) * …
  have := integral_re (FT (Dn (fun k => n k + m k) (ga (1/v) (pt B - pt A)))).integrable (μ := volume)
  --> this : ∫ (x : Space), RCLike.re ((FT (Dn (fun k => n k + m k) (ga (1 / v) (pt B - pt A)))) x) = RCLike.re (∫ (x : Space), (FT (Dn (fun k => n k + m k) (ga (1 / v) (pt B - pt A)))) x)
  simp only [RCLike.re_to_complex] at this
  --> this : ∫ (x : Space), ….re = ….re
  rw [integral_const_mul, this, FT_int, Complex.ofReal_re, Dn_ga hu, gf, zero_sub, neg_sub, pt_d2, prod3, prod3, gk]
  --> ⊢ … * (herm (1 / v) (WithLp.ofLp 0 (f3 0) - (pt B - pt A).ofLp (f3 0)) (n 0 + m 0) * herm (1 / v) (WithLp.ofLp 0 (f3 1) - (pt B - pt A).ofLp (f3 1)) (n 1 + m 1) * herm (1 / v) (WithLp.ofLp 0 (f3 2) - (pt B - pt A).ofLp (f3 2)) (n 2 + m 2) * rexp (-(1 / v) * d2 A B)) = … * (rexp (-d2 A B / v) / p32 v * (herm (1 / v) (A 0 - B 0) (n 0 + m 0) * herm (1 / v) (A 1 - B 1) (n 1 + m 1) * herm (1 / v) (A 2 - B 2) (n 2 + m 2)))
  simp [pt]; /-> ⊢ (-1) ^ (n 0 + n 1 + n 2) * (p32 (π / a) * p32 b⁻¹) / p32 v * (herm v⁻¹ (A 0 - B 0) (n 0 + m 0) * herm v⁻¹ (A 1 - B 1) (n 1 + m 1) * herm v⁻¹ (A 2 - B 2) (n 2 + m 2) * rexp (-(v⁻¹ * d2 A B))) = (-1) ^ (n 0 + n 1 + n 2) * (p32 (π / a) * p32 b⁻¹) * (rexp (-d2 A B / v) / p32 v * (herm v⁻¹ (A 0 - B 0) (n 0 + m 0) * herm v⁻¹ (A 1 - B 1) (n 1 + m 1) * herm v⁻¹ (A 2 - B 2) (n 2 + m 2))) -/ ring_nf
def resv (n : ℕ) (c t : ℕ → ℝ) : Bil := ∑ j ∈ range n, c j • heat (t j)
lemma resv_ineq (n : ℕ) (c t : ℕ → ℝ) (c2 : ℝ) (h2 : 0 < c2) (ht : ∀ j < n, 0 ≤ t j)
    (h : ∀ s ≥ 0, 1 ≤ (s/2 + c2) * ∑ j ∈ range n, c j * exp (-t j * s)) (f v : Fn) :
    0 ≤ kin v v + c2 * ip v v + 2 * ip f v + resv n c t f f := by
  have i1 : ∀ j ∈ range n, Integrable fun ξ => c j * (gf (4 * π^2 * t j) 0 ξ * spec f f ξ) := fun j hj =>
    (adm_gf (by have := ht j (mem_range.1 hj); positivity) 0 _ (bi _)).const_mul _
  have e1 : resv n c t f f = ∫ ξ, ∑ j ∈ range n, c j * (gf (4 * π^2 * t j) 0 ξ * spec f f ξ) := by
    rw [integral_finsetSum _ i1]; simp only [resv, LinearMap.sum_apply, LinearMap.smul_apply]
    --> ⊢ ∑ x ∈ range n, c x • ((heat (t x)) f) f = ∑ i ∈ range n, ∫ (a : Space), c i * (gf (4 * π ^ 2 * t i) 0 a * ((spec f) f) a) ∂volume
    exact sum_congr rfl fun j hj => by rw [heat_eq (ht j (mem_range.1 hj)), integral_const_mul]; /-> j : ℕ;  hj : j ∈ range n  ⊢ c j • ∫ (ξ : Space), gf (4 * π ^ 2 * t j) 0 ξ * ((spec f) f) ξ = c j * ∫ (a : Space), gf (4 * π ^ 2 * t j) 0 a * ((spec f) f) a ∂volume -/ rfl
  let G : Fn := (1/2:ℝ) • ∑ k ∈ range 3, spec (Dk k v) (Dk k v) + c2 • spec v v + (2:ℝ) • spec f v
  have e2 : kin v v + c2 * ip v v + 2 * ip f v = ∫ ξ, G ξ := by
    rw [← SchwartzMap.integralCLM_apply ℝ]; simp only [G, map_add, map_smul, map_sum]; /-> ⊢ … = (1 / 2) • ∑ x ∈ range 3, (SchwartzMap.integralCLM ℝ volume) ((spec ((Dk x) v)) ((Dk x) v)) + c2 • (SchwartzMap.integralCLM ℝ volume) ((spec v) v) + 2 • (SchwartzMap.integralCLM ℝ volume) ((spec f) v) -/ simp [spec_int, kin_eq]
  rw [e1, e2, ← integral_add G.integrable (integrable_finsetSum _ i1)]
  --> ⊢ 0 ≤ ∫ (a : Space), G a + ∑ i ∈ range n, c i * (gf (4 * π ^ 2 * t i) 0 a * ((spec f) f) a) ∂volume
  refine integral_nonneg fun ξ => ?_
  --> ξ : Space  ⊢ 0 ξ ≤ G ξ + ∑ i ∈ range n, c i * (gf (4 * π ^ 2 * t i) 0 ξ * ((spec f) f) ξ)
  have hs := h (4 * π^2 * ‖ξ‖^2) (by positivity)
  --> hs : 1 ≤ (4 * π ^ 2 * ‖ξ‖ ^ 2 / 2 + c2) * ∑ j ∈ range n, c j * rexp (-t j * (4 * π ^ 2 * ‖ξ‖ ^ 2))
  have e3 : G ξ = (4 * π^2 * ‖ξ‖^2 / 2 + c2) * ‖FT v ξ‖^2 + 2 * spec f v ξ := by
    simp [G, sum3, spec_self, FT_D, nsq ξ, mul_pow]; /-> ⊢ 2⁻¹ * (2 ^ 2 * π ^ 2 * ξ.ofLp 0 ^ 2 * ‖(FT v) ξ‖ ^ 2) + 2⁻¹ * (2 ^ 2 * π ^ 2 * ξ.ofLp 1 ^ 2 * ‖(FT v) ξ‖ ^ 2) + 2⁻¹ * (2 ^ 2 * π ^ 2 * ξ.ofLp 2 ^ 2 * ‖(FT v) ξ‖ ^ 2) + c2 * ‖(FT v) ξ‖ ^ 2 = (4 * π ^ 2 * (ξ.ofLp 0 ^ 2 + ξ.ofLp 1 ^ 2 + ξ.ofLp 2 ^ 2) / 2 + c2) * ‖(FT v) ξ‖ ^ 2 -/ ring
  have e4 : ∑ j ∈ range n, c j * (gf (4 * π^2 * t j) 0 ξ * spec f f ξ) = (∑ j ∈ range n, c j * exp (-t j * (4 * π^2 * ‖ξ‖^2))) * ‖FT f ξ‖^2 := by
    rw [sum_mul]; refine sum_congr rfl fun j _ => ?_; simp [gf, spec_self]; /-> j : ℕ;  x✝ : j ∈ range n  ⊢ c j * (rexp (-(4 * π ^ 2 * t j * ‖ξ‖ ^ 2)) * ‖(FT f) ξ‖ ^ 2) = c j * rexp (-(t j * (4 * π ^ 2 * ‖ξ‖ ^ 2))) * ‖(FT f) ξ‖ ^ 2 -/ ring_nf
  have cs : -(‖FT f ξ‖ * ‖FT v ξ‖) ≤ spec f v ξ := neg_le_of_abs_le (abs_real_inner_le_norm (FT f ξ) (FT v ξ))
  have hp : 0 < 4 * π^2 * ‖ξ‖^2 / 2 + c2 := by positivity
  simp only [Pi.zero_apply, e3, e4]
  --> ⊢ 0 ≤ (4 * π ^ 2 * ‖ξ‖ ^ 2 / 2 + c2) * ‖(FT v) ξ‖ ^ 2 + 2 * ((spec f) v) ξ + (∑ j ∈ range n, c j * rexp (-t j * (4 * π ^ 2 * ‖ξ‖ ^ 2))) * ‖(FT f) ξ‖ ^ 2
  generalize 4 * π^2 * ‖ξ‖^2 / 2 + c2 = p at *
  --> p : ℝ;  hs : 1 ≤ p * ∑ j ∈ range n, c j * rexp (-t j * (4 * π ^ 2 * ‖ξ‖ ^ 2))
  --> e3 : G ξ = p * ‖(FT v) ξ‖ ^ 2 + 2 * ((spec f) v) ξ;  hp : 0 < p
  --> ⊢ 0 ≤ p * ‖(FT v) ξ‖ ^ 2 + 2 * ((spec f) v) ξ + …
  refine nonneg_of_mul_nonneg_right ?_ hp
  --> ⊢ 0 ≤ p * (p * ‖(FT v) ξ‖ ^ 2 + 2 * ((spec f) v) ξ + (∑ j ∈ range n, c j * rexp (-t j * (4 * π ^ 2 * ‖ξ‖ ^ 2))) * ‖(FT f) ξ‖ ^ 2)
  nlinarith [sq_nonneg (p * ‖FT v ξ‖ - ‖FT f ξ‖), mul_le_mul_of_nonneg_right hs (sq_nonneg ‖FT f ξ‖), mul_le_mul_of_nonneg_left cs hp.le]

end QC
end

/-! ## Inequalities of Hardy and Poincaré, and Coulomb integrals -/
noncomputable section
namespace QC
open MeasureTheory Finset Real Filter Topology
open scoped TensorProduct

lemma coul_dom : ∃ K : Space → ℝ, Integrable K ∧ ∀ x, 1 / ‖x‖ ≤ 1 + K x := by
  refine ⟨(Metric.ball 0 1).indicator fun x => 1 / ‖x‖, ?_, fun x => ?_⟩
  --> ⊢ Integrable ((Metric.ball 0 1).indicator fun x => 1 / ‖x‖) volume
  · rw [integrable_indicator_iff measurableSet_ball]
    --> ⊢ IntegrableOn (fun x => 1 / ‖x‖) (Metric.ball 0 1) volume
    exact integrableOn_ball_of_norm_le_rpow (C := 1) (α := 1) (by simp) (by simp) (ae_of_all _ fun x => by simp [rpow_neg_one]) (Measurable.aestronglyMeasurable (by fun_prop))
  --> x : Space  ⊢ 1 / ‖x‖ ≤ 1 + (Metric.ball 0 1).indicator (fun x => 1 / ‖x‖) x
  · by_cases h : ‖x‖ < 1 <;> simp [h]; /-> h : ¬‖x‖ < 1  ⊢ ‖x‖⁻¹ ≤ 1 -/ exact inv_le_one_of_one_le₀ (not_lt.1 h)
def cou (C x : Space) : ℝ := 1 / ‖x - C‖
lemma cou_comm (x y) : cou x y = cou y x := by simp [cou, norm_sub_rev]
lemma adm_cou (C) : Adm (cou C) := by
  rintro f ⟨hf, B, hB⟩
  --> f : Space → ℝ;  hf : Integrable f volume;  B : ℝ;  hB : ∀ (x : Space), ‖f x‖ ≤ B
  --> ⊢ Integrable (fun x => cou C x * f x) volume
  obtain ⟨K, hK, h⟩ := coul_dom
  --> K : Space → ℝ;  hK : Integrable K volume;  h : ∀ (x : Space), 1 / ‖x‖ ≤ 1 + K x
  refine (hf.norm.add ((hK.comp_sub_right C).mul_bdd (c := B) hf.norm.1 (ae_of_all _ (by simpa using hB)))).mono' ((Measurable.aestronglyMeasurable (by unfold cou; fun_prop)).mul hf.1) (ae_of_all _ fun x => ?_)
  --> x : Space  ⊢ ‖cou C x * f x‖ ≤ ((fun a => ‖f a‖) + fun x => K (x - C) * ‖f x‖) x
  have := mul_le_mul_of_nonneg_right (h (x - C)) (abs_nonneg (f x))
  --> this : 1 / ‖x - C‖ * |f x| ≤ (1 + K (x - C)) * |f x|
  simpa [cou, add_mul] using this
lemma Adm.add {V W} (h : Adm V) (g : Adm W) : Adm fun x => V x + W x := fun f hf => by
  --> ⊢ Integrable (fun x => (fun x => V x + W x) x * f x) volume
  simp only [add_mul]; /-> ⊢ Integrable (fun x => V x * f x + W x * f x) volume -/ exact (h f hf).add (g f hf)
lemma Adm.mul {V} (h : Adm V) (c : ℝ) : Adm fun x => c * V x := fun f hf => by
  --> ⊢ Integrable (fun x => (fun x => c * V x) x * f x) volume
  simp only [mul_assoc]; /-> ⊢ Integrable (fun x => c * (V x * f x)) volume -/ exact (h f hf).const_mul c
lemma Adm.sum {ι} (s : Finset ι) {V : ι → Space → ℝ} (h : ∀ i ∈ s, Adm (V i)) : Adm fun x => ∑ i ∈ s, V i x := fun f hf => by
  --> ⊢ Integrable (fun x => (fun x => ∑ i ∈ s, V i x) x * f x) volume
  simp only [sum_mul]; /-> ⊢ Integrable (fun x => ∑ i ∈ s, V i x * f x) volume -/ exact integrable_finsetSum _ fun i hi => h i hi f hf
lemma adm_fn (V : Fn) : Adm V := adm_bdd V.continuous _ (V.norm_le_seminorm ℝ)
lemma wip_add {V W} (h : Adm V) (g : Adm W) (u v) : wip (fun x => V x + W x) u v = wip V u v + wip W u v := by
  simp only [wip_eq (h.add g), wip_eq h, wip_eq g, add_mul]; /-> ⊢ ∫ (x : Space), V x * (u x * v x) + W x * (u x * v x) = (∫ (x : Space), V x * (u x * v x)) + ∫ (x : Space), W x * (u x * v x) -/ exact integral_add (h _ (bi (mulF u v))) (g _ (bi (mulF u v)))
lemma wip_mul {V} (h : Adm V) (c : ℝ) (u v) : wip (fun x => c * V x) u v = c * wip V u v := by
  simp only [wip_eq (h.mul c), wip_eq h, mul_assoc, integral_const_mul]
lemma wip_sum {ι} (s : Finset ι) {V : ι → Space → ℝ} (h : ∀ i ∈ s, Adm (V i)) (u v) :
    wip (fun x => ∑ i ∈ s, V i x) u v = ∑ i ∈ s, wip (V i) u v := by
  simp only [wip_eq (Adm.sum s h), sum_mul]
  --> ⊢ ∫ (x : Space), ∑ i ∈ s, V i x * (u x * v x) = ∑ i ∈ s, ((wip (V i)) u) v
  exact (integral_finsetSum _ fun i hi => h i hi _ (bi (mulF u v))).trans (sum_congr rfl fun i hi => (wip_eq (h i hi) _ _).symm)
lemma wip_fn (V u v : Fn) : wip V u v = ip (mulF V u) v := by simp [wip_eq (adm_fn V), ip_eq, mul_assoc]
lemma wip_const (c : ℝ) (u v : Fn) : wip (fun _ => c) u v = c * ip u v := by simp [wip_eq (adm_const c), ip_eq, integral_const_mul]

lemma hardy_reg (C : Space) (n : ℝ) (u : Fn) :
    ∃ w : Fn, (∀ x, w x = n^2 / (1 + n^2 * ‖x - C‖^2) * u x) ∧ ip w u ≤ 8 * kin u u := by
  have t1 : Function.HasTemperateGrowth fun x : Space => (1 + ‖n • (x - C)‖^2) ^ (-1 : ℝ) :=
    (Function.hasTemperateGrowth_one_add_norm_sq_rpow Space (-1)).comp (f := fun x => n • (x - C)) (by fun_prop)
  obtain ⟨w, hw⟩ : ∃ w : Fn, ∀ x, w x = n^2 / (1 + n^2 * ‖x - C‖^2) * u x :=
    ⟨n^2 • SchwartzMap.smulLeftCLM ℝ (fun x : Space => (1 + ‖n • (x - C)‖^2) ^ (-1 : ℝ)) u, fun x => by
      --> x : Space  ⊢ (n ^ 2 • (SchwartzMap.smulLeftCLM ℝ fun x => (1 + ‖n • (x - C)‖ ^ 2) ^ (-1)) u) x = …
      change n^2 * _ = _
      --> ⊢ n ^ 2 * (… u) x = …
      erw [SchwartzMap.smulLeftCLM_apply_apply t1]; simp [rpow_neg_one, norm_smul, mul_pow]; /-> ⊢ n ^ 2 * ((1 + n ^ 2 * ‖x - C‖ ^ 2)⁻¹ * u x) = n ^ 2 / (1 + n ^ 2 * ‖x - C‖ ^ 2) * u x -/ ring⟩
  have : ∀ k, ∃ v : Fn, ∀ x, v x = (x - C) (f3 k) * w x := fun k =>
    ⟨SchwartzMap.smulLeftCLM ℝ (fun x : Space => inner ℝ (x - C) (ek k)) w, fun x => by
      --> k : ℕ;  x : Space
      --> ⊢ ((SchwartzMap.smulLeftCLM ℝ fun x => inner ℝ (x - C) (ek k)) w) x = (x - C).ofLp (f3 k) * w x
      rw [SchwartzMap.smulLeftCLM_apply_apply (by simp only [inner_sub_left]; fun_prop)]; /-> ⊢ inner ℝ (x - C) (ek k) • w x = (x - C).ofLp (f3 k) * w x -/ simp [ek, EuclideanSpace.inner_single_right]⟩
  choose v hv using this
  --> v : ℕ → Fn;  hv : ∀ (k : ℕ) (x : Space), (v k) x = (x - C).ofLp (f3 k) * w x
  have hd : ∀ k x, Dk k (v k) x = w x + (x - C) (f3 k) * (n^2 / (1 + n^2 * ‖x - C‖^2)) * (Dk k u x - 2 * v k x) := by
    intro k x
    --> k : ℕ;  x : Space
    have h := Dk_line k (v k) x 0
    --> h : HasDerivAt (fun t => (v k) (x + t • ek k)) (((Dk k) (v k)) (x + 0 • ek k)) 0
    have e : ∀ t : ℝ, ‖x + t • ek k - C‖ ^ 2 = ‖x - C‖^2 + (2 * (x - C) (f3 k) + t) * t := by
      intro t; rw [add_sub_right_comm, norm_add_sq_real]; simp [ek, inner_smul_right, EuclideanSpace.inner_single_right, norm_smul]; /-> t : ℝ  ⊢ ‖x - C‖ ^ 2 + 2 * (t * (x.ofLp (f3 k) - C.ofLp (f3 k))) + t ^ 2 = ‖x - C‖ ^ 2 + (2 * (x.ofLp (f3 k) - C.ofLp (f3 k)) + t) * t -/ ring
    have e2 : ∀ t : ℝ, (x + t • ek k - C) (f3 k) = (x - C) (f3 k) + t := by intro t; simp [ek]; /-> t : ℝ  ⊢ x.ofLp (f3 k) + t - C.ofLp (f3 k) = x.ofLp (f3 k) - C.ofLp (f3 k) + t -/ ring
    simp only [hv, hw, e, e2, zero_smul, add_zero] at h
    --> h : HasDerivAt (fun t => ((x - C).ofLp (f3 k) + t) * (n ^ 2 / (1 + n ^ 2 * (‖x - C‖ ^ 2 + (2 * (x - C).ofLp (f3 k) + t) * t)) * u (x + t • ek k))) (((Dk k) (v k)) x) 0
    have i := hasDerivAt_id (0:ℝ)
    --> i : HasDerivAt id 1 0
    have h2 := (i.const_add ((x - C) (f3 k))).mul (((hasDerivAt_const (0:ℝ) (n^2)).div (((((i.const_add (2 * (x - C) (f3 k))).mul i).const_add (‖x - C‖^2)).const_mul (n^2)).const_add 1) (by simp; positivity)).mul (Dk_line k u x 0))
    rw [h.unique h2]; simp [hv, hw]; field_simp; /-> ⊢ (x.ofLp (f3 k) - C.ofLp (f3 k)) * n ^ 2 * (-((x.ofLp (f3 k) - C.ofLp (f3 k)) * n ^ 2 * 2 * u x) + (1 + n ^ 2 * ‖x - C‖ ^ 2) * ((Dk k) u) x) = (x.ofLp (f3 k) - C.ofLp (f3 k)) * n ^ 2 * ((1 + n ^ 2 * ‖x - C‖ ^ 2) * ((Dk k) u) x - (x.ofLp (f3 k) - C.ofLp (f3 k)) * n ^ 2 * 2 * u x) -/ ring
  refine ⟨w, hw, ?_⟩
  --> ⊢ (ip w) u ≤ 8 * (kin u) u
  have : 0 ≤ wint (fun _ => 1) (∑ k ∈ range 3, ((4:ℝ) • mulF (Dk k u) (Dk k u) - (2:ℝ) • (mulF (Dk k (v k)) u + mulF (v k) (Dk k u))) - mulF w u + ∑ k ∈ range 3, (4:ℝ) • (mulF (Dk k (v k)) u + mulF (v k) (Dk k u))) := by
    rw [wint_eq (adm_const 1)]; refine integral_nonneg fun x => ?_
    --> x : Space  ⊢ 0 x ≤ 1 * … x
    have h0 : 0 ≤ n^2 / (1 + n^2 * ‖x - C‖^2) := by positivity
    have h1 : n^2 / (1 + n^2 * ‖x - C‖^2) * ‖x - C‖^2 ≤ 1 := by rw [div_mul_eq_mul_div, div_le_one (by positivity)]; /-> ⊢ n ^ 2 * ‖x - C‖ ^ 2 ≤ 1 + n ^ 2 * ‖x - C‖ ^ 2 -/ linarith
    simp [sum3, hd, hv, hw]
    generalize n^2 / (1 + n^2 * ‖x - C‖^2) = q at h0 h1 ⊢
    --> q : ℝ;  h0 : 0 ≤ q;  h1 : q * ‖x - C‖ ^ 2 ≤ 1  ⊢ (long)
    simp [nsq] at h1
    --> h1 : q * ((x.ofLp 0 - C.ofLp 0) ^ 2 + (x.ofLp 1 - C.ofLp 1) ^ 2 + (x.ofLp 2 - C.ofLp 2) ^ 2) ≤ 1
    --> ⊢ (long)
    nlinarith [sq_nonneg (2 * Dk 0 u x + (x 0 - C 0) * q * u x), sq_nonneg (2 * Dk 1 u x + (x 1 - C 1) * q * u x), sq_nonneg (2 * Dk 2 u x + (x 2 - C 2) * q * u x), mul_le_mul_of_nonneg_left h1 (mul_nonneg h0 (sq_nonneg (u x)))]
  --> this : 0 ≤ (wint fun x => 1) (∑ k ∈ range 3, (4 • (mulF ((Dk k) u)) ((Dk k) u) - 2 • ((mulF ((Dk k) (v k))) u + (mulF (v k)) ((Dk k) u))) - (mulF w) u + ∑ k ∈ range 3, 4 • ((mulF ((Dk k) (v k))) u + (mulF (v k)) ((Dk k) u)))
  have e : ∀ f g, wint (fun _ => 1) (mulF f g) = ip f g := fun _ _ => rfl
  --> e : ∀ (f g : Fn), (wint fun x => 1) ((mulF f) g) = (ip f) g
  simp only [sum3, map_add, map_sub, map_smul, e, ip_D _ (v _) u, smul_eq_mul] at this
  rw [kin_eq, sum3]; /-> ⊢ (ip w) u ≤ 8 * (1 / 2 * ((ip ((Dk 0) u)) ((Dk 0) u) + (ip ((Dk 1) u)) ((Dk 1) u) + (ip ((Dk 2) u)) ((Dk 2) u))) -/ linarith
lemma cou_le (C : Space) {V} (hV : Adm V) (e : ℝ) (he : 0 ≤ e) (h : ∀ x ≠ C, cou C x ≤ V x + e / ‖x - C‖^2) (u : Fn) :
    wip (cou C) u u ≤ wip V u u + 8 * e * kin u u := by
  have hi := ((adm_cou C).sq u).sub (hV.sq u)
  --> hi : Integrable ((fun x => cou C x * (u x * u x)) - fun x => V x * (u x * u x)) volume
  have T := tendsto_integral_of_dominated_convergence (μ := volume) (F := fun (n : ℕ) x => (1 - 1 / (1 + (n:ℝ)^2 * ‖x - C‖^2)) * (cou C x * (u x * u x) - V x * (u x * u x))) (f := fun x => cou C x * (u x * u x) - V x * (u x * u x)) _
    (fun n => (Measurable.aestronglyMeasurable (by fun_prop)).mul hi.1) hi.norm
  have b : ∀ (n : ℕ) x, ‖1 - 1 / (1 + (n:ℝ)^2 * ‖x - C‖^2)‖ ≤ 1 := fun n x => by
    --> n : ℕ;  x : Space  ⊢ ‖1 - 1 / (1 + ↑n ^ 2 * ‖x - C‖ ^ 2)‖ ≤ 1
    have : 0 ≤ 1 / (1 + (n:ℝ)^2 * ‖x - C‖^2) := by positivity
    have : 1 / (1 + (n:ℝ)^2 * ‖x - C‖^2) ≤ 1 := by rw [div_le_one (by positivity)]; simp; /-> ⊢ 0 ≤ ↑n ^ 2 * ‖x - C‖ ^ 2 -/ positivity
    rw [norm_eq_abs, abs_le]; /-> ⊢ -1 ≤ 1 - 1 / (1 + ↑n ^ 2 * ‖x - C‖ ^ 2) ∧ 1 - 1 / (1 + ↑n ^ 2 * ‖x - C‖ ^ 2) ≤ 1 -/ constructor <;> linarith
  replace T := T (fun n => ae_of_all _ fun x => by rw [norm_mul]; exact mul_le_of_le_one_left (norm_nonneg _) (b n x)) (by
    --> ⊢ ∀ᵐ (a : Space), Tendsto (fun n => (1 - 1 / (1 + ↑n ^ 2 * ‖a - C‖ ^ 2)) * (cou C a * (u a * u a) - V a * (u a * u a))) atTop (𝓝 (cou C a * (u a * u a) - V a * (u a * u a)))
    filter_upwards [Measure.ae_ne volume C] with x hx
    --> x : Space;  hx : x ≠ C
    --> ⊢ Tendsto (fun n => (1 - 1 / (1 + ↑n ^ 2 * ‖x - C‖ ^ 2)) * (cou C x * (u x * u x) - V x * (u x * u x))) atTop (𝓝 (cou C x * (u x * u x) - V x * (u x * u x)))
    have p : 0 < ‖x - C‖^2 := by have := sub_ne_zero.2 hx; /-> this : x - C ≠ 0 -/ positivity
    simpa using (((tendsto_atTop_add_const_left _ 1 (((tendsto_pow_atTop two_ne_zero).comp tendsto_natCast_atTop_atTop).atTop_mul_const p)).inv_tendsto_atTop).const_sub 1).mul_const _)
  --> T : Tendsto (fun n => ∫ (a : Space), (1 - 1 / (1 + ↑n ^ 2 * ‖a - C‖ ^ 2)) * (cou C a * (u a * u a) - V a * (u a * u a))) atTop (𝓝 (∫ (a : Space), cou C a * (u a * u a) - V a * (u a * u a)))
  rw [integral_sub ((adm_cou C).sq u) (hV.sq u), ← wip_eq hV, ← wip_eq (adm_cou C)] at T
  --> T : Tendsto … atTop (𝓝 (((wip (cou C)) u) u - ((wip V) u) u))
  refine sub_le_iff_le_add'.1 (le_of_tendsto' T fun n => ?_)
  --> n : ℕ
  --> ⊢ ∫ (a : Space), (1 - 1 / (1 + ↑n ^ 2 * ‖a - C‖ ^ 2)) * (cou C a * (u a * u a) - V a * (u a * u a)) ≤ 8 * e * (kin u) u
  obtain ⟨w, hw, hk⟩ := hardy_reg C n u
  --> w : Fn;  hw : ∀ (x : Space), w x = ↑n ^ 2 / (1 + ↑n ^ 2 * ‖x - C‖ ^ 2) * u x
  --> hk : (ip w) u ≤ 8 * (kin u) u
  refine le_trans (integral_mono (hi.bdd_mul (Measurable.aestronglyMeasurable (by fun_prop)) (ae_of_all _ (b n))) ((intg w u).const_mul e) fun x => ?_) (by rw [integral_const_mul, ← ip_eq]; /-> ⊢ e * (ip w) u ≤ 8 * e * (kin u) u -/ nlinarith)
  --> x : Space
  --> ⊢ (1 - 1 / (1 + ↑n ^ 2 * ‖x - C‖ ^ 2)) * (cou C x * (u x * u x) - V x * (u x * u x)) ≤ e * (w x * u x)
  simp only [hw]
  --> ⊢ … ≤ e * (↑n ^ 2 / (1 + ↑n ^ 2 * ‖x - C‖ ^ 2) * u x * u x)
  by_cases hx : x = C
  --> hx : x = C
  · simp [hx, mul_assoc, ← sq]; /-> ⊢ 0 ≤ e * (↑n ^ 2 * u C ^ 2) -/ positivity
  --> hx : ¬x = C
  have p : 0 < ‖x - C‖ := by have := sub_ne_zero.2 hx; positivity
  have := mul_le_mul_of_nonneg_left (sub_le_iff_le_add'.2 (h x hx)) (show 0 ≤ (n:ℝ)^2 * ‖x - C‖^2 / (1 + (n:ℝ)^2 * ‖x - C‖^2) * u x ^ 2 by positivity)
  --> this : ↑n ^ 2 * ‖x - C‖ ^ 2 / (1 + ↑n ^ 2 * ‖x - C‖ ^ 2) * u x ^ 2 * (cou C x - V x) ≤ ↑n ^ 2 * ‖x - C‖ ^ 2 / (1 + ↑n ^ 2 * ‖x - C‖ ^ 2) * u x ^ 2 * (e / ‖x - C‖ ^ 2)
  refine le_trans (le_of_eq ?_) (this.trans_eq ?_) <;> field_simp; /-> ⊢ (1 + ↑n ^ 2 * ‖x - C‖ ^ 2 - 1) * u x ^ 2 * (cou C x - V x) = ↑n ^ 2 * ‖x - C‖ ^ 2 * u x ^ 2 * (cou C x - V x) -/ ring

lemma hardy1 {a} (ha : 0 < a) (v d : ℝ → ℝ) (hv : ∀ x, HasDerivAt v (d x) x) (hd : Continuous d) (C : ℝ) (b1 : ∀ x, |v x| ≤ C) (b2 : ∀ x, |d x| ≤ C) :
    ∫ x, exp (-a * x^2) * (v x - v 0)^2 ≤ ∫ x, exp (-a * x^2) * (d x ^ 2 / (2 * a)) := by
  have cv : Continuous v := continuous_iff_continuousAt.2 fun x => (hv x).continuousAt
  have q0 : dslope v 0 0 = d 0 := by simp [(hv 0).deriv]
  have q1 : ∀ x, v x - v 0 = x * dslope v 0 x := fun x => by simpa using (sub_smul_dslope v 0 x).symm
  have qc : Continuous (dslope v 0) := by
    rw [← continuousOn_univ, continuousOn_dslope univ_mem]; /-> ⊢ ContinuousOn v Set.univ ∧ DifferentiableAt ℝ v 0 -/ exact ⟨cv.continuousOn, (hv 0).differentiableAt⟩
  generalize dslope v 0 = q at *
  --> q : ℝ → ℝ;  q0 : q 0 = d 0;  q1 : ∀ (x : ℝ), v x - v 0 = x * q x;  qc : Continuous q
  have qb : ∀ x, |q x| ≤ C := fun x => by
    --> x : ℝ  ⊢ |q x| ≤ C
    by_cases hx : x = 0
    --> hx : x = 0
    · rw [hx, q0]; /-> ⊢ |d 0| ≤ C -/ exact b2 0
    --> hx : ¬x = 0
    have := convex_univ.norm_image_sub_le_of_norm_hasDerivWithin_le (fun x _ => (hv x).hasDerivWithinAt) (fun x _ => b2 x) (Set.mem_univ 0) (Set.mem_univ x)
    --> this : ‖v x - v 0‖ ≤ C * ‖x - 0‖
    simp [q1] at this; /-> this : |x| * |q x| ≤ C * |x| -/ nlinarith [abs_pos.2 hx]
  have I : ∀ f g : ℝ → ℝ, Continuous f → Continuous g → ∀ B, (∀ x, |f x| ≤ B) → ∀ D, (∀ x, |g x| ≤ D) → Integrable fun x => exp (-a * x^2) * (f x * g x) := fun f g hf hg B h D k => by
    --> f g : ℝ → ℝ;  hf : Continuous f;  hg : Continuous g;  B : ℝ;  h : ∀ (x : ℝ), |f x| ≤ B;  D : ℝ
    --> k : ∀ (x : ℝ), |g x| ≤ D  ⊢ Integrable (fun x => rexp (-a * x ^ 2) * (f x * g x)) volume
    simp only [← mul_assoc]; /-> ⊢ Integrable (fun x => rexp (-a * x ^ 2) * f x * g x) volume -/ exact ((integrable_exp_neg_mul_sq ha).mul_bdd hf.aestronglyMeasurable (ae_of_all _ h)).mul_bdd hg.aestronglyMeasurable (ae_of_all _ k)
  have wb : ∀ x, |v x - v 0| ≤ C + C := fun x => (abs_sub _ _).trans (add_le_add (b1 _) (b1 _))
  have wc : Continuous fun x => v x - v 0 := by fun_prop
  have D : ∀ x, HasDerivAt (fun x => exp (-a * x^2) * ((v x - v 0) * q x)) (2 * (exp (-a * x^2) * (d x * q x)) - exp (-a * x^2) * (q x * q x) - 2 * a * (exp (-a * x^2) * ((v x - v 0) * (v x - v 0)))) x := by
    intro x
    --> x : ℝ
    by_cases hx : x = 0
    --> hx : x = 0
    · subst hx; rw [hasDerivAt_iff_tendsto_slope]
      --> ⊢ Tendsto (slope … 0) (𝓝[≠] 0) (𝓝 (2 * (rexp (-a * 0 ^ 2) * (d 0 * q 0)) - rexp (-a * 0 ^ 2) * (q 0 * q 0) - 2 * a * (rexp (-a * 0 ^ 2) * ((v 0 - v 0) * (v 0 - v 0)))))
      have : Continuous fun x => exp (-a * x^2) * (q x * q x) := by fun_prop
      refine ((this.tendsto' 0 _ (by simp [q0]; ring)).mono_left nhdsWithin_le_nhds).congr' ?_
      --> ⊢ (fun x => rexp (-a * x ^ 2) * (q x * q x)) =ᶠ[𝓝[≠] 0] slope … 0
      filter_upwards [self_mem_nhdsWithin] with x (hx : x ≠ 0)
      --> hx : x ≠ 0
      --> ⊢ rexp (-a * x ^ 2) * (q x * q x) = slope (fun x => rexp (-a * x ^ 2) * ((v x - v 0) * q x)) 0 x
      simp [slope_def_field, q1 x]; /-> ⊢ rexp (-(a * x ^ 2)) * (q x * q x) = rexp (-(a * x ^ 2)) * (x * q x * q x) / x -/ field_simp
    --> hx : ¬x = 0
    have e : (fun x => exp (-a * x^2) * ((v x - v 0) * q x)) = fun x => exp (-a * x^2) * ((v x - v 0)^2 / x) := by
      ext x; by_cases hx : x = 0; simp [hx]; rw [q1]; /-> hx✝ : ¬x✝ = 0  ⊢ rexp (-a * x ^ 2) * (x * q x * q x) = rexp (-a * x ^ 2) * ((x * q x) ^ 2 / x) -/ field_simp
    rw [e]; refine (((hasDerivAt_pow 2 x).const_mul (-a)).exp.mul ((((hv x).sub_const _).pow 2).div (hasDerivAt_id x) hx)).congr_deriv ?_
    --> ⊢ rexp (-a * x ^ 2) * (-a * (↑2 * x ^ (2 - 1))) * ((fun x => v x - v 0) ^ 2 / id) x + rexp (-a * x ^ 2) * ((↑2 * (v x - v 0) ^ (2 - 1) * d x * id x - ((fun x => v x - v 0) ^ 2) x * 1) / id x ^ 2) = … - …
    simp [q1]; field_simp; /-> ⊢ q x * (-(a * x ^ 2 * 2 * q x) + (2 * d x - q x)) = q x * (2 * d x - q x - a * x ^ 2 * 2 * q x) -/ ring
  have i1 := I _ _ wc wc _ wb _ wb
  --> i1 : Integrable (fun x => rexp (-a * x ^ 2) * ((v x - v 0) * (v x - v 0))) volume
  have i2 := (((I _ _ hd qc _ b2 _ qb).const_mul 2).sub (I _ _ qc qc _ qb _ qb)).sub (i1.const_mul (2*a))
  --> i2 : Integrable (((fun x => 2 * (rexp (-a * x ^ 2) * (d x * q x))) - fun x => rexp (-a * x ^ 2) * (q x * q x)) - fun x => 2 * a * (rexp (-a * x ^ 2) * ((v x - v 0) * (v x - v 0)))) volume
  have z := integral_eq_zero_of_hasDerivAt_of_integrable D i2 (I _ _ wc qc _ wb _ qb)
  --> z : ∫ (x : ℝ), 2 * (rexp (-a * x ^ 2) * (d x * q x)) - rexp (-a * x ^ 2) * (q x * q x) - 2 * a * (rexp (-a * x ^ 2) * ((v x - v 0) * (v x - v 0))) = 0
  have := integral_mono ((i1.const_mul (2*a)).add i2) (I _ _ hd hd _ b2 _ b2) fun x => by
    --> x : ℝ
    --> ⊢ ((fun x => 2 * a * (rexp (-a * x ^ 2) * ((v x - v 0) * (v x - v 0)))) + (((fun x => 2 * (rexp (-a * x ^ 2) * (d x * q x))) - fun x => rexp (-a * x ^ 2) * (q x * q x)) - fun x => 2 * a * (rexp (-a * x ^ 2) * ((v x - v 0) * (v x - v 0))))) x ≤ rexp (-a * x ^ 2) * (d x * d x)
    simp only [Pi.add_apply, Pi.sub_apply]; /-> ⊢ … + (… - rexp (-a * x ^ 2) * (q x * q x) - …) ≤ rexp (-a * x ^ 2) * (d x * d x) -/ nlinarith [mul_nonneg (exp_pos (-a * x^2)).le (sq_nonneg (d x - q x))]
  --> this : ∫ (x : ℝ), ((fun x => 2 * a * (rexp (-a * x ^ 2) * ((v x - v 0) * (v x - v 0)))) + (((fun x => 2 * (rexp (-a * x ^ 2) * (d x * q x))) - fun x => rexp (-a * x ^ 2) * (q x * q x)) - fun x => 2 * a * (rexp (-a * x ^ 2) * ((v x - v 0) * (v x - v 0))))) x ∂volume ≤ ∫ (x : ℝ), rexp (-a * x ^ 2) * (d x * d x) ∂volume
  rw [integral_add' (i1.const_mul (2*a)) i2] at this
  --> this : ∫ (a_1 : ℝ), 2 * a * (rexp (-a * a_1 ^ 2) * ((v a_1 - v 0) * (v a_1 - v 0))) ∂volume + ∫ (a_1 : ℝ), … a_1 ∂volume ≤ …
  simp only [Pi.sub_apply, z, integral_const_mul] at this
  --> this : 2 * a * ∫ (a_1 : ℝ), rexp (-a * a_1 ^ 2) * ((v a_1 - v 0) * (v a_1 - v 0)) ∂volume + 0 ≤ …
  simp only [← mul_div_assoc, integral_div]; rw [le_div_iff₀ (by positivity)]; simp only [sq] at this ⊢; /-> this : 2 * a * ∫ (a_1 : ℝ), rexp (-a * (a_1 * a_1)) * ((v a_1 - v 0) * (v a_1 - v 0)) ∂volume + 0 ≤ ∫ (x : ℝ), rexp (-a * (x * x)) * (d x * d x) ∂volume  ⊢ (∫ (x : ℝ), rexp (-a * (x * x)) * ((v x - v 0) * (v x - v 0))) * (2 * a) ≤ ∫ (a_1 : ℝ), rexp (-a * (a_1 * a_1)) * (d a_1 * d a_1) -/ linarith
def BM {X} [MeasurableSpace X] (f : X → ℝ) : Prop := Measurable f ∧ ∃ C, ∀ x, ‖f x‖ ≤ C
section
variable {X Y : Type} [MeasurableSpace X] [MeasurableSpace Y] (μ : Measure X) (ν : Measure Y) [IsProbabilityMeasure μ] [IsProbabilityMeasure ν]
lemma BM.int {f : X → ℝ} (h : BM f) : Integrable f μ := .of_bound h.1.aestronglyMeasurable _ (ae_of_all _ h.2.choose_spec)
lemma BM.sq {f : X → ℝ} (h : BM f) : BM fun x => f x ^ 2 := ⟨h.1.pow_const 2, h.2.choose ^ 2, fun x => by rw [norm_pow]; gcongr; exact h.2.choose_spec x⟩
lemma BM.div {f : X → ℝ} (h : BM f) (c : ℝ) : BM fun x => f x / c := ⟨h.1.div_const c, h.2.choose / ‖c‖, fun x => by rw [norm_div]; gcongr; exact h.2.choose_spec x⟩
lemma BM.sub {f g : X → ℝ} (h : BM f) (k : BM g) : BM fun x => f x - g x := ⟨h.1.sub k.1, _, fun x => norm_sub_le_of_le (h.2.choose_spec x) (k.2.choose_spec x)⟩
lemma BM.add {f g : X → ℝ} (h : BM f) (k : BM g) : BM fun x => f x + g x := ⟨h.1.add k.1, _, fun x => norm_add_le_of_le (h.2.choose_spec x) (k.2.choose_spec x)⟩
lemma BM.comp {f : X → ℝ} (h : BM f) (g : Y → X) (k : Measurable g := by fun_prop) : BM fun y => f (g y) := ⟨h.1.comp k, _, fun _ => h.2.choose_spec _⟩
lemma var_eq {f : X → ℝ} (h : BM f) (c : ℝ) : ∫ x, (f x - c)^2 ∂μ = ∫ x, f x ^ 2 ∂μ - 2 * c * ∫ x, f x ∂μ + c^2 := by
  simp only [show ∀ x, (f x - c)^2 = f x ^ 2 - 2 * c * f x + c^2 from fun x => by ring]
  --> ⊢ ∫ (x : X), f x ^ 2 - 2 * c * f x + c ^ 2 ∂μ = ∫ (x : X), f x ^ 2 ∂μ - 2 * c * ∫ (x : X), f x ∂μ + c ^ 2
  rw [integral_add _ (integrable_const _), integral_sub (h.sq.int μ) ((h.int μ).const_mul _), integral_const_mul]; /-> ⊢ ∫ (a : X), f a ^ 2 ∂μ - 2 * c * ∫ (a : X), f a ∂μ + ∫ (a : X), c ^ 2 ∂μ = … -/ simp
  --> ⊢ Integrable (fun x => f x ^ 2 - 2 * c * f x) μ
  exact (h.sq.int μ).sub ((h.int μ).const_mul _)
lemma var_le {f : X → ℝ} (h : BM f) (c : ℝ) : ∫ x, f x ^ 2 ∂μ - (∫ x, f x ∂μ)^2 ≤ ∫ x, (f x - c)^2 ∂μ := by
  rw [var_eq μ h]; /-> ⊢ ∫ (x : X), f x ^ 2 ∂μ - (∫ (x : X), f x ∂μ) ^ 2 ≤ ∫ (x : X), f x ^ 2 ∂μ - 2 * c * ∫ (x : X), f x ∂μ + c ^ 2 -/ nlinarith [sq_nonneg (c - ∫ x, f x ∂μ)]
lemma var_tens (v d e : X × Y → ℝ) (hv : BM v) (hd : BM d) (he : BM e) (o : X)
    (h1 : ∀ y, ∫ x, (v (x,y) - v (o,y))^2 ∂μ ≤ ∫ x, d (x,y) ∂μ)
    (h2 : ∀ x, ∫ y, v (x,y) ^ 2 ∂ν - (∫ y, v (x,y) ∂ν)^2 ≤ ∫ y, e (x,y) ∂ν) :
    ∫ z, v z ^ 2 ∂μ.prod ν - (∫ z, v z ∂μ.prod ν)^2 ≤ ∫ z, d z + e z ∂μ.prod ν := by
  have E : ∀ {f : X × Y → ℝ}, BM f → BM fun x => ∫ y, f (x,y) ∂ν := fun h =>
    ⟨h.1.stronglyMeasurable.integral_prod_right'.measurable, _, fun x => norm_integral_le_of_norm_le_const (ae_of_all _ fun y => h.2.choose_spec _)⟩
  have w := hv.sub (hv.comp fun z : X × Y => (o, z.2))
  --> w : BM fun x => v x - v (o, x.2)
  have a := integral_mono (((E hv.sq).sub (E hv).sq).int μ) ((E he).int μ) h2
  --> a : ∫ (x : X), ∫ (y : Y), v (x, y) ^ 2 ∂ν - (∫ (y : Y), v (x, y) ∂ν) ^ 2 ∂μ ≤ ∫ (x : X), ∫ (y : Y), e (x, y) ∂ν ∂μ
  rw [integral_sub ((E hv.sq).int μ) ((E hv).sq.int μ)] at a
  --> a : ∫ (a : X), ∫ (y : Y), v (a, y) ^ 2 ∂ν ∂μ - ∫ (a : X), (∫ (y : Y), v (a, y) ∂ν) ^ 2 ∂μ ≤ …
  have b := (var_le μ (E hv) (∫ y, v (o,y) ∂ν)).trans (integral_mono_of_nonneg (ae_of_all _ fun x => sq_nonneg _) ((E w.sq).int μ) (ae_of_all _ fun x => by
    --> x : X
    --> ⊢ (fun x => (∫ (y : Y), v (x, y) ∂ν - ∫ (y : Y), v (o, y) ∂ν) ^ 2) x ≤ (fun x => ∫ (y : Y), (v (x, y) - v (o, (x, y).2)) ^ 2 ∂ν) x
    have := (integral_nonneg fun y => sq_nonneg _).trans_eq (var_eq ν (w.comp fun y => (x,y)) (∫ y, v (x,y) - v (o,y) ∂ν))
    --> this : 0 ≤ ∫ (x_1 : Y), (v (x, x_1) - v (o, (x, x_1).2)) ^ 2 ∂ν - (2 * ∫ (y : Y), v (x, y) - v (o, y) ∂ν) * ∫ (x_1 : Y), v (x, x_1) - v (o, (x, x_1).2) ∂ν + (∫ (y : Y), v (x, y) - v (o, y) ∂ν) ^ 2
    simp only [integral_sub ((hv.comp fun y => (x,y)).int ν) ((hv.comp fun y => (o,y)).int ν)] at this ⊢; /-> this : 0 ≤ ∫ (x_1 : Y), (v (x, x_1) - v (o, x_1)) ^ 2 ∂ν - 2 * (∫ (a : Y), v (x, a) ∂ν - ∫ (a : Y), v (o, a) ∂ν) * (∫ (a : Y), v (x, a) ∂ν - ∫ (a : Y), v (o, a) ∂ν) + (∫ (a : Y), v (x, a) ∂ν - ∫ (a : Y), v (o, a) ∂ν) ^ 2  ⊢ (∫ (y : Y), v (x, y) ∂ν - ∫ (y : Y), v (o, y) ∂ν) ^ 2 ≤ ∫ (y : Y), (v (x, y) - v (o, y)) ^ 2 ∂ν -/ linarith))
  --> b : ∫ (x : X), (∫ (y : Y), v (x, y) ∂ν) ^ 2 ∂μ - (∫ (x : X), ∫ (y : Y), v (x, y) ∂ν ∂μ) ^ 2 ≤ ∫ (a : X), ∫ (y : Y), (v (a, y) - v (o, (a, y).2)) ^ 2 ∂ν ∂μ
  rw [← integral_prod _ (w.sq.int _), integral_prod_symm _ (w.sq.int _)] at b
  --> b : … ≤ ∫ (y : Y), ∫ (x : X), (v (x, y) - v (o, (x, y).2)) ^ 2 ∂μ ∂ν
  have c := integral_mono (w.sq.int (μ.prod ν)).integral_prod_right (hd.int (μ.prod ν)).integral_prod_right h1
  --> c : ∫ (x : Y), ∫ (x_1 : X), (v (x_1, x) - v (o, (x_1, x).2)) ^ 2 ∂μ ∂ν ≤ ∫ (x : Y), ∫ (x_1 : X), d (x_1, x) ∂μ ∂ν
  rw [integral_add (hd.int _) (he.int _), integral_prod _ (hv.sq.int _), integral_prod _ (hv.int _), integral_prod _ (he.int _), integral_prod_symm _ (hd.int _)]; /-> ⊢ ∫ (x : X), ∫ (y : Y), v (x, y) ^ 2 ∂ν ∂μ - (∫ (x : X), ∫ (y : Y), v (x, y) ∂ν ∂μ) ^ 2 ≤ ∫ (y : Y), ∫ (x : X), d (x, y) ∂μ ∂ν + ∫ (x : X), ∫ (y : Y), e (x, y) ∂ν ∂μ -/ linarith
end
lemma poincare {a} (ha : 0 < a) (A : Space) (v : Fn) :
    ip (mulF (ga a A) v) v ≤ ip (ga a A) v ^ 2 / p32 (π / a) + ∑ k ∈ range 3, ip (mulF (ga a A) (Dk k v)) (Dk k v) / (2 * a) := by
  obtain ⟨μ, _, hμ⟩ : ∃ μ : Measure ℝ, IsProbabilityMeasure μ ∧ ∀ f : ℝ → ℝ, ∫ x, f x ∂μ = (√(π / a))⁻¹ * ∫ x, exp (-a * x^2) * f x := by
    obtain ⟨s, hs⟩ : ∃ s : NNReal, (s:ℝ) = 1 / (2*a) := ⟨⟨1 / (2*a), by positivity⟩, rfl⟩
    refine ⟨ProbabilityTheory.gaussianReal 0 s, inferInstance, fun f => ?_⟩
    --> f : ℝ → ℝ
    --> ⊢ ∫ (x : ℝ), f x ∂ProbabilityTheory.gaussianReal 0 s = (√(π / a))⁻¹ * ∫ (x : ℝ), rexp (-a * x ^ 2) * f x
    rw [ProbabilityTheory.integral_gaussianReal_eq_integral_smul (by rw [← NNReal.coe_ne_zero, hs]; positivity), ← integral_const_mul]
    --> ⊢ ∫ (x : ℝ), ProbabilityTheory.gaussianPDFReal 0 s x • f x = ∫ (a_1 : ℝ), (√(π / a))⁻¹ * (rexp (-a * a_1 ^ 2) * f a_1)
    congr 1; ext x; rw [ProbabilityTheory.gaussianPDFReal, hs, smul_eq_mul, mul_assoc]; congr 3 <;> field_simp; /-> x : ℝ  ⊢ -(x - 0) ^ 2 = -x ^ 2 -/ ring
  have B : ∀ f : Fn, BM f := fun f => ⟨f.continuous.measurable, (bi f).2⟩
  have H : ∀ k X, ∫ t, (v (X + t • ek k) - v (X + (0:ℝ) • ek k))^2 ∂μ ≤ ∫ t, Dk k v (X + t • ek k) ^ 2 / (2*a) ∂μ := fun k X => by
    --> k : ℕ;  X : Space
    --> ⊢ ∫ (t : ℝ), (v (X + t • ek k) - v (X + 0 • ek k)) ^ 2 ∂μ ≤ ∫ (t : ℝ), ((Dk k) v) (X + t • ek k) ^ 2 / (2 * a) ∂μ
    obtain ⟨C, hC⟩ := (bi v).2; obtain ⟨D, hD⟩ := (bi (Dk k v)).2
    --> C : ℝ;  hC : ∀ (x : Space), ‖v x‖ ≤ C;  D : ℝ;  hD : ∀ (x : Space), ‖((Dk k) v) x‖ ≤ D
    rw [hμ, hμ]; /-> ⊢ (√(π / a))⁻¹ * ∫ (x : ℝ), rexp (-a * x ^ 2) * (v (X + x • ek k) - v (X + 0 • ek k)) ^ 2 ≤ (√(π / a))⁻¹ * ∫ (x : ℝ), rexp (-a * x ^ 2) * (((Dk k) v) (X + x • ek k) ^ 2 / (2 * a)) -/ exact mul_le_mul_of_nonneg_left (hardy1 ha _ _ (Dk_line k v X) (by fun_prop) (max C D) (fun x => le_max_of_le_left (hC _)) (fun x => le_max_of_le_right (hD _))) (by positivity)
  let P : ℝ × ℝ × ℝ → Space := fun z => A + z.1 • ek 0 + z.2.1 • ek 1 + z.2.2 • ek 2
  have mP : Measurable P := by fun_prop
  have bv := (B v).comp P mP
  --> bv : BM fun y => v (P y)
  have bd := fun k => ((B (Dk k v)).comp P mP).sq.div (2*a)
  --> bd : ∀ (k : ℕ), BM fun x => ((Dk k) v) (P x) ^ 2 / (2 * a)
  have T := var_tens μ (μ.prod μ) _ _ _ bv (bd 0) ((bd 1).add (bd 2)) 0
    (fun y => by simpa only [P, add_right_comm _ (_ • ek 0)] using H 0 (A + y.1 • ek 1 + y.2 • ek 2))
    (fun x => var_tens μ μ _ _ _ (bv.comp fun y => (x,y)) ((bd 1).comp fun y => (x,y)) ((bd 2).comp fun y => (x,y)) 0
      (fun z => by simpa only [P, add_right_comm _ (_ • ek 1)] using H 1 (A + x • ek 0 + z • ek 2))
      (fun y => (var_le μ (bv.comp fun z => (x,y,z)) _).trans (H 2 (A + x • ek 0 + y • ek 1))))
  --> T : ∫ (z : ℝ × ℝ × ℝ), v (P z) ^ 2 ∂μ.prod (μ.prod μ) - (∫ (z : ℝ × ℝ × ℝ), v (P z) ∂μ.prod (μ.prod μ)) ^ 2 ≤ ∫ (z : ℝ × ℝ × ℝ), ((Dk 0) v) (P z) ^ 2 / (2 * a) + (((Dk 1) v) (P z) ^ 2 / (2 * a) + ((Dk 2) v) (P z) ^ 2 / (2 * a)) ∂μ.prod (μ.prod μ)
  let e : (ℝ × ℝ × ℝ) ≃ᵐ Space := (((MeasurableEquiv.prodCongr (.refl ℝ) MeasurableEquiv.finTwoArrow.symm).trans (MeasurableEquiv.piFinSuccAbove (fun _ : Fin 3 => ℝ) 0).symm).trans (MeasurableEquiv.toLp 2 _)).trans (MeasurableEquiv.addLeft A)
  have me : MeasurePreserving e := (measurePreserving_add_left volume A).comp ((PiLp.volume_preserving_toLp _).comp ((volume_preserving_piFinSuccAbove (fun _ : Fin 3 => ℝ) 0).symm.comp ((MeasurePreserving.id volume).prod (volume_preserving_finTwoArrow ℝ).symm)))
  have eP : ∀ z, e z = P z := fun z => by
    --> z : ℝ × ℝ × ℝ  ⊢ e z = P z
    change A + WithLp.toLp 2 (Fin.insertNth (α := fun _ => ℝ) 0 z.1 ![z.2.1, z.2.2]) = _
    --> ⊢ A + WithLp.toLp 2 (Fin.insertNth 0 z.1 ![z.2.1, z.2.2]) = P z
    ext i; /-> i : Fin 3  ⊢ (A + WithLp.toLp 2 (Fin.insertNth 0 z.1 ![z.2.1, z.2.2])).ofLp i = (P z).ofLp i -/ fin_cases i <;> simp [P, ek]
  have K : ∀ f : Fn, ∫ z, f (P z) ∂μ.prod (μ.prod μ) = ip (ga a A) f / p32 (π / a) := fun f => by
    --> f : Fn  ⊢ ∫ (z : ℝ × ℝ × ℝ), f (P z) ∂μ.prod (μ.prod μ) = (ip (ga a A)) f / p32 (π / a)
    have b := (B f).comp P mP
    --> b : BM fun y => f (P y)
    have g := integrable_exp_neg_mul_sq ha
    --> g : Integrable (fun x => rexp (-a * x ^ 2)) volume
    have q : ∀ z, gf a A (P z) = exp (-a * z.1^2) * (exp (-a * z.2.1^2) * exp (-a * z.2.2^2)) := fun z => by
      --> z : ℝ × ℝ × ℝ  ⊢ gf a A (P z) = rexp (-a * z.1 ^ 2) * (rexp (-a * z.2.1 ^ 2) * rexp (-a * z.2.2 ^ 2))
      simp only [gf, nsq, ← exp_add]; simp [P, ek]; /-> ⊢ -(a * (z.1 ^ 2 + z.2.1 ^ 2 + z.2.2 ^ 2)) = -(a * z.1 ^ 2) + (-(a * z.2.1 ^ 2) + -(a * z.2.2 ^ 2)) -/ ring
    rw [ip_eq, ← me.integral_comp']; simp only [eP, ga_apply ha, q]
    --> ⊢ … = (∫ (x : ℝ × ℝ × ℝ), rexp (-a * x.1 ^ 2) * (rexp (-a * x.2.1 ^ 2) * rexp (-a * x.2.2 ^ 2)) * f (P x) ∂volume) / p32 (π / a)
    erw [integral_prod _ (b.int _), integral_prod _ ((g.mul_prod (g.mul_prod g)).mul_bdd b.1.aestronglyMeasurable (ae_of_all _ b.2.choose_spec)), hμ, ← integral_div, ← integral_const_mul]
    --> ⊢ ∫ (a_1 : ℝ), (√(π / a))⁻¹ * (rexp (-a * a_1 ^ 2) * ∫ (y : ℝ × ℝ), f (P (a_1, y)) ∂μ.prod μ) = ∫ (a_1 : ℝ), (∫ (y : ℝ × ℝ), rexp (-a * (a_1, y).1 ^ 2) * (rexp (-a * (a_1, y).2.1 ^ 2) * rexp (-a * (a_1, y).2.2 ^ 2)) * f (P (a_1, y)) ∂volume.prod volume) / p32 (π / a)
    congr 1; ext x
    --> x : ℝ
    --> ⊢ (√(π / a))⁻¹ * (rexp (-a * x ^ 2) * ∫ (y : ℝ × ℝ), f (P (x, y)) ∂μ.prod μ) = (∫ (y : ℝ × ℝ), rexp (-a * (x, y).1 ^ 2) * (rexp (-a * (x, y).2.1 ^ 2) * rexp (-a * (x, y).2.2 ^ 2)) * f (P (x, y)) ∂volume.prod volume) / p32 (π / a)
    have c := b.comp fun y => (x,y)
    --> c : BM fun y => f (P (x, y))
    simp only [mul_assoc (exp (-a * x^2)), integral_const_mul]
    --> ⊢ … = (rexp (-a * x ^ 2) * ∫ (a_1 : ℝ × ℝ), rexp (-a * a_1.1 ^ 2) * rexp (-a * a_1.2 ^ 2) * f (P (x, a_1)) ∂volume.prod volume) / p32 (π / a)
    erw [integral_prod _ (c.int _), integral_prod _ ((g.mul_prod g).mul_bdd c.1.aestronglyMeasurable (ae_of_all _ c.2.choose_spec))]
    --> ⊢ (√(π / a))⁻¹ * (rexp (-a * x ^ 2) * ∫ (x_1 : ℝ), ∫ (y : ℝ), f (P (x, x_1, y)) ∂μ ∂μ) = (rexp (-a * x ^ 2) * ∫ (x_1 : ℝ) (y : ℝ), rexp (-a * (x_1, y).1 ^ 2) * rexp (-a * (x_1, y).2 ^ 2) * f (P (x, x_1, y))) / p32 (π / a)
    simp only [hμ, mul_assoc, mul_left_comm (exp _) (√(π / a))⁻¹, integral_const_mul]
    --> ⊢ (√(π / a))⁻¹ * ((√(π / a))⁻¹ * ((√(π / a))⁻¹ * (rexp (-a * x ^ 2) * ∫ (a_1 : ℝ), rexp (-a * a_1 ^ 2) * ∫ (x_1 : ℝ), rexp (-a * x_1 ^ 2) * f (P (x, a_1, x_1))))) = (rexp (-a * x ^ 2) * ∫ (x_1 : ℝ), rexp (-a * x_1 ^ 2) * ∫ (a_1 : ℝ), rexp (-a * a_1 ^ 2) * f (P (x, x_1, a_1))) / p32 (π / a)
    rw [show p32 (π / a) = √(π / a) * √(π / a) * √(π / a) by rw [mul_self_sqrt (by positivity), p32]]; /-> ⊢ … = … / (√(π / a) * √(π / a) * √(π / a)) -/ ring
  have k1 := K (mulF v v)
  --> k1 : ∫ (z : ℝ × ℝ × ℝ), ((mulF v) v) (P z) ∂μ.prod (μ.prod μ) = (ip (ga a A)) ((mulF v) v) / p32 (π / a)
  have k2 := K ((2*a)⁻¹ • ∑ k ∈ range 3, mulF (Dk k v) (Dk k v))
  --> k2 : ∫ (z : ℝ × ℝ × ℝ), ((2 * a)⁻¹ • ∑ k ∈ range 3, (mulF ((Dk k) v)) ((Dk k) v)) (P z) ∂μ.prod (μ.prod μ) = (ip (ga a A)) ((2 * a)⁻¹ • ∑ k ∈ range 3, (mulF ((Dk k) v)) ((Dk k) v)) / p32 (π / a)
  have r : ∀ f, ip (ga a A) (mulF f f) = ip (mulF (ga a A) f) f := fun f => by rw [← ip_mul, mulF_comm]
  simp only [map_smul, map_sum, r] at k1 k2
  --> k1 : ∫ (z : ℝ × ℝ × ℝ), ((mulF v) v) (P z) ∂μ.prod (μ.prod μ) = (ip ((mulF (ga a A)) v)) v / p32 (π / a)
  --> k2 : … = ((2 * a)⁻¹ • ∑ x ∈ range 3, (ip ((mulF (ga a A)) ((Dk x) v))) ((Dk x) v)) / p32 (π / a)
  have p := p32_pos (show 0 < π / a by positivity)
  --> p : 0 < p32 (π / a)
  have T2 : ip (mulF (ga a A) v) v / p32 (π / a) - (ip (ga a A) v / p32 (π / a))^2 ≤ ((2*a)⁻¹ • ∑ k ∈ range 3, ip (mulF (ga a A) (Dk k v)) (Dk k v)) / p32 (π / a) := by
    rw [← k1, ← k2, ← K v]; refine le_trans (by simp [sq]) (T.trans_eq ?_); congr 1; ext z; simp [sum3]; /-> z : ℝ × ℝ × ℝ  ⊢ ((Dk 0) v) (P z) ^ 2 / (2 * a) + (((Dk 1) v) (P z) ^ 2 / (2 * a) + ((Dk 2) v) (P z) ^ 2 / (2 * a)) = a⁻¹ * 2⁻¹ * (((Dk 0) v) (P z) * ((Dk 0) v) (P z)) + a⁻¹ * 2⁻¹ * (((Dk 1) v) (P z) * ((Dk 1) v) (P z)) + a⁻¹ * 2⁻¹ * (((Dk 2) v) (P z) * ((Dk 2) v) (P z)) -/ ring
  rw [le_div_iff₀ p, smul_eq_mul] at T2; rw [← sum_div, ← sub_le_iff_le_add']
  --> T2 : (… - ((ip (ga a A)) v / p32 (π / a)) ^ 2) * p32 (π / a) ≤ (2 * a)⁻¹ * …
  --> ⊢ (ip ((mulF (ga a A)) v)) v - (ip (ga a A)) v ^ 2 / p32 (π / a) ≤ (∑ i ∈ range 3, (ip ((mulF (ga a A)) ((Dk i) v))) ((Dk i) v)) / (2 * a)
  refine le_trans (le_of_eq ?_) (T2.trans_eq ?_) <;> field_simp

def Adm2 (W : Space → Space → ℝ) : Prop := ∀ f g, BI f → BI g → Integrable fun z : Space × Space => W z.1 z.2 * (f z.1 * g z.2)
lemma adm2_bdd {W : Space → Space → ℝ} (h : Continuous fun z : Space × Space => W z.1 z.2) (C) (hC : ∀ x y, ‖W x y‖ ≤ C) : Adm2 W :=
  fun f g hf hg => (hf.1.mul_prod hg.1).bdd_mul h.aestronglyMeasurable (ae_of_all _ fun z => hC _ _)
lemma adm2_const (c : ℝ) : Adm2 fun _ _ => c := adm2_bdd continuous_const _ fun _ _ => le_rfl
lemma adm2_gf {a} (h : 0 ≤ a) : Adm2 (gf a) := adm2_bdd (by unfold gf; fun_prop) 1 (gf_le h)
lemma adm2_prod {V U} (h : Adm V) (k : Adm U) : Adm2 fun x y => V x * U y := fun f g hf hg =>
  ((h f hf).mul_prod (k g hg)).congr (ae_of_all _ fun z => by ring)
lemma adm2_cou : Adm2 cou := by
  rintro f g ⟨hf, B, hB⟩ ⟨hg, -⟩
  --> f g : Space → ℝ;  hf : Integrable f volume;  B : ℝ;  hB : ∀ (x : Space), ‖f x‖ ≤ B
  --> hg : Integrable g volume  ⊢ Integrable (fun z => cou z.1 z.2 * (f z.1 * g z.2)) volume
  obtain ⟨K, hK, h⟩ := coul_dom
  --> K : Space → ℝ;  hK : Integrable K volume;  h : ∀ (x : Space), 1 / ‖x‖ ≤ 1 + K x
  have := (hg.norm.convolution_integrand (ContinuousLinearMap.mul ℝ ℝ) hK).mul_bdd (c := B) hf.norm.1.comp_fst (ae_of_all _ fun z => by simpa using hB _)
  --> this : Integrable (fun x => ((ContinuousLinearMap.mul ℝ ℝ) ‖g x.2‖) (K (x.1 - x.2)) * ‖f x.1‖) (volume.prod volume)
  refine ((hf.mul_prod hg).norm.add this).mono' ((Measurable.aestronglyMeasurable (by unfold cou; fun_prop)).mul (hf.mul_prod hg).1) (ae_of_all _ fun z => ?_)
  --> z : Space × Space
  --> ⊢ ‖cou z.1 z.2 * (f z.1 * g z.2)‖ ≤ ((fun a => ‖f a.1 * g a.2‖) + fun x => ((ContinuousLinearMap.mul ℝ ℝ) ‖g x.2‖) (K (x.1 - x.2)) * ‖f x.1‖) z
  have := mul_le_mul_of_nonneg_right (h (z.1 - z.2)) (abs_nonneg (f z.1 * g z.2))
  --> this : 1 / ‖z.1 - z.2‖ * |f z.1 * g z.2| ≤ (1 + K (z.1 - z.2)) * |f z.1 * g z.2|
  rw [cou_comm]; simp [cou] at this ⊢; /-> this : ‖z.1 - z.2‖⁻¹ * (|f z.1| * |g z.2|) ≤ (1 + K (z.1 - z.2)) * (|f z.1| * |g z.2|)  ⊢ ‖z.1 - z.2‖⁻¹ * (|f z.1| * |g z.2|) ≤ |f z.1| * |g z.2| + |g z.2| * K (z.1 - z.2) * |f z.1| -/ linarith
lemma Adm2.add {V W} (h : Adm2 V) (k : Adm2 W) : Adm2 fun x y => V x y + W x y := fun f g hf hg => by
  --> ⊢ Integrable (fun z => (fun x y => V x y + W x y) z.1 z.2 * (f z.1 * g z.2)) volume
  simp only [add_mul]; /-> ⊢ Integrable (fun z => V z.1 z.2 * (f z.1 * g z.2) + W z.1 z.2 * (f z.1 * g z.2)) volume -/ exact (h f g hf hg).add (k f g hf hg)
lemma Adm2.mul {V} (h : Adm2 V) (c : ℝ) : Adm2 fun x y => c * V x y := fun f g hf hg => by
  --> ⊢ Integrable (fun z => (fun x y => c * V x y) z.1 z.2 * (f z.1 * g z.2)) volume
  simp only [mul_assoc]; /-> ⊢ Integrable (fun z => c * (V z.1 z.2 * (f z.1 * g z.2))) volume -/ exact (h f g hf hg).const_mul c
lemma Adm2.sum {ι} (s : Finset ι) {V : ι → Space → Space → ℝ} (h : ∀ i ∈ s, Adm2 (V i)) : Adm2 fun x y => ∑ i ∈ s, V i x y := fun f g hf hg => by
  --> ⊢ Integrable (fun z => (fun x y => ∑ i ∈ s, V i x y) z.1 z.2 * (f z.1 * g z.2)) volume
  simp only [sum_mul]; /-> ⊢ Integrable (fun z => ∑ i ∈ s, V i z.1 z.2 * (f z.1 * g z.2)) volume -/ exact integrable_finsetSum _ fun i hi => h i hi f g hf hg
open Classical in
def w2 (W : Space → Space → ℝ) : Bil := if h : Adm2 W then
  LinearMap.mk₂ ℝ (fun f g => ∫ z : Space × Space, W z.1 z.2 * (f z.1 * g z.2))
    (fun f g k => by rw [← integral_add (h _ _ (bi _) (bi _)) (h _ _ (bi _) (bi _))]; /-> ⊢ ∫ (z : Space × Space), W z.1 z.2 * ((f + g) z.1 * k z.2) = ∫ (a : Space × Space), W a.1 a.2 * (f a.1 * k a.2) + W a.1 a.2 * (g a.1 * k a.2) ∂volume -/ simp [mul_add, add_mul])
    (fun c f g => by rw [← integral_smul]; congr 1; ext z; simp; /-> z : Space × Space  ⊢ W z.1 z.2 * (c * f z.1 * g z.2) = c * (W z.1 z.2 * (f z.1 * g z.2)) -/ ring)
    (fun f g k => by rw [← integral_add (h _ _ (bi _) (bi _)) (h _ _ (bi _) (bi _))]; /-> ⊢ ∫ (z : Space × Space), W z.1 z.2 * (f z.1 * (g + k) z.2) = ∫ (a : Space × Space), W a.1 a.2 * (f a.1 * g a.2) + W a.1 a.2 * (f a.1 * k a.2) ∂volume -/ simp [mul_add, add_mul])
    (fun c f g => by rw [← integral_smul]; congr 1; ext z; simp; ring) else 0
lemma w2_eq {W} (h : Adm2 W) (f g : Fn) : w2 W f g = ∫ z : Space × Space, W z.1 z.2 * (f z.1 * g z.2) := by simp [w2, h]
lemma w2_add {V W} (h : Adm2 V) (g : Adm2 W) (u v) : w2 (fun x y => V x y + W x y) u v = w2 V u v + w2 W u v := by
  simp only [w2_eq (h.add g), w2_eq h, w2_eq g, add_mul]; /-> ⊢ ∫ (z : Space × Space), V z.1 z.2 * (u z.1 * v z.2) + W z.1 z.2 * (u z.1 * v z.2) = (∫ (z : Space × Space), V z.1 z.2 * (u z.1 * v z.2)) + ∫ (z : Space × Space), W z.1 z.2 * (u z.1 * v z.2) -/ exact integral_add (h _ _ (bi u) (bi v)) (g _ _ (bi u) (bi v))
lemma w2_mul {V} (h : Adm2 V) (c : ℝ) (u v) : w2 (fun x y => c * V x y) u v = c * w2 V u v := by
  simp only [w2_eq (h.mul c), w2_eq h, mul_assoc, integral_const_mul]
lemma w2_sum {ι} (s : Finset ι) {V : ι → Space → Space → ℝ} (h : ∀ i ∈ s, Adm2 (V i)) (u v) :
    w2 (fun x y => ∑ i ∈ s, V i x y) u v = ∑ i ∈ s, w2 (V i) u v := by
  simp only [w2_eq (Adm2.sum s h), sum_mul]
  --> ⊢ ∫ (z : Space × Space), ∑ i ∈ s, V i z.1 z.2 * (u z.1 * v z.2) = ∑ i ∈ s, ((w2 (V i)) u) v
  exact (integral_finsetSum _ fun i hi => h i hi _ _ (bi u) (bi v)).trans (sum_congr rfl fun i hi => (w2_eq (h i hi) _ _).symm)
lemma w2_comm {W} (h : Adm2 W) (c : ∀ x y, W x y = W y x) (f g : Fn) : w2 W f g = w2 W g f := by
  rw [w2_eq h, w2_eq h]; erw [← integral_prod_swap]; congr 1; ext z; simp only [Prod.swap]; rw [c]; /-> z : Space × Space  ⊢ W z.1 z.2 * (f z.2 * g z.1) = W z.1 z.2 * (g z.1 * f z.2) -/ ring
lemma w2_prod {V U} (h : Adm V) (k : Adm U) (f g : Fn) : w2 (fun x y => V x * U y) f g = wint V f * wint U g := by
  rw [w2_eq (adm2_prod h k), wint_eq h, wint_eq k, ← integral_prod_mul]; congr 1; ext z; /-> z : Space × Space  ⊢ V z.1 * U z.2 * (f z.1 * g z.2) = V z.1 * f z.1 * (U z.2 * g z.2) -/ ring
lemma w2_const (c : ℝ) (f g : Fn) : w2 (fun _ _ => c) f g = c * ((∫ x, f x) * ∫ x, g x) := by
  rw [w2_eq (adm2_const c), integral_const_mul, ← integral_prod_mul]; /-> ⊢ c * ∫ (a : Space × Space), f a.1 * g a.2 = c * ∫ (z : Space × Space), f z.1 * g z.2 ∂volume.prod volume -/ rfl
lemma w2_gf {a p q} (ha : 0 < a) (hp : 0 < p) (hq : 0 < q) (P Q) :
    w2 (gf a) (ga p P) (ga q Q) = p32 (π / p) * p32 (π / q) * (p32 (1 / a) * gk (1/p + 1/q + 1/a) (‖P - Q‖^2)) := by
  rw [w2_eq (adm2_gf ha.le)]; erw [integral_prod _ (adm2_gf ha.le _ _ (bi _) (bi _))]
  --> ⊢ ∫ (x : Space) (y : Space), gf a (x, y).1 (x, y).2 * ((ga p P) (x, y).1 * (ga q Q) (x, y).2) = …
  have hm : 0 < 1 / (1/q + 1/a) := by positivity
  have : ∀ x, ∫ y, gf a x y * (ga p P x * ga q Q y) = p32 (π / q) * p32 (1/a) / p32 (1/q + 1/a) * (gf p P x * gf (1 / (1/q + 1/a)) Q x) := fun x => by
    --> x : Space
    --> ⊢ ∫ (y : Space), gf a x y * ((ga p P) x * (ga q Q) y) = p32 (π / q) * p32 (1 / a) / p32 (1 / q + 1 / a) * (gf p P x * gf (1 / (1 / q + 1 / a)) Q x)
    simp only [ga_apply hp, ga_apply hq, mul_comm (gf a x _), mul_assoc, integral_const_mul, gf_ov hq ha]
    --> ⊢ gf p P x * (p32 (π / q) * (p32 (1 / a) * gk (1 / q + 1 / a) (‖Q - x‖ ^ 2))) = …
    simp only [gk, gf, norm_sub_rev Q]; /-> ⊢ rexp (-p * ‖x - P‖ ^ 2) * (p32 (π / q) * (p32 (1 / a) * (rexp (-‖x - Q‖ ^ 2 / (1 / q + 1 / a)) / p32 (1 / q + 1 / a)))) = … * (rexp (-p * ‖x - P‖ ^ 2) * rexp (-(1 / (1 / q + 1 / a)) * ‖x - Q‖ ^ 2)) -/ ring_nf
  simp only [this, integral_const_mul, gf_ov hp hm, one_div_one_div, add_assoc]
  --> ⊢ p32 (π / q) * p32 (1 / a) / p32 (1 / q + 1 / a) * (p32 (π / p) * p32 (1 / q + 1 / a) * gk (1 / p + (1 / q + 1 / a)) (‖P - Q‖ ^ 2)) = p32 (π / p) * p32 (π / q) * (p32 (1 / a) * gk (1 / p + (1 / q + 1 / a)) (‖P - Q‖ ^ 2))
  have := p32_pos (show 0 < 1/q + 1/a by positivity)
  --> this : 0 < p32 (1 / q + 1 / a)
  generalize p32 (1/q + 1/a) = t at *; /-> t : ℝ;  this✝ : ∀ (x : Space), ∫ (y : Space), gf a x y * ((ga p P) x * (ga q Q) y) = p32 (π / q) * p32 (1 / a) / t * (gf p P x * gf (1 / (1 / q + 1 / a)) Q x);  this : 0 < t  ⊢ p32 (π / q) * p32 (1 / a) / t * (p32 (π / p) * t * …) = … -/ field_simp
lemma cou_lap {X} [MeasurableSpace X] (μ : Measure X) [SFinite μ] (ρ r : X → ℝ) (hρ : Measurable ρ) (hr : Measurable r) (h0 : ∀ᵐ x ∂μ, 0 < r x)
    (hi : Integrable (fun x => 1 / r x * ρ x) μ) (K v d : ℝ) (hv : 0 < v)
    (h : ∀ a > 0, ∫ x, exp (-a * r x ^ 2) * ρ x ∂μ = K * (p32 (1 / a) * gk (v + 1/a) d)) :
    ∫ x, 1 / r x * ρ x ∂μ = K * (2 / √π / √v * Numerics.boys 0 (d / v)) := by
  have g : ∀ r > (0:ℝ), ∫ u in Set.Ioi (0:ℝ), exp (-r^2 * u^2) = √π / 2 * (1 / r) := fun r hr => by
    --> hr✝ : Measurable r✝;  h0 : ∀ᵐ (x : X) ∂μ, 0 < r✝ x;  hi : Integrable (fun x => 1 / r✝ x * ρ x) μ
    --> h : ∀ a > 0, ∫ (x : X), rexp (-a * r✝ x ^ 2) * ρ x ∂μ = K * (p32 (1 / a) * gk (v + 1 / a) d);  r : ℝ
    --> hr : r > 0  ⊢ ∫ (u : ℝ) in Set.Ioi 0, rexp (-r ^ 2 * u ^ 2) = √π / 2 * (1 / r)
    rw [integral_gaussian_Ioi, sqrt_div pi_pos.le, sqrt_sq hr.le]; /-> ⊢ √π / r / 2 = √π / 2 * (1 / r) -/ ring
  have I : Integrable (Function.uncurry fun x u => exp (-r x ^ 2 * u^2) * ρ x) (μ.prod (volume.restrict (Set.Ioi 0))) := by
    rw [integrable_prod_iff (Measurable.aestronglyMeasurable (by fun_prop))]
    --> ⊢ (∀ᵐ (x : X) ∂μ, Integrable (fun y => Function.uncurry (fun x u => rexp (-r x ^ 2 * u ^ 2) * ρ x) (x, y)) (volume.restrict (Set.Ioi 0))) ∧ Integrable (fun x => ∫ (y : ℝ) in Set.Ioi 0, ‖Function.uncurry (fun x u => rexp (-r x ^ 2 * u ^ 2) * ρ x) (x, y)‖) μ
    refine ⟨h0.mono fun x hx => ((integrable_exp_neg_mul_sq (pow_pos hx 2)).mul_const (ρ x)).restrict, (hi.norm.const_mul (√π / 2)).congr (h0.mono fun x hx => ?_)⟩
    --> x : X;  hx : 0 < r x  ⊢ (fun x => √π / 2 * ‖1 / r x * ρ x‖) x = … x
    simp only [Function.uncurry, norm_mul, norm_eq_abs, abs_exp, integral_mul_const, g _ hx, abs_of_pos (one_div_pos.2 hx)]; /-> ⊢ √π / 2 * (1 / r x * |ρ x|) = √π / 2 * (1 / r x) * |ρ x| -/ ring
  have S := integral_integral_swap I
  --> S : ∫ (x : X), ∫ (y : ℝ) in Set.Ioi 0, rexp (-r x ^ 2 * y ^ 2) * ρ x ∂μ = ∫ (y : ℝ) in Set.Ioi 0, ∫ (x : X), rexp (-r x ^ 2 * y ^ 2) * ρ x ∂μ
  rw [integral_congr_ae (g := fun x => √π / 2 * (1 / r x * ρ x)) (h0.mono fun x hx => by simp only [integral_mul_const, g _ hx]; ring), integral_const_mul] at S
  --> S : √π / 2 * ∫ (a : X), 1 / r a * ρ a ∂μ = ∫ (y : ℝ) in Set.Ioi 0, ∫ (x : X), rexp (-r x ^ 2 * y ^ 2) * ρ x ∂μ
  let F : ℝ → ℝ := fun s => ∫ t in (0:ℝ)..s, exp (-(d/v) * t^2)
  have dF : ∀ s, HasDerivAt F (exp (-(d/v) * s^2)) s := fun s => (Continuous.integral_hasStrictDerivAt (f := fun t => exp (-(d/v) * t^2)) (by fun_prop) 0 s).hasDerivAt
  obtain ⟨w, hw, rfl⟩ : ∃ w > 0, v = w^2 := ⟨√v, by positivity, (sq_sqrt hv.le).symm⟩
  --> ⊢ ∫ (x : X), 1 / r x * ρ x ∂μ = K * (2 / √π / √(w ^ 2) * Numerics.boys 0 (d / w ^ 2))
  have D := fun u : ℝ => ((dF _).comp u ((hasDerivAt_id u).mul_const w).arctan.sin).const_mul (K / w)
  --> D : ∀ (u : ℝ), HasDerivAt (fun y => K / w * (F ∘ fun x => sin (arctan (id x * w))) y) (K / w * (rexp (-(d / w ^ 2) * sin (arctan (id u * w)) ^ 2) * (cos (arctan (id u * w)) * (1 / (1 + (id u * w) ^ 2) * (1 * w))))) u
  have L := (((dF _).continuousAt.tendsto.comp ((continuous_sin.tendsto _).comp ((tendsto_arctan_atTop.mono_right nhdsWithin_le_nhds).comp (tendsto_id.atTop_mul_const hw))))).const_mul (K / w)
  --> L : Tendsto (fun x => K / w * (F ∘ sin ∘ arctan ∘ fun x => id x * w) x) atTop (𝓝 (K / w * F (sin (π / 2))))
  rw [integral_Ioi_of_hasDerivAt_of_tendsto (f' := fun u => ∫ x, exp (-r x ^ 2 * u^2) * ρ x ∂μ) (D 0).continuousAt.continuousWithinAt (fun u (hu : 0 < u) => (D u).congr_deriv ?_) I.integral_prod_right L] at S
  --> S : … = K / w * F (sin (π / 2)) - K / w * (F ∘ fun x => sin (arctan (id x * w))) 0
  · have e : Numerics.boys 0 (d / w^2) = F 1 := by simp [Numerics.boys, F]
    have z : F 0 = 0 := by simp [F]
    rw [e, sqrt_sq hw.le]; apply mul_left_cancel₀ (show √π / 2 ≠ 0 by positivity); rw [S]; simp [z]; /-> ⊢ K / w * F 1 = √π / 2 * (K * (2 / √π / w * F 1)) -/ field_simp
  --> u : ℝ;  hu : 0 < u
  --> ⊢ K / w * (rexp (-(d / w ^ 2) * sin (arctan (id u * w)) ^ 2) * (cos (arctan (id u * w)) * (1 / (1 + (id u * w) ^ 2) * (1 * w)))) = ∫ (x : X), rexp (-r x ^ 2 * u ^ 2) * ρ x ∂μ
  · simp only [show ∀ x, -r x ^ 2 * u^2 = -u^2 * r x ^ 2 from fun x => by ring, h _ (pow_pos hu 2), sin_arctan, cos_arctan, id]
    --> ⊢ K / w * (rexp (-(d / w ^ 2) * (u * w / √(1 + (u * w) ^ 2)) ^ 2) * (1 / √(1 + (u * w) ^ 2) * (1 / (1 + (u * w) ^ 2) * (1 * w)))) = K * (p32 (1 / u ^ 2) * gk (w ^ 2 + 1 / u ^ 2) d)
    obtain ⟨s, hs, e⟩ : ∃ s > 0, 1 + (u * w)^2 = s^2 := ⟨√(1 + (u*w)^2), by positivity, (sq_sqrt (by positivity)).symm⟩
    rw [e, show w^2 + 1 / u^2 = (s/u)^2 by field_simp; linarith, show 1 / u^2 = (1/u)^2 by ring, gk, p32, p32, sqrt_sq hs.le, sqrt_sq (by positivity), sqrt_sq (by positivity)]; /-> ⊢ K / w * (rexp (-(d / w ^ 2) * (u * w / s) ^ 2) * (1 / s * (1 / s ^ 2 * (1 * w)))) = K * ((1 / u) ^ 2 * (1 / u) * (rexp (-d / (s / u) ^ 2) / ((s / u) ^ 2 * (s / u)))) -/ field_simp
def cb (v d : ℝ) : ℝ := 2 / √π / √v * Numerics.boys 0 (d / v)
lemma cb_erf {v d} (hv : 0 < v) (hd : 0 < d) : cb v d = Numerics.erf √(d / v) / √d := by
  have := intervalIntegral.integral_comp_mul_left (a := 0) (b := 1) (fun t => exp (-t^2)) (show √(d/v) ≠ 0 by positivity)
  --> this : ∫ (x : ℝ) in 0..1, rexp (-(√(d / v) * x) ^ 2) = (√(d / v))⁻¹ • ∫ (x : ℝ) in √(d / v) * 0..√(d / v) * 1, rexp (-x ^ 2)
  simp only [mul_pow, sq_sqrt (div_pos hd hv).le] at this
  --> this : ∫ (x : ℝ) in 0..1, rexp (-(d / v * x ^ 2)) = …
  simp [cb, Numerics.boys, Numerics.erf, this, sqrt_div hd.le]; field_simp
lemma wint_cou {p} (hp : 0 < p) (P C) : wint (cou C) (ga p P) = p32 (π / p) * cb (1/p) (‖P - C‖^2) := by
  rw [wint_eq (adm_cou C)]
  --> ⊢ ∫ (x : Space), cou C x * (ga p P) x = p32 (π / p) * cb (1 / p) (‖P - C‖ ^ 2)
  refine cou_lap volume _ (fun x => ‖x - C‖) (ga p P).continuous.measurable (by fun_prop) ((Measure.ae_ne volume C).mono fun x hx => norm_pos_iff.2 (sub_ne_zero.2 hx)) (adm_cou C _ (bi _)) _ _ _ (by positivity) fun a ha => ?_
  --> a : ℝ;  ha : a > 0
  --> ⊢ ∫ (x : Space), rexp (-a * ‖x - C‖ ^ 2) * (ga p P) x = p32 (π / p) * (p32 (1 / a) * gk (1 / p + 1 / a) (‖P - C‖ ^ 2))
  rw [← mul_assoc, ← gf_ov hp ha]; congr 1; ext x; rw [ga_apply hp, mul_comm]; /-> x : Space  ⊢ gf p P x * rexp (-a * ‖x - C‖ ^ 2) = gf p P x * gf a C x -/ rfl
lemma ae_diag : ∀ᵐ z : Space × Space, 0 < ‖z.2 - z.1‖ := by
  erw [Measure.ae_prod_iff_ae_ae (measurableSet_lt measurable_const (by fun_prop))]
  --> ⊢ ∀ᵐ (x : Space) (y : Space), 0 < ‖(x, y).2 - (x, y).1‖
  exact ae_of_all _ fun C => (Measure.ae_ne volume C).mono fun x hx => norm_pos_iff.2 (sub_ne_zero.2 hx)
lemma w2_cou {p q} (hp : 0 < p) (hq : 0 < q) (P Q) :
    w2 cou (ga p P) (ga q Q) = p32 (π / p) * p32 (π / q) * cb (1/p + 1/q) (‖P - Q‖^2) := by
  rw [w2_eq adm2_cou]
  --> ⊢ ∫ (z : Space × Space), cou z.1 z.2 * ((ga p P) z.1 * (ga q Q) z.2) = …
  refine cou_lap volume _ (fun z : Space × Space => ‖z.2 - z.1‖) (by fun_prop) (by fun_prop) ae_diag (adm2_cou _ _ (bi _) (bi _)) _ _ _ (by positivity) fun a ha => ?_
  --> a : ℝ;  ha : a > 0
  --> ⊢ ∫ (x : Space × Space), rexp (-a * ‖x.2 - x.1‖ ^ 2) * ((ga p P) x.1 * (ga q Q) x.2) = p32 (π / p) * p32 (π / q) * (p32 (1 / a) * gk (1 / p + 1 / q + 1 / a) (‖P - Q‖ ^ 2))
  rw [← w2_gf ha hp hq, w2_eq (adm2_gf ha.le)]; /-> ⊢ … = ∫ (z : Space × Space), gf a z.1 z.2 * ((ga p P) z.1 * (ga q Q) z.2) -/ rfl

end QC
end

/-! ## Fermions: reduced density matrices and their positivity conditions -/
noncomputable section
namespace QC
open Finset
open scoped RealInnerProductSpace

def kd {α} [DecidableEq α] (a b : α) : ℝ := if a = b then 1 else 0
lemma kd_comm {α} [DecidableEq α] (a b : α) : kd a b = kd b a := by simp [kd, eq_comm]
lemma kd_prod {α β} [DecidableEq α] [DecidableEq β] (a b : α) (s t : β) : kd (a,s) (b,t) = kd a b * kd s t := by
  by_cases h : s = t <;> simp [kd, h]
@[simp] lemma kd_self {α} [DecidableEq α] (a : α) : kd a a = 1 := by simp [kd]
@[simp] lemma kd_tf : kd true false = 0 := by simp [kd]
@[simp] lemma kd_ft : kd false true = 0 := by simp [kd]
structure CAR (κ H : Type) [DecidableEq κ] [NormedAddCommGroup H] [InnerProductSpace ℝ H] where
  a : κ → H →ₗ[ℝ] H
  c : κ → H →ₗ[ℝ] H
  o : H
  adj : ∀ p x y, ⟪c p x, y⟫ = ⟪x, a p y⟫
  ac : ∀ p q x, a p (c q x) = kd p q • x - c q (a p x)
  aa : ∀ p q x, a p (a q x) = - a q (a p x)
  ao : ∀ p, a p o = 0
  oo : ⟪o, o⟫ = 1

lemma car_ex (κ : Type) [Fintype κ] [DecidableEq κ] : Nonempty (CAR κ (EuclideanSpace ℝ (κ → Bool))) := by
  let fl (p : κ) (n : κ → Bool) : κ → Bool := fun q => if q = p then !n q else n q
  have ff : ∀ p n, fl p (fl p n) = n := fun p n => by ext q; /-> p : κ;  n : κ → Bool;  q : κ  ⊢ fl p (fl p n) q = n q -/ by_cases h : q = p <;> simp [fl, h]
  have fc : ∀ p q n, fl p (fl q n) = fl q (fl p n) := fun p q n => by ext r; simp only [fl]; /-> p q : κ;  n : κ → Bool;  r : κ  ⊢ (if r = p then !if r = q then !n r else n r else if r = q then !n r else n r) = if r = q then !if r = p then !n r else n r else if r = p then !n r else n r -/ split_ifs <;> rfl
  have fa : ∀ p n q, fl p n q = if q = p then !n q else n q := fun _ _ _ => rfl
  let ε (q p : κ) : ℝ := if Fintype.equivFin κ q < Fintype.equivFin κ p then -1 else 1
  have e1 : ∀ p, ε p p = 1 := by simp [ε]
  have e2 : ∀ p q, p ≠ q → ε p q = - ε q p := fun p q h => by
    --> p q : κ;  h : p ≠ q  ⊢ ε p q = -ε q p
    rcases ((Fintype.equivFin κ).injective.ne h).lt_or_gt with k | k <;> simp [ε, k, k.not_gt]
  have e3 : ∀ p q, ε p q * ε p q = 1 := fun p q => by simp only [ε]; /-> p q : κ  ⊢ ((if (Fintype.equivFin κ) p < (Fintype.equivFin κ) q then -1 else 1) * if (Fintype.equivFin κ) p < (Fintype.equivFin κ) q then -1 else 1) = 1 -/ split_ifs <;> simp
  let s (p : κ) (n : κ → Bool) : ℝ := ∏ q, if n q then ε q p else 1
  have s1 : ∀ p n, s p n * s p n = 1 := fun p n => by
    --> p : κ;  n : κ → Bool  ⊢ s p n * s p n = 1
    simp only [s, ← prod_mul_distrib]; /-> ⊢ (∏ x, (if n x = true then ε x p else 1) * if n x = true then ε x p else 1) = 1 -/ exact prod_eq_one fun q _ => by split_ifs <;> simp [e3]
  have s2 : ∀ p q n, s p (fl q n) = ε q p * s p n := fun p q n => by
    --> p q : κ;  n : κ → Bool  ⊢ s p (fl q n) = ε q p * s p n
    rw [← Fintype.prod_ite_eq' q (fun r => ε r p), ← prod_mul_distrib]
    --> ⊢ s p (fl q n) = ∏ x, (if x = q then ε x p else 1) * if n x = true then ε x p else 1
    refine prod_congr rfl fun r _ => ?_
    --> r : κ;  x✝ : r ∈ univ
    --> ⊢ (if fl q n r = true then ε r p else 1) = (if r = q then ε r p else 1) * if n r = true then ε r p else 1
    rw [fa]; /-> ⊢ (if (if r = q then !n r else n r) = true then ε r p else 1) = … -/ by_cases h : r = q <;> cases n r <;> simp [h, e3]
  clear_value s ε fl
  let T (b : Bool) (p : κ) : EuclideanSpace ℝ (κ → Bool) →ₗ[ℝ] EuclideanSpace ℝ (κ → Bool) :=
    { toFun := fun x => WithLp.toLp 2 fun n => kd (n p) b * s p n * x (fl p n)
      map_add' := fun x y => by ext; /-> b : Bool;  p : κ;  x y : EuclideanSpace ℝ (κ → Bool);  i✝ : κ → Bool  ⊢ (WithLp.toLp 2 fun n => kd (n p) b * s p n * (x + y).ofLp (fl p n)).ofLp i✝ = ((WithLp.toLp 2 fun n => kd (n p) b * s p n * x.ofLp (fl p n)) + WithLp.toLp 2 fun n => kd (n p) b * s p n * y.ofLp (fl p n)).ofLp i✝ -/ simp [mul_add]
      map_smul' := fun x y => by ext; simp; ring }
  have Ta : ∀ b p x n, T b p x n = kd (n p) b * s p n * x (fl p n) := fun _ _ _ _ => rfl
  refine ⟨T false, T true, EuclideanSpace.single (fun _ => false) 1, fun p x y => ?_, fun p q x => ?_, fun p q x => ?_, fun p => ?_, by simp⟩
  --> p : κ;  x y : EuclideanSpace ℝ (κ → Bool)  ⊢ ⟪(T true p) x, y⟫ = ⟪x, (T false p) y⟫
  · simp only [PiLp.inner_apply]
    --> ⊢ ∑ i, ⟪((T true p) x).ofLp i, y.ofLp i⟫ = ∑ i, ⟪x.ofLp i, ((T false p) y).ofLp i⟫
    refine Fintype.sum_bijective (fl p) (Function.Involutive.bijective (ff p)) _ _ fun n => ?_
    --> n : κ → Bool  ⊢ ⟪((T true p) x).ofLp n, y.ofLp n⟫ = ⟪x.ofLp (fl p n), ((T false p) y).ofLp (fl p n)⟫
    simp only [Ta, ff, s2, e1, fa]; cases n p <;> simp; /-> ⊢ y.ofLp n * (s p n * x.ofLp (fl p n)) = s p n * y.ofLp n * x.ofLp (fl p n) -/ ring
  --> p q : κ;  x : EuclideanSpace ℝ (κ → Bool)
  --> ⊢ (T false p) ((T true q) x) = kd p q • x - (T true q) ((T false p) x)
  · ext n; by_cases h : p = q
    --> n : κ → Bool;  h : p = q
    --> ⊢ ((T false p) ((T true q) x)).ofLp n = (kd p q • x - (T true q) ((T false p) x)).ofLp n
    · subst h; simp [Ta, ff, s2, e1, fa]; /-> ⊢ kd (n p) false * s p n * (kd (!n p) true * s p n * x.ofLp n) = x.ofLp n - kd (n p) true * s p n * (kd (!n p) false * s p n * x.ofLp n) -/ cases n p <;> simp [← mul_assoc, s1]
    --> n : κ → Bool;  h : ¬p = q
    --> ⊢ ((T false p) ((T true q) x)).ofLp n = (kd p q • x - (T true q) ((T false p) x)).ofLp n
    · simp [Ta, s2, fa, h, Ne.symm h, show kd p q = 0 from if_neg h, e2 p q h, fc p q]; /-> ⊢ kd (n p) false * s p n * (kd (n q) true * (ε q p * s q n) * x.ofLp (fl q (fl p n))) = kd (n q) true * s q n * (kd (n p) false * (ε q p * s p n) * x.ofLp (fl q (fl p n))) -/ ring
  --> p q : κ;  x : EuclideanSpace ℝ (κ → Bool)
  --> ⊢ (T false p) ((T false q) x) = -(T false q) ((T false p) x)
  · ext n; by_cases h : p = q
    --> n : κ → Bool;  h : p = q
    --> ⊢ ((T false p) ((T false q) x)).ofLp n = (-(T false q) ((T false p) x)).ofLp n
    · subst h; simp [Ta, ff, s2, e1, fa]; /-> ⊢ kd (n p) false * s p n * (kd (!n p) false * s p n * x.ofLp n) = -(kd (n p) false * s p n * (kd (!n p) false * s p n * x.ofLp n)) -/ cases n p <;> simp
    --> n : κ → Bool;  h : ¬p = q
    --> ⊢ ((T false p) ((T false q) x)).ofLp n = (-(T false q) ((T false p) x)).ofLp n
    · simp [Ta, s2, fa, h, Ne.symm h, e2 p q h, fc p q]; /-> ⊢ kd (n p) false * s p n * (kd (n q) false * (ε q p * s q n) * x.ofLp (fl q (fl p n))) = kd (n q) false * s q n * (kd (n p) false * (ε q p * s p n) * x.ofLp (fl q (fl p n))) -/ ring
  --> p : κ  ⊢ (T false p) (EuclideanSpace.single (fun x => false) 1) = 0
  · ext n; rw [Ta]; cases h : n p <;> simp
    --> n : κ → Bool;  h : n p = false  ⊢ (fl p n = fun x => false) → s p n = 0
    intro k; /-> k : fl p n = fun x => false -/ simpa [fa, h] using congrFun k p

section
variable {κ ι H : Type} [DecidableEq κ] [DecidableEq ι] [Fintype ι] [NormedAddCommGroup H] [InnerProductSpace ℝ H]
lemma CAR.adj' (F : CAR κ H) (p x y) : ⟪x, F.c p y⟫ = ⟪F.a p x, y⟫ := by
  rw [real_inner_comm, F.adj, real_inner_comm]
lemma CAR.cc (F : CAR κ H) (p q x) : F.c p (F.c q x) = - F.c q (F.c p x) :=
  ext_inner_right ℝ fun y => by simp [F.adj, F.aa p q]
def CAR.sub (F : CAR (ι × Bool) H) (x : κ → ι → ℝ) (h : ∀ p q, ∑ a, x p a * x q a = kd p q) : CAR (κ × Bool) H where
  a p := ∑ a, x p.1 a • F.a (a, p.2)
  c p := ∑ a, x p.1 a • F.c (a, p.2)
  o := F.o
  adj p u v := by simp [inner_sum, sum_inner, inner_smul_left, inner_smul_right, F.adj]
  ac := fun (p,s) (q,t) u => by
    --> ⊢ (∑ a, x (p, s).1 a • F.a (a, (p, s).2)) ((∑ a, x (q, t).1 a • F.c (a, (q, t).2)) u) = kd (p, s) (q, t) • u - (∑ a, x (q, t).1 a • F.c (a, (q, t).2)) ((∑ a, x (p, s).1 a • F.a (a, (p, s).2)) u)
    simp only [LinearMap.sum_apply, LinearMap.smul_apply]
    --> ⊢ ∑ x_1, x p x_1 • (F.a (x_1, s)) (∑ x_2, x q x_2 • (F.c (x_2, t)) u) = kd (p, s) (q, t) • u - ∑ x_1, x q x_1 • (F.c (x_1, t)) (∑ x_2, x p x_2 • (F.a (x_2, s)) u)
    simp only [map_sum, map_smul, F.ac, smul_sub, sum_sub_distrib, smul_sum, smul_smul, kd_prod, ← h]
    --> ⊢ ∑ x_1, ∑ x_2, (x p x_1 * (x q x_2 * (kd x_1 x_2 * kd s t))) • u - ∑ x_1, ∑ x_2, (x p x_1 * x q x_2) • (F.c (x_2, t)) ((F.a (x_1, s)) u) = ((∑ a, x p a * x q a) * kd s t) • u - ∑ x_1, ∑ x_2, (x q x_1 * x p x_2) • (F.c (x_1, t)) ((F.a (x_2, s)) u)
    congr 1
    --> ⊢ ∑ x_1, ∑ x_2, (x p x_1 * (x q x_2 * (kd x_1 x_2 * kd s t))) • u = ((∑ a, x p a * x q a) * kd s t) • u
    · simp [kd, sum_smul]
    --> ⊢ ∑ x_1, ∑ x_2, (x p x_1 * x q x_2) • (F.c (x_2, t)) ((F.a (x_1, s)) u) = ∑ x_1, ∑ x_2, (x q x_1 * x p x_2) • (F.c (x_1, t)) ((F.a (x_2, s)) u)
    · rw [sum_comm]; /-> ⊢ ∑ y, ∑ x_1, (x p x_1 * x q y) • (F.c (y, t)) ((F.a (x_1, s)) u) = … -/ simp only [mul_comm]
  aa p q u := by
    --> ⊢ (∑ a, x p.1 a • F.a (a, p.2)) ((∑ a, x q.1 a • F.a (a, q.2)) u) = -(∑ a, x q.1 a • F.a (a, q.2)) ((∑ a, x p.1 a • F.a (a, p.2)) u)
    simp only [LinearMap.sum_apply, LinearMap.smul_apply]
    --> ⊢ ∑ x_1, x p.1 x_1 • (F.a (x_1, p.2)) (∑ x_2, x q.1 x_2 • (F.a (x_2, q.2)) u) = -∑ x_1, x q.1 x_1 • (F.a (x_1, q.2)) (∑ x_2, x p.1 x_2 • (F.a (x_2, p.2)) u)
    simp only [map_sum, map_smul, smul_sum, ← sum_neg_distrib]; rw [sum_comm]
    --> ⊢ ∑ y, ∑ x_1, x p.1 x_1 • x q.1 y • (F.a (x_1, p.2)) ((F.a (y, q.2)) u) = ∑ x_1, ∑ x_2, -(x q.1 x_1 • x p.1 x_2 • (F.a (x_1, q.2)) ((F.a (x_2, p.2)) u))
    refine sum_congr rfl fun a _ => sum_congr rfl fun b _ => ?_
    --> a : ι;  x✝¹ : a ∈ univ;  b : ι;  x✝ : b ∈ univ
    --> ⊢ x p.1 b • x q.1 a • (F.a (b, p.2)) ((F.a (a, q.2)) u) = -(x q.1 a • x p.1 b • (F.a (a, q.2)) ((F.a (b, p.2)) u))
    rw [F.aa]; /-> ⊢ x p.1 b • x q.1 a • -(F.a (a, q.2)) ((F.a (b, p.2)) u) = … -/ module
  ao p := by simp [F.ao]
  oo := F.oo
def CAR.cre (F : CAR κ H) : {n : ℕ} → (Fin n → κ) → H
  | 0, _ => F.o
  | _+1, I => F.c (I 0) (F.cre fun i => I i.succ)
lemma CAR.a_cre (F : CAR κ H) (p) {n} (J : Fin (n+1) → κ) :
    F.a p (F.cre J) = ∑ j : Fin (n+1), ((-1)^(j:ℕ) * kd p (J j)) • F.cre fun i => J (j.succAbove i) := by
  induction n with
  --> J : Fin (0 + 1) → κ
  | zero => simp [cre, F.ac, F.ao]
  | succ n ih =>
    --> ih : ∀ (J : Fin (n + 1) → κ), (F.a p) (F.cre J) = ∑ j, ((-1) ^ ↑j * kd p (J j)) • F.cre fun i => J (j.succAbove i)
    --> J : Fin (n + 1 + 1) → κ
    rw [cre, F.ac, ih, Fin.sum_univ_succ (n := n+1), sub_eq_add_neg, map_sum, ← sum_neg_distrib]
    --> ⊢ (kd p (J 0) • F.cre fun i => J i.succ) + ∑ x, -(F.c (J 0)) (((-1) ^ ↑x * kd p (J x.succ)) • F.cre fun i => J (x.succAbove i).succ) = (((-1) ^ ↑0 * kd p (J 0)) • F.cre fun i => J (Fin.succAbove 0 i)) + ∑ i, ((-1) ^ ↑i.succ * kd p (J i.succ)) • F.cre fun i_1 => J (i.succ.succAbove i_1)
    congr 1
    --> ⊢ (kd p (J 0) • F.cre fun i => J i.succ) = ((-1) ^ ↑0 * kd p (J 0)) • F.cre fun i => J (Fin.succAbove 0 i)
    · simp
    --> ⊢ ∑ x, -(F.c (J 0)) (((-1) ^ ↑x * kd p (J x.succ)) • F.cre fun i => J (x.succAbove i).succ) = ∑ i, ((-1) ^ ↑i.succ * kd p (J i.succ)) • F.cre fun i_1 => J (i.succ.succAbove i_1)
    · refine sum_congr rfl fun j _ => ?_; rw [cre]; /-> j : Fin (n + 1);  x✝ : j ∈ univ  ⊢ -(F.c (J 0)) (((-1) ^ ↑j * kd p (J j.succ)) • F.cre fun i => J (j.succAbove i).succ) = ((-1) ^ ↑j.succ * kd p (J j.succ)) • (F.c (J (j.succ.succAbove 0))) (F.cre fun i => J (j.succ.succAbove i.succ)) -/ simp [pow_succ]
lemma CAR.gram (F : CAR κ H) {n} (I J : Fin n → κ) : ⟪F.cre I, F.cre J⟫ = (Matrix.of fun i j => kd (I i) (J j)).det := by
  induction n with
  --> I J : Fin 0 → κ
  | zero => simp only [cre, F.oo]; /-> ⊢ 1 = (Matrix.of fun i j => kd (I i) (J j)).det -/ simp
  | succ n ih =>
    --> ih : ∀ (I J : Fin n → κ), ⟪F.cre I, F.cre J⟫ = (Matrix.of fun i j => kd (I i) (J j)).det
    --> I J : Fin (n + 1) → κ
    rw [cre, F.adj, F.a_cre, Matrix.det_succ_row_zero]; simp only [inner_sum, inner_smul_right, ih]; /-> ⊢ ∑ x, (-1) ^ ↑x * kd (I 0) (J x) * (Matrix.of fun i j => kd (I i.succ) (J (x.succAbove j))).det = ∑ j, (-1) ^ ↑j * Matrix.of (fun i j => kd (I i) (J j)) 0 j * (….submatrix Fin.succ j.succAbove).det -/ rfl
lemma CAR.perm (F : CAR κ H) {n} (I : Fin n → κ) (σ : Equiv.Perm (Fin n)) : F.cre (fun i => I (σ i)) = (σ.sign : ℝ) • F.cre I := by
  have h : ∀ J : Fin n → κ, ⟪F.cre (fun i => I (σ i)) - (σ.sign : ℝ) • F.cre I, F.cre J⟫ = 0 := fun J => by
    --> J : Fin n → κ  ⊢ ⟪(F.cre fun i => I (σ i)) - ↑↑(Equiv.Perm.sign σ) • F.cre I, F.cre J⟫ = 0
    rw [inner_sub_left, real_inner_smul_left, F.gram, F.gram, ← Matrix.det_permute, sub_eq_zero]; /-> ⊢ (Matrix.of fun i j => kd (I (σ i)) (J j)).det = ((Matrix.of fun i j => kd (I i) (J j)).submatrix (⇑σ) id).det -/ rfl
  rw [← sub_eq_zero, ← inner_self_eq_zero (𝕜 := ℝ), inner_sub_right, inner_smul_right, h, h]; /-> ⊢ 0 - ↑↑(Equiv.Perm.sign σ) * 0 = 0 -/ simp

variable (F : CAR (ι × Bool) H)
def CAR.g1 (ψ : H) (p q : ι) : ℝ := ∑ s, ⟪F.a (p,s) ψ, F.a (q,s) ψ⟫
def CAR.g2 (ψ : H) (p q r s : ι) : ℝ := ∑ σ, ∑ τ, ⟪F.a (q,τ) (F.a (p,σ) ψ), F.a (s,τ) (F.a (r,σ) ψ)⟫
def CAR.E (p q : ι) : H →ₗ[ℝ] H := ∑ s, F.c (p,s) ∘ₗ F.a (q,s)
def CAR.v {n} (s : Fin n → Bool) (I : Fin n → ι) : H := F.cre fun i => (I i, s i)
lemma CAR.E_v {n} (s : Fin n → Bool) (I : Fin n → ι) (p q) :
    F.E p q (F.v s I) = ∑ i, kd q (I i) • F.v s (Function.update I i p) := by
  induction n with
  --> s : Fin 0 → Bool;  I : Fin 0 → ι
  | zero => simp [E, v, cre, F.ao]
  | succ n ih =>
    --> ih : ∀ (s : Fin n → Bool) (I : Fin n → ι), (F.E p q) (F.v s I) = ∑ i, kd q (I i) • F.v s (Function.update I i p)
    --> s : Fin (n + 1) → Bool;  I : Fin (n + 1) → ι
    have h : ∀ r t x, F.E p q (F.c (r,t) x) = kd q r • F.c (p,t) x + F.c (r,t) (F.E p q x) := fun r t x => by
      --> r : ι;  t : Bool;  x : H
      --> ⊢ (F.E p q) ((F.c (r, t)) x) = kd q r • (F.c (p, t)) x + (F.c (r, t)) ((F.E p q) x)
      simp [E, F.ac, kd_prod, F.cc (r,t)]; /-> ⊢ (kd q r * kd true t) • (F.c (p, true)) x - (F.c (p, true)) ((F.c (r, t)) ((F.a (q, true)) x)) + ((kd q r * kd false t) • (F.c (p, false)) x - (F.c (p, false)) ((F.c (r, t)) ((F.a (q, false)) x))) = kd q r • (F.c (p, t)) x + (-(F.c (p, true)) ((F.c (r, t)) ((F.a (q, true)) x)) + -(F.c (p, false)) ((F.c (r, t)) ((F.a (q, false)) x))) -/ cases t <;> simp <;> abel
    simp only [v] at ih
    --> ih : ∀ (s : Fin n → Bool) (I : Fin n → ι), (F.E p q) (F.cre fun i => (I i, s i)) = ∑ i, kd q (I i) • F.cre fun i_1 => (Function.update I i p i_1, s i_1)
    simp only [v, cre, h, ih, Fin.sum_univ_succ]; simp [Function.update_apply, (Fin.succ_ne_zero _).symm]
def wt {n} (s : Fin n → Bool) (σ : Equiv.Perm (Fin n)) : ℝ := if ∀ i, s i = s (σ i) then (σ.sign : ℝ) else 0
lemma CAR.v_sum {n} (s : Fin n → Bool) (J : Fin n → ι) {X} [AddCommGroup X] [Module ℝ X] (f : (Fin n → ι) → X) :
    ∑ I, ⟪F.v s I, F.v s J⟫ • f I = ∑ σ, wt s σ • f fun i => J (σ i) := by
  simp only [real_inner_comm (F.v s J)]
  --> ⊢ ∑ x, ⟪F.v s J, F.v s x⟫ • f x = ∑ σ, wt s σ • f fun i => J (σ i)
  simp only [v, F.gram, Matrix.det_apply', sum_smul]; rw [sum_comm]
  --> ⊢ ∑ y, ∑ x, (↑↑(Equiv.Perm.sign y) * ∏ i, Matrix.of (fun i j => kd (J i, s i) (x j, s j)) (y i) i) • f x = ∑ σ, wt s σ • f fun i => J (σ i)
  refine sum_congr rfl fun σ _ => ?_
  --> σ : Equiv.Perm (Fin n);  x✝ : σ ∈ univ
  --> ⊢ ∑ x, (↑↑(Equiv.Perm.sign σ) * ∏ i, Matrix.of … (σ i) i) • f x = wt s σ • f fun i => J (σ i)
  rw [sum_eq_single fun i => J (σ i)]
  --> ⊢ ((↑↑(Equiv.Perm.sign σ) * ∏ i, Matrix.of (fun i j => kd (J i, s i) ((fun i => J (σ i)) j, s j)) (σ i) i) • f fun i => J (σ i)) = wt s σ • f fun i => J (σ i)
  · simp [kd, wt, Fintype.prod_boole, eq_comm]
  --> ⊢ ∀ b ∈ univ, (b ≠ fun i => J (σ i)) → (↑↑(Equiv.Perm.sign σ) * ∏ i, Matrix.of (fun i j => kd (J i, s i) (b j, s j)) (σ i) i) • f b = 0
  · intro I _ h
    --> I : Fin n → ι;  a✝ : I ∈ univ;  h : I ≠ fun i => J (σ i)
    --> ⊢ (↑↑(Equiv.Perm.sign σ) * ∏ i, Matrix.of (fun i j => kd (J i, s i) (I j, s j)) (σ i) i) • f I = 0
    obtain ⟨i, hi⟩ := Function.ne_iff.1 h
    --> i : Fin n;  hi : I i ≠ J (σ i)
    rw [prod_eq_zero (mem_univ i)] <;> simp [kd, hi.symm]
  --> ⊢ (fun i => J (σ i)) ∉ univ → ((↑↑(Equiv.Perm.sign σ) * ∏ i, Matrix.of (fun i j => kd (J i, s i) ((fun i => J (σ i)) j, s j)) (σ i) i) • f fun i => J (σ i)) = 0
  · simp
def CAR.sec {n} (s : Fin n → Bool) : Submodule ℝ H := Submodule.span ℝ (Set.range (F.v s))
def ord {n} (s : Fin n → Bool) : ℝ := ∑ σ, wt s σ ^ 2
lemma ord_pos {n} (s : Fin n → Bool) : 0 < ord s :=
  sum_pos' (fun _ _ => sq_nonneg _) ⟨1, mem_univ _, by simp [wt]⟩
lemma CAR.resol {n} {s : Fin n → Bool} {ψ} (h : ψ ∈ F.sec s) : ∑ I, ⟪F.v s I, ψ⟫ • F.v s I = ord s • ψ := by
  induction h using Submodule.span_induction with
  | mem x h =>
    --> x : H;  h : x ∈ Set.range (F.v s)  ⊢ ∑ I, ⟪F.v s I, x⟫ • F.v s I = ord s • x
    obtain ⟨J, rfl⟩ := h
    --> J : Fin n → ι  ⊢ ∑ I, ⟪F.v s I, F.v s J⟫ • F.v s I = ord s • F.v s J
    rw [F.v_sum, ord, sum_smul]; refine sum_congr rfl fun σ _ => ?_
    --> σ : Equiv.Perm (Fin n);  x✝ : σ ∈ univ  ⊢ (wt s σ • F.v s fun i => J (σ i)) = wt s σ ^ 2 • F.v s J
    unfold wt; split_ifs with h
    --> h : ∀ (i : Fin n), s i = s (σ i)
    --> ⊢ (↑↑(Equiv.Perm.sign σ) • F.v s fun i => J (σ i)) = ↑↑(Equiv.Perm.sign σ) ^ 2 • F.v s J
    · have := F.perm (fun i => (J i, s i)) σ
      --> this : (F.cre fun i => (J (σ i), s (σ i))) = ↑↑(Equiv.Perm.sign σ) • F.cre fun i => (J i, s i)
      simp only [← h] at this; /-> this : (F.cre fun i => (J (σ i), s i)) = ↑↑(Equiv.Perm.sign σ) • F.cre fun i => (J i, s i) -/ simp only [v, this, smul_smul, sq]
    --> h : ¬∀ (i : Fin n), s i = s (σ i)  ⊢ (0 • F.v s fun i => J (σ i)) = 0 ^ 2 • F.v s J
    · simp
  --> ⊢ ∑ I, ⟪F.v s I, 0⟫ • F.v s I = ord s • 0
  | zero => simp
  --> x y : H;  hx✝ : x ∈ Submodule.span ℝ (Set.range (F.v s))
  --> hy✝ : y ∈ Submodule.span ℝ (Set.range (F.v s));  a : ∑ I, ⟪F.v s I, x⟫ • F.v s I = ord s • x
  --> b : ∑ I, ⟪F.v s I, y⟫ • F.v s I = ord s • y  ⊢ ∑ I, ⟪F.v s I, x + y⟫ • F.v s I = ord s • (x + y)
  | add x y _ _ a b => simp [inner_add_right, add_smul, sum_add_distrib, a, b]
  --> c : ℝ;  x : H;  hx✝ : x ∈ Submodule.span ℝ (Set.range (F.v s))
  --> a : ∑ I, ⟪F.v s I, x⟫ • F.v s I = ord s • x  ⊢ ∑ I, ⟪F.v s I, c • x⟫ • F.v s I = ord s • c • x
  | smul c x _ a => simp only [inner_smul_right, mul_smul, ← smul_sum, a, smul_comm c (ord s)]
lemma CAR.num {n} {s : Fin n → Bool} {ψ} (h : ψ ∈ F.sec s) : ∑ p, F.E p p ψ = (n:ℝ) • ψ := by
  induction h using Submodule.span_induction with
  --> x : H;  h : x ∈ Set.range (F.v s)  ⊢ ∑ p, (F.E p p) x = ↑n • x
  | mem x h => obtain ⟨J, rfl⟩ := h; simp only [F.E_v]; rw [sum_comm]; /-> J : Fin n → ι  ⊢ ∑ y, ∑ x, kd x (J y) • F.v s (Function.update J y x) = ↑n • F.v s J -/ simp [kd, Nat.cast_smul_eq_nsmul]
  --> ⊢ ∑ p, (F.E p p) 0 = ↑n • 0
  | zero => simp
  --> x y : H;  hx✝ : x ∈ Submodule.span ℝ (Set.range (F.v s))
  --> hy✝ : y ∈ Submodule.span ℝ (Set.range (F.v s));  a : ∑ p, (F.E p p) x = ↑n • x
  --> b : ∑ p, (F.E p p) y = ↑n • y  ⊢ ∑ p, (F.E p p) (x + y) = ↑n • (x + y)
  | add x y _ _ a b => simp [sum_add_distrib, a, b]
  --> c : ℝ;  x : H;  hx✝ : x ∈ Submodule.span ℝ (Set.range (F.v s));  a : ∑ p, (F.E p p) x = ↑n • x
  --> ⊢ ∑ p, (F.E p p) (c • x) = ↑n • c • x
  | smul c x _ a => simp only [map_smul, ← smul_sum, a, smul_comm c (n:ℝ)]
lemma CAR.g1_comm (ψ p q) : F.g1 ψ p q = F.g1 ψ q p := by simp only [g1, real_inner_comm]
lemma CAR.g2_comm (ψ p q r s) : F.g2 ψ p q r s = F.g2 ψ r s p q := by simp only [g2, real_inner_comm]
lemma CAR.g2_swap (ψ p q r s) : F.g2 ψ p q r s = F.g2 ψ q p s r := by
  unfold g2; rw [sum_comm]; /-> ⊢ ∑ y, ∑ x, ⟪(F.a (q, y)) ((F.a (p, x)) ψ), (F.a (s, y)) ((F.a (r, x)) ψ)⟫ = ∑ σ, ∑ τ, ⟪(F.a (p, τ)) ((F.a (q, σ)) ψ), (F.a (r, τ)) ((F.a (s, σ)) ψ)⟫ -/ simp only [F.aa (q,_) (p,_), F.aa (s,_) (r,_), inner_neg_neg]
lemma CAR.E_in (ψ p q) : ⟪F.E p q ψ, ψ⟫ = F.g1 ψ q p := by simp [E, g1, inner_add_left, F.adj]
lemma CAR.ca_in (ψ : H) (p q r s) : ⟪F.c p (F.a q ψ), F.c r (F.a s ψ)⟫ = kd p r * ⟪F.a q ψ, F.a s ψ⟫ - ⟪F.a r (F.a q ψ), F.a p (F.a s ψ)⟫ := by
  rw [F.adj, F.ac, inner_sub_right, F.adj', inner_smul_right]
lemma CAR.EE (ψ p q r s) : ⟪F.E p q ψ, F.E r s ψ⟫ = kd p r * F.g1 ψ q s + F.g2 ψ q r p s := by
  simp [E, g1, g2, inner_add_left, inner_add_right, F.ca_in, kd_prod, F.aa (s,_) (p,_)]; ring
lemma CAR.E_adj (p q x y) : ⟪F.E p q x, y⟫ = ⟪x, F.E q p y⟫ := by
  simp [E, inner_add_left, inner_add_right, F.adj, F.adj']
lemma CAR.O0 {n} {s : Fin n → Bool} {ψ} (h : ψ ∈ F.sec s) : ∑ I, ⟪F.v s I, ψ⟫ * ⟪F.v s I, ψ⟫ = ord s * ⟪ψ, ψ⟫ := by
  simpa only [sum_inner, real_inner_smul_left] using congrArg (⟪·, ψ⟫) (F.resol h)
lemma CAR.O1 {n} {s : Fin n → Bool} {ψ} (h : ψ ∈ F.sec s) (w : ι → ι → ℝ) :
    ∑ I, ∑ i, ∑ b, ⟪F.v s I, ψ⟫ * (⟪F.v s (Function.update I i b), ψ⟫ * w (I i) b) = ord s * ∑ a, ∑ b, w a b * F.g1 ψ a b := by
  have := congrArg (fun x => ⟪(∑ a, ∑ b, w a b • F.E b a) x, ψ⟫) (F.resol h)
  --> this : ⟪(∑ a, ∑ b, w a b • F.E b a) (∑ I, ⟪F.v s I, ψ⟫ • F.v s I), ψ⟫ = ⟪(∑ a, ∑ b, w a b • F.E b a) (ord s • ψ), ψ⟫
  simp only [map_sum, map_smul] at this
  --> this : ⟪∑ x, ⟪F.v s x, ψ⟫ • (∑ a, ∑ b, w a b • F.E b a) (F.v s x), ψ⟫ = ⟪ord s • (∑ a, ∑ b, w a b • F.E b a) ψ, ψ⟫
  simp only [LinearMap.sum_apply, LinearMap.smul_apply, F.E_v, sum_inner, real_inner_smul_left, F.E_in] at this
  --> this : ∑ x, ⟪F.v s x, ψ⟫ * ∑ x_1, ∑ x_2, w x_1 x_2 * ∑ x_3, kd x_1 (x x_3) * ⟪F.v s (Function.update x x_3 x_2), ψ⟫ = ord s * ∑ x, ∑ x_1, w x x_1 * F.g1 ψ x x_1
  rw [← this]; refine sum_congr rfl fun I _ => ?_
  --> I : Fin n → ι;  x✝ : I ∈ univ
  --> ⊢ … = ⟪F.v s I, ψ⟫ * ∑ x, ∑ x_1, w x x_1 * ∑ x_2, kd x (I x_2) * ⟪F.v s (Function.update I x_2 x_1), ψ⟫
  simp only [← mul_sum]; congr 1; simp only [mul_sum]
  --> ⊢ ∑ i, ∑ i_1, ⟪F.v s (Function.update I i i_1), ψ⟫ * w (I i) i_1 = ∑ x, ∑ x_1, ∑ i, w x x_1 * (kd x (I i) * ⟪F.v s (Function.update I i x_1), ψ⟫)
  rw [sum_comm]; symm; rw [sum_comm]; refine sum_congr rfl fun b _ => ?_
  --> b : ι;  x✝ : b ∈ univ
  --> ⊢ ∑ x, ∑ i, w x b * (kd x (I i) * ⟪F.v s (Function.update I i b), ψ⟫) = ∑ x, ⟪F.v s (Function.update I x b), ψ⟫ * w (I x) b
  rw [sum_comm]; /-> ⊢ ∑ y, ∑ x, w x b * (kd x (I y) * ⟪F.v s (Function.update I y b), ψ⟫) = … -/ simp [kd, mul_comm]
lemma CAR.O2 {n} {s : Fin n → Bool} {ψ} (h : ψ ∈ F.sec s) (w : ι → ι → ι → ι → ℝ) :
    ∑ I, ∑ i, ∑ j ∈ univ.erase i, ∑ b, ∑ d, ⟪F.v s I, ψ⟫ * (⟪F.v s (Function.update (Function.update I i b) j d), ψ⟫ * w (I i) (I j) b d) =
      ord s * ∑ a, ∑ c, ∑ b, ∑ d, w a c b d * F.g2 ψ a c b d := by
  let T (a c b d) := F.E d c ∘ₗ F.E b a - kd c b • F.E d a
  have t1 : ∀ a c b d, ⟪T a c b d ψ, ψ⟫ = F.g2 ψ a c b d := fun a c b d => by
    --> a c b d : ι  ⊢ ⟪(T a c b d) ψ, ψ⟫ = F.g2 ψ a c b d
    simp only [T, LinearMap.sub_apply, LinearMap.smul_apply, LinearMap.comp_apply, inner_sub_left, real_inner_smul_left, F.E_in]
    --> ⊢ ⟪(F.E d c) ((F.E b a) ψ), ψ⟫ - kd c b * F.g1 ψ a d = F.g2 ψ a c b d
    rw [F.E_adj, F.EE, kd_comm]; /-> ⊢ kd c b * F.g1 ψ a d + F.g2 ψ a c b d - kd c b * F.g1 ψ a d = F.g2 ψ a c b d -/ ring
  have t2 : ∀ a c b d I, T a c b d (F.v s I) = ∑ i, ∑ j ∈ univ.erase i, (kd a (I i) * kd c (I j)) • F.v s (Function.update (Function.update I i b) j d) := fun a c b d I => by
    --> a c b d : ι;  I : Fin n → ι
    --> ⊢ (T a c b d) (F.v s I) = ∑ i, ∑ j ∈ univ.erase i, (kd a (I i) * kd c (I j)) • …
    simp only [T, LinearMap.sub_apply, LinearMap.smul_apply, LinearMap.comp_apply, F.E_v, map_sum, map_smul, smul_sum, ← sum_sub_distrib]
    --> ⊢ ∑ x, (∑ x_1, kd a (I x) • kd c (Function.update I x b x_1) • F.v s (Function.update (Function.update I x b) x_1 d) - kd c b • kd a (I x) • F.v s (Function.update I x d)) = …
    refine sum_congr rfl fun i _ => ?_
    --> i : Fin n;  x✝ : i ∈ univ
    --> ⊢ ∑ x, kd a (I i) • kd c (Function.update I i b x) • F.v s (Function.update (Function.update I i b) x d) - kd c b • kd a (I i) • F.v s (Function.update I i d) = …
    rw [← sum_erase_add _ _ (mem_univ i), sub_eq_iff_eq_add]; congr 1
    --> ⊢ ∑ x ∈ univ.erase i, … = …
    · exact sum_congr rfl fun j hj => by rw [Function.update_of_ne (ne_of_mem_erase hj), smul_smul]
    --> ⊢ kd a (I i) • kd c (Function.update I i b i) • F.v s (Function.update (Function.update I i b) i d) = …
    · simp [smul_smul, mul_comm]
  clear_value T
  have := congrArg (fun x => ⟪(∑ a, ∑ c, ∑ b, ∑ d, w a c b d • T a c b d) x, ψ⟫) (F.resol h)
  --> this : ⟪(∑ a, ∑ c, ∑ b, ∑ d, w a c b d • T a c b d) (∑ I, ⟪F.v s I, ψ⟫ • F.v s I), ψ⟫ = ⟪(∑ a, ∑ c, ∑ b, ∑ d, w a c b d • T a c b d) (ord s • ψ), ψ⟫
  simp only [map_sum, map_smul] at this
  --> this : ⟪∑ x, ⟪F.v s x, ψ⟫ • … (F.v s x), ψ⟫ = ⟪ord s • … ψ, ψ⟫
  simp only [LinearMap.sum_apply, LinearMap.smul_apply, t2, sum_inner, real_inner_smul_left, t1] at this
  --> this : ∑ x, ⟪F.v s x, ψ⟫ * ∑ x_1, ∑ x_2, ∑ x_3, ∑ x_4, w x_1 x_2 x_3 x_4 * ∑ x_5, ∑ x_6 ∈ univ.erase x_5, kd x_1 (x x_5) * kd x_2 (x x_6) * ⟪F.v s (Function.update (Function.update x x_5 x_3) x_6 x_4), ψ⟫ = ord s * ∑ x, ∑ x_1, ∑ x_2, ∑ x_3, w x x_1 x_2 x_3 * F.g2 ψ x x_1 x_2 x_3
  rw [← this]; refine sum_congr rfl fun I _ => ?_
  --> I : Fin n → ι;  x✝ : I ∈ univ
  --> ⊢ … = ⟪F.v s I, ψ⟫ * ∑ x, ∑ x_1, ∑ x_2, ∑ x_3, w x x_1 x_2 x_3 * ∑ x_4, ∑ x_5 ∈ univ.erase x_4, kd x (I x_4) * kd x_1 (I x_5) * ⟪F.v s (Function.update (Function.update I x_4 x_2) x_5 x_3), ψ⟫
  simp only [← mul_sum]; congr 1; simp only [mul_sum, sum_comm (γ := ι) (α := Fin n)]
  --> ⊢ ∑ i, ∑ i_1 ∈ univ.erase i, ∑ i_2, ∑ i_3, ⟪F.v s (Function.update (Function.update I i i_2) i_1 i_3), ψ⟫ * w (I i) (I i_1) i_2 i_3 = ∑ x, ∑ y ∈ univ.erase x, ∑ x_1, ∑ x_2, ∑ x_3, ∑ x_4, w x_1 x_2 x_3 x_4 * (kd x_1 (I x) * kd x_2 (I y) * ⟪F.v s (Function.update (Function.update I x x_3) y x_4), ψ⟫)
  refine sum_congr rfl fun i _ => sum_congr rfl fun j _ => ?_
  --> i : Fin n;  x✝¹ : i ∈ univ;  j : Fin n;  x✝ : j ∈ univ.erase i
  --> ⊢ ∑ i_1, ∑ i_2, ⟪F.v s (Function.update (Function.update I i i_1) j i_2), ψ⟫ * w (I i) (I j) i_1 i_2 = ∑ x, ∑ x_1, ∑ x_2, ∑ x_3, w x x_1 x_2 x_3 * (kd x (I i) * kd x_1 (I j) * ⟪F.v s (Function.update (Function.update I i x_2) j x_3), ψ⟫)
  simp [kd, mul_comm]
lemma CAR.contr {n} {s : Fin n → Bool} {ψ} (h : ψ ∈ F.sec s) (a c) : ∑ b, F.g2 ψ a b c b = (n - 1) * F.g1 ψ a c := by
  have := congrArg (⟪F.E c a ψ, ·⟫) (F.num h)
  --> this : ⟪(F.E c a) ψ, ∑ p, (F.E p p) ψ⟫ = ⟪(F.E c a) ψ, ↑n • ψ⟫
  simp [inner_sum, inner_smul_right, F.E_in, F.EE, sum_add_distrib, kd] at this; /-> this : F.g1 ψ a c + ∑ x, F.g2 ψ a x c x = ↑n * F.g1 ψ a c -/ linarith
lemma CAR.trace {n} {s : Fin n → Bool} {ψ} (h : ψ ∈ F.sec s) : ∑ a, F.g1 ψ a a = n * ⟪ψ, ψ⟫ := by
  simpa only [sum_inner, real_inner_smul_left, F.E_in] using congrArg (⟪·, ψ⟫) (F.num h)

def PS {α} [Fintype α] (Z : α → α → ℝ) : Prop := ∀ x : α → ℝ, 0 ≤ ∑ a, ∑ b, Z a b * (x a * x b)
def Du {α} [Fintype α] (G : α → α → ℝ) : Prop := ∀ Z, PS Z → 0 ≤ ∑ a, ∑ b, Z a b * G a b
lemma du_sum {α β} [Fintype α] [Fintype β] {G : β → α → α → ℝ} (h : ∀ s, Du (G s)) {K} (e : ∀ a b, K a b = ∑ s, G s a b) : Du K := fun Z hZ => by
  --> ⊢ 0 ≤ ∑ a, ∑ b, Z a b * K a b
  simp only [e, mul_sum, sum_comm (γ := α) (α := β)]; /-> ⊢ 0 ≤ ∑ y, ∑ x, ∑ x_1, Z x x_1 * G y x x_1 -/ exact sum_nonneg fun s _ => h s Z hZ
variable [FiniteDimensional ℝ H]
lemma du_in {α} [Fintype α] (v : α → H) : Du fun a b => ⟪v a, v b⟫ :=
  du_sum (G := fun s a b => ⟪v a, stdOrthonormalBasis ℝ H s⟫ * ⟪v b, stdOrthonormalBasis ℝ H s⟫) (fun s Z h => h _) fun a b => by
    --> ⊢ ⟪v a, v b⟫ = ∑ s, ⟪v a, (stdOrthonormalBasis ℝ H) s⟫ * ⟪v b, (stdOrthonormalBasis ℝ H) s⟫
    rw [← (stdOrthonormalBasis ℝ H).sum_inner_mul_inner]; /-> ⊢ ∑ i, ⟪v a, (stdOrthonormalBasis ℝ H) i⟫ * ⟪(stdOrthonormalBasis ℝ H) i, v b⟫ = … -/ simp only [real_inner_comm]
structure PQG (g : ι → ι → ℝ) (G : ι → ι → ι → ι → ℝ) : Prop where
  one : Du g
  hole : Du fun p q => 2 * kd p q - g p q
  sing : ∀ m : ι → ι → ℝ, Du fun x y : ι × ι => kd x.1 y.1 * g x.2 y.2 + G x.2 y.1 x.1 y.2 - m x.1 x.2 * g y.1 y.2 - m y.1 y.2 * g x.1 x.2 + m x.1 x.2 * m y.1 y.2
  trip : Du fun x y : ι × ι => kd x.1 y.1 * g x.2 y.2 - 1/3 * G x.2 y.1 x.1 y.2 - 2/3 * G x.2 y.1 y.2 x.1
  q : Du fun x y : ι × ι => G x.1 x.2 y.1 y.2 + 4 * (kd x.1 y.1 * kd x.2 y.2) - 2 * (kd x.1 y.2 * kd x.2 y.1) - 2 * (kd x.1 y.1 * g x.2 y.2) - 2 * (kd x.2 y.2 * g x.1 y.1) + kd x.1 y.2 * g x.2 y.1 + kd x.2 y.1 * g x.1 y.2
lemma CAR.c_in (p q) (x y : H) : ⟪F.c p x, F.c q y⟫ = kd p q * ⟪x, y⟫ - ⟪F.a q x, F.a p y⟫ := by
  rw [F.adj, F.ac, inner_sub_right, F.adj', inner_smul_right]
lemma CAR.pqg (ψ : H) (h : ⟪ψ, ψ⟫ = 1) : PQG (F.g1 ψ) (F.g2 ψ) where
  one := du_sum (fun s => du_in fun p => F.a (p,s) ψ) fun _ _ => rfl
  hole := du_sum (fun s => du_in fun p => F.c (p,s) ψ) fun p q => by
    --> ⊢ 2 * kd p q - F.g1 ψ p q = ∑ s, ⟪(F.c (p, s)) ψ, (F.c (q, s)) ψ⟫
    rw [F.g1_comm]; simp only [F.c_in, h, g1, Fintype.sum_bool, kd_prod, kd_self]; /-> ⊢ 2 * kd p q - (⟪(F.a (q, true)) ψ, (F.a (p, true)) ψ⟫ + ⟪(F.a (q, false)) ψ, (F.a (p, false)) ψ⟫) = kd p q * 1 * 1 - ⟪(F.a (q, true)) ψ, (F.a (p, true)) ψ⟫ + (kd p q * 1 * 1 - ⟪(F.a (q, false)) ψ, (F.a (p, false)) ψ⟫) -/ ring
  sing m := du_sum (fun _ : Unit => du_in fun x : ι × ι => F.E x.1 x.2 ψ - m x.1 x.2 • ψ) fun (p,q) (r,s) => by
    --> ⊢ kd (p, q).1 (r, s).1 * F.g1 ψ (p, q).2 (r, s).2 + F.g2 ψ (p, q).2 (r, s).1 (p, q).1 (r, s).2 - m (p, q).1 (p, q).2 * F.g1 ψ (r, s).1 (r, s).2 - m (r, s).1 (r, s).2 * F.g1 ψ (p, q).1 (p, q).2 + m (p, q).1 (p, q).2 * m (r, s).1 (r, s).2 = ∑ s_1, ⟪(F.E (p, q).1 (p, q).2) ψ - m (p, q).1 (p, q).2 • ψ, (F.E (r, s).1 (r, s).2) ψ - m (r, s).1 (r, s).2 • ψ⟫
    simp only [inner_sub_left, inner_sub_right, real_inner_smul_left, inner_smul_right, F.EE, h, real_inner_comm (F.E r s ψ) ψ, F.E_in, F.g1_comm ψ q p, F.g1_comm ψ s r, Fintype.sum_unique]; /-> ⊢ kd p r * F.g1 ψ q s + F.g2 ψ q r p s - m p q * F.g1 ψ r s - m r s * F.g1 ψ p q + m p q * m r s = kd p r * F.g1 ψ q s + F.g2 ψ q r p s - m p q * F.g1 ψ r s - m r s * (F.g1 ψ p q - m p q * 1) -/ ring
  trip := fun Z hZ => by
    --> ⊢ 0 ≤ ∑ a, ∑ b, Z a b * (fun x y => kd x.1 y.1 * F.g1 ψ x.2 y.2 - 1 / 3 * F.g2 ψ x.2 y.1 x.1 y.2 - 2 / 3 * F.g2 ψ x.2 y.1 y.2 x.1) a b
    have := du_sum (K := fun x y : ι × ι => 3/2 * (kd x.1 y.1 * F.g1 ψ x.2 y.2 - 1/3 * F.g2 ψ x.2 y.1 x.1 y.2 - 2/3 * F.g2 ψ x.2 y.1 y.2 x.1))
      (fun t : Bool × Bool => du_in fun x : ι × ι => F.c (x.1, t.1) (F.a (x.2, t.2) ψ) - (kd t.1 t.2 / 2) • F.E x.1 x.2 ψ) (fun (p,q) (r,s) => by
        --> x✝¹ x✝ : ι × ι;  p q r s : ι
        --> ⊢ 3 / 2 * (kd (p, q).1 (r, s).1 * F.g1 ψ (p, q).2 (r, s).2 - 1 / 3 * F.g2 ψ (p, q).2 (r, s).1 (p, q).1 (r, s).2 - 2 / 3 * F.g2 ψ (p, q).2 (r, s).1 (r, s).2 (p, q).1) = ∑ s_1, ⟪(F.c ((p, q).1, s_1.1)) ((F.a ((p, q).2, s_1.2)) ψ) - (kd s_1.1 s_1.2 / 2) • (F.E (p, q).1 (p, q).2) ψ, (F.c ((r, s).1, s_1.1)) ((F.a ((r, s).2, s_1.2)) ψ) - (kd s_1.1 s_1.2 / 2) • (F.E (r, s).1 (r, s).2) ψ⟫
        simp only [Fintype.sum_prod_type, Fintype.sum_bool]
        simp [E, g1, g2, inner_add_left, inner_add_right, inner_sub_left, inner_sub_right, inner_smul_left, inner_smul_right, F.ca_in, kd_prod, F.aa (s,_) (p,_)]; ring) Z hZ
    --> this : 0 ≤ ∑ a, ∑ b, Z a b * (fun x y => 3 / 2 * (kd x.1 y.1 * F.g1 ψ x.2 y.2 - 1 / 3 * F.g2 ψ x.2 y.1 x.1 y.2 - 2 / 3 * F.g2 ψ x.2 y.1 y.2 x.1)) a b
    simp only [mul_left_comm _ (3/2:ℝ), ← mul_sum] at this; /-> this : 0 ≤ 3 / 2 * ∑ i, ∑ i_1, Z i i_1 * (kd i.1 i_1.1 * F.g1 ψ i.2 i_1.2 - 1 / 3 * F.g2 ψ i.2 i_1.1 i.1 i_1.2 - 2 / 3 * F.g2 ψ i.2 i_1.1 i_1.2 i.1) -/ linarith
  q := du_sum (fun t : Bool × Bool => du_in fun x : ι × ι => F.c (x.1,t.1) (F.c (x.2,t.2) ψ)) fun (p,q) (r,s) => by
    simp only [F.g2_comm ψ p q, F.g1_comm ψ p, F.g1_comm ψ q]
    --> ⊢ F.g2 ψ r s p q + 4 * (kd p r * kd q s) - 2 * (kd p s * kd q r) - 2 * (kd p r * F.g1 ψ s q) - 2 * (kd q s * F.g1 ψ r p) + kd p s * F.g1 ψ r q + kd q r * F.g1 ψ s p = ∑ x, ⟪(F.c (p, x.1)) ((F.c (q, x.2)) ψ), (F.c (r, x.1)) ((F.c (s, x.2)) ψ)⟫
    simp only [F.c_in, F.ac, inner_sub_left, inner_sub_right, real_inner_smul_left, inner_smul_right]
    --> ⊢ … = ∑ x, (kd (p, x.1) (r, x.1) * (kd (q, x.2) (s, x.2) * ⟪ψ, ψ⟫ - ⟪(F.a (s, x.2)) ψ, (F.a (q, x.2)) ψ⟫) - (kd (p, x.1) (s, x.2) * (kd (r, x.1) (q, x.2) * ⟪ψ, ψ⟫ - ⟪(F.c (q, x.2)) ((F.a (r, x.1)) ψ), ψ⟫) - (kd (r, x.1) (q, x.2) * ⟪ψ, (F.c (s, x.2)) ((F.a (p, x.1)) ψ)⟫ - (kd (q, x.2) (s, x.2) * ⟪(F.a (r, x.1)) ψ, (F.a (p, x.1)) ψ⟫ - ⟪(F.a (s, x.2)) ((F.a (r, x.1)) ψ), (F.a (q, x.2)) ((F.a (p, x.1)) ψ)⟫))))
    simp only [F.adj, F.adj', h, g1, g2, Fintype.sum_prod_type, Fintype.sum_bool, kd_prod, kd_self, kd_tf, kd_ft, kd_comm r q]; ring
lemma CAR.a_le (f : ι → ℝ) (s) (x : H) : ‖∑ a, f a • F.a (a,s) x‖ ≤ √(∑ a, f a ^ 2) * ‖x‖ := by
  have := real_inner_self_nonneg (x := ∑ a, f a • F.c (a,s) x)
  --> this : 0 ≤ ⟪∑ a, f a • (F.c (a, s)) x, ∑ a, f a • (F.c (a, s)) x⟫
  refine abs_le_of_sq_le_sq' (a := ‖∑ a, f a • F.a (a,s) x‖) ?_ (by positivity) |>.2
  --> ⊢ ‖∑ a, f a • (F.a (a, s)) x‖ ^ 2 ≤ (√(∑ a, f a ^ 2) * ‖x‖) ^ 2
  rw [mul_pow, Real.sq_sqrt (by positivity), ← real_inner_self_eq_norm_sq, ← real_inner_self_eq_norm_sq]
  --> ⊢ ⟪∑ a, f a • (F.a (a, s)) x, ∑ a, f a • (F.a (a, s)) x⟫ ≤ (∑ a, f a ^ 2) * ⟪x, x⟫
  simp only [inner_sum, sum_inner, real_inner_smul_left, inner_smul_right, F.c_in, mul_sub, sum_sub_distrib, sub_nonneg] at this ⊢
  --> this : ∑ x_1, f x_1 * ∑ x_2, f x_2 * ⟪(F.a (x_1, s)) x, (F.a (x_2, s)) x⟫ ≤ ∑ x_1, f x_1 * ∑ x_2, f x_2 * (kd (x_2, s) (x_1, s) * ⟪x, x⟫)
  --> ⊢ ∑ x_1, f x_1 * ∑ x_2, f x_2 * ⟪(F.a (x_2, s)) x, (F.a (x_1, s)) x⟫ ≤ (∑ a, f a ^ 2) * ⟪x, x⟫
  refine le_trans (by simp only [real_inner_comm]; rfl) (this.trans_eq ?_)
  --> ⊢ ∑ x_1, f x_1 * ∑ x_2, f x_2 * (kd (x_2, s) (x_1, s) * ⟪x, x⟫) = (∑ a, f a ^ 2) * ⟪x, x⟫
  simp [kd, sum_mul, sq, mul_assoc]
lemma CAR.bos {ν} [Fintype ν] (w f : ν → ι → ℝ) (ψ : H) (u : ι → ι → ℝ) (hu : ∀ a b, u a b = ∑ n, (w n a * f n b + w n b * f n a)) :
    ∑ a, ∑ b, ∑ c, ∑ d, u a b * u c d * F.g2 ψ a b c d ≤ 4 * (∑ n, ∑ a, f n a ^ 2) * ∑ n, ∑ a, ∑ b, w n a * w n b * F.g1 ψ a b := by
  let X (s t : Bool) : H := ∑ n, ∑ b, f n b • F.a (b,t) (∑ a, w n a • F.a (a,s) ψ)
  let N (s : Bool) : ℝ := ∑ n, ‖∑ a, w n a • F.a (a,s) ψ‖^2
  have b : ∀ s t, ‖X s t‖^2 ≤ (∑ n, ∑ a, f n a ^ 2) * N s := fun s t => by
    --> s t : Bool  ⊢ ‖X s t‖ ^ 2 ≤ (∑ n, ∑ a, f n a ^ 2) * N s
    refine (pow_le_pow_left₀ (norm_nonneg _) (norm_sum_le_of_le _ fun n _ => F.a_le _ _ _) 2).trans ((sum_mul_sq_le_sq_mul_sq _ _ _).trans_eq ?_)
    --> ⊢ (∑ i, √(∑ a, f i a ^ 2) ^ 2) * ∑ i, ‖∑ a, w i a • (F.a (a, s)) ψ‖ ^ 2 = (∑ n, ∑ a, f n a ^ 2) * N s
    congr 1; /-> ⊢ ∑ i, √(∑ a, f i a ^ 2) ^ 2 = ∑ n, ∑ a, f n a ^ 2 -/ exact sum_congr rfl fun n _ => Real.sq_sqrt (by positivity)
  have e : ∀ s t, ∑ a, ∑ b, u a b • F.a (b,t) (F.a (a,s) ψ) = X s t - X t s := fun s t => by
    --> s t : Bool  ⊢ ∑ a, ∑ b, u a b • (F.a (b, t)) ((F.a (a, s)) ψ) = X s t - X t s
    simp only [X, hu, sum_smul, map_sum, map_smul, smul_sum, sum_comm (γ := ι) (α := ν), add_smul, sum_add_distrib, sub_eq_add_neg, ← sum_neg_distrib]
    --> ⊢ ∑ y, ∑ x, ∑ x_1, (w y x * f y x_1) • (F.a (x_1, t)) ((F.a (x, s)) ψ) + ∑ y, ∑ x, ∑ x_1, (w y x_1 * f y x) • (F.a (x_1, t)) ((F.a (x, s)) ψ) = ∑ x, ∑ x_1, ∑ x_2, f x x_1 • w x x_2 • (F.a (x_1, t)) ((F.a (x_2, s)) ψ) + ∑ x, ∑ x_1, ∑ x_2, -(f x x_1 • w x x_2 • (F.a (x_1, s)) ((F.a (x_2, t)) ψ))
    congr 1 <;> refine sum_congr rfl fun n _ => ?_
    --> n : ν;  x✝ : n ∈ univ
    --> ⊢ ∑ x, ∑ x_1, (w n x * f n x_1) • (F.a (x_1, t)) ((F.a (x, s)) ψ) = ∑ x, ∑ x_1, f n x • w n x_1 • (F.a (x, t)) ((F.a (x_1, s)) ψ)
    · rw [sum_comm]; /-> ⊢ ∑ y, ∑ x, (w n x * f n y) • (F.a (y, t)) ((F.a (x, s)) ψ) = … -/ simp only [smul_smul, mul_comm]
    --> n : ν;  x✝ : n ∈ univ
    --> ⊢ ∑ x, ∑ x_1, (w n x_1 * f n x) • (F.a (x_1, t)) ((F.a (x, s)) ψ) = ∑ x, ∑ x_1, -(f n x • w n x_1 • (F.a (x, s)) ((F.a (x_1, t)) ψ))
    · refine sum_congr rfl fun a _ => sum_congr rfl fun b _ => ?_; rw [F.aa]; /-> a : ι;  x✝¹ : a ∈ univ;  b : ι;  x✝ : b ∈ univ  ⊢ (w n b * f n a) • -(F.a (a, s)) ((F.a (b, t)) ψ) = -(f n a • w n b • (F.a (a, s)) ((F.a (b, t)) ψ)) -/ module
  have l : ∑ a, ∑ b, ∑ c, ∑ d, u a b * u c d * F.g2 ψ a b c d = ∑ s, ∑ t, ‖X s t - X t s‖^2 := by
    simp only [← e, ← real_inner_self_eq_norm_sq, sum_inner, real_inner_smul_left]
    --> ⊢ … = ∑ x, ∑ x_1, ∑ x_2, ∑ x_3, u x_2 x_3 * ⟪(F.a (x_3, x_1)) ((F.a (x_2, x)) ψ), ∑ a, ∑ b, u a b • (F.a (b, x_1)) ((F.a (a, x)) ψ)⟫
    simp only [g2, inner_sum, inner_smul_right, mul_sum, sum_comm (γ := ι) (α := Bool), mul_assoc]
  have r : ∑ n, ∑ a, ∑ b, w n a * w n b * F.g1 ψ a b = ∑ s, N s := by
    simp only [N, ← real_inner_self_eq_norm_sq, sum_inner, real_inner_smul_left]
    --> ⊢ … = ∑ s, ∑ x, ∑ x_1, w x x_1 * ⟪(F.a (x_1, s)) ψ, ∑ a, w x a • (F.a (a, s)) ψ⟫
    simp only [g1, inner_sum, inner_smul_right, mul_sum, sum_comm (γ := ι) (α := Bool), sum_comm (γ := ν) (α := Bool), mul_assoc]
  rw [l, r]; simp only [Fintype.sum_bool, sub_self, norm_zero, norm_sub_rev (X false true)]
  --> ⊢ 0 ^ 2 + ‖X true false - X false true‖ ^ 2 + (‖X true false - X false true‖ ^ 2 + 0 ^ 2) ≤ (4 * ∑ n, ∑ a, f n a ^ 2) * (N true + N false)
  nlinarith [b true false, b false true, parallelogram_law_with_norm ℝ (X true false) (X false true), sq_nonneg ‖X true false + X false true‖]
end
end QC
end

/-! ## The energy of a finite sum of determinants -/
noncomputable section
namespace QC
open MeasureTheory Finset Filter Topology
open scoped RealInnerProductSpace

abbrev Cf := Fin 10 → Space
def pf (f : Fin 10 → Fn) (x : Cf) : ℝ := ∏ i, f i (x i)
def pd (i : Fin 10) (k : ℕ) (F : Cf → ℝ) (x : Cf) : ℝ := fderiv ℝ F x (Pi.single i (ek k))
abbrev Sm (F : Cf → ℝ) : Prop := ContDiff ℝ (⊤ : ℕ∞) F
lemma Sm.d {F} (h : Sm F) (x) : DifferentiableAt ℝ F x := h.differentiable (by simp) x
lemma Sm.cpd {F} (h : Sm F) (i k) : Continuous (pd i k F) := (h.continuous_fderiv (by simp)).clm_apply continuous_const
lemma pf_sm (f) : Sm (pf f) := contDiff_prod fun i _ => ((f i).smooth ⊤).comp (contDiff_apply ℝ Space i)
lemma pd_pf (i k f) : pd i k (pf f) = pf (Function.update f i (Dk k (f i))) := by
  ext x
  --> x : Cf  ⊢ pd i k (pf f) x = pf (Function.update f i ((Dk k) (f i))) x
  have : HasFDerivAt (pf f) _ x := HasFDerivAt.finsetProd (u := univ) fun j _ => ((f j).hasFDerivAt (x j)).comp x (hasFDerivAt_apply j x)
  --> this : HasFDerivAt (pf f) (∑ i, (∏ j ∈ univ.erase i, (f j) (x j)) • fderiv ℝ (⇑(f i)) (x i) ∘SL ContinuousLinearMap.proj i) x
  rw [pd, this.fderiv, ContinuousLinearMap.sum_apply, Fintype.sum_eq_single i fun j h => by simp [h], pf, ← prod_erase_mul _ _ (mem_univ i)]
  --> ⊢ ((∏ j ∈ univ.erase i, (f j) (x j)) • fderiv ℝ (⇑(f i)) (x i) ∘SL ContinuousLinearMap.proj i) (Pi.single i (ek k)) = (∏ x_1 ∈ univ.erase i, (Function.update f i ((Dk k) (f i)) x_1) (x x_1)) * (Function.update f i ((Dk k) (f i)) i) (x i)
  simp only [ContinuousLinearMap.smul_apply, smul_eq_mul]; congr 1
  --> ⊢ ∏ j ∈ univ.erase i, (f j) (x j) = ∏ x_1 ∈ univ.erase i, (Function.update f i ((Dk k) (f i)) x_1) (x x_1)
  · exact prod_congr rfl fun j h => by simp [ne_of_mem_erase h]
  --> ⊢ (fderiv ℝ (⇑(f i)) (x i) ∘SL ContinuousLinearMap.proj i) (Pi.single i (ek k)) = …
  · simp [Dk_apply]
lemma sm_sum {α} [Fintype α] (c : α → ℝ) {F : α → Cf → ℝ} (h : ∀ a, Sm (F a)) : Sm fun x => ∑ a, c a * F a x :=
  ContDiff.sum fun a _ => contDiff_const.mul (h a)
lemma pd_sum {α} [Fintype α] (c : α → ℝ) {F : α → Cf → ℝ} (h : ∀ a, Sm (F a)) (i k x) :
    pd i k (fun x => ∑ a, c a * F a x) x = ∑ a, c a * pd i k (F a) x := by
  rw [pd, (HasFDerivAt.fun_sum fun a _ => ((h a).d x).hasFDerivAt.const_mul (c a)).fderiv]; /-> ⊢ (∑ i, c i • fderiv ℝ (F i) x) (Pi.single i (ek k)) = ∑ a, c a * pd i k (F a) x -/ simp [pd]
lemma split1 (i : Fin 10) (g : Space → ℝ) (f : Fin 10 → Space → ℝ) (hg : Integrable g) (hf : ∀ l, Integrable (f l)) :
    Integrable (fun x : Cf => g (x i) * ∏ l ∈ univ.erase i, f l (x l)) ∧
    ∫ x : Cf, g (x i) * ∏ l ∈ univ.erase i, f l (x l) = (∫ x, g x) * ∏ l ∈ univ.erase i, ∫ x, f l x := by
  have e : ∀ T : Fin 10 → (Space → ℝ) → ℝ, T i g * ∏ l ∈ univ.erase i, T l (f l) = ∏ l, T l (Function.update f i g l) := fun T => by
    --> T : Fin 10 → (Space → ℝ) → ℝ
    --> ⊢ T i g * ∏ l ∈ univ.erase i, T l (f l) = ∏ l, T l (Function.update f i g l)
    rw [← mul_prod_erase _ _ (mem_univ i)]; congr 1; simp; /-> ⊢ ∏ l ∈ univ.erase i, T l (f l) = ∏ x ∈ univ.erase i, T x (Function.update f i g x) -/ exact prod_congr rfl fun j h => by simp [ne_of_mem_erase h]
  simp only [fun x : Cf => e fun l f => f (x l), e fun _ f => ∫ x, f x]
  --> ⊢ Integrable (fun x => ∏ l, Function.update f i g l (x l)) volume ∧ ∫ (x : Cf), ∏ l, Function.update f i g l (x l) = ∏ l, ∫ (x : Space), Function.update f i g l x
  exact ⟨Integrable.fintype_prod fun l => by by_cases h : l = i <;> simp [h, hg, hf], integral_fintype_prod_volume_eq_prod _⟩
lemma split2 (i j : Fin 10) (h : j ≠ i) (g : Space × Space → ℝ) (f : Fin 10 → Space → ℝ) (hg : Integrable g) (hf : ∀ l, Integrable (f l)) :
    Integrable (fun x : Cf => g (x i, x j) * ∏ l ∈ (univ.erase i).erase j, f l (x l)) ∧
    ∫ x : Cf, g (x i, x j) * ∏ l ∈ (univ.erase i).erase j, f l (x l) = (∫ x, g x) * ∏ l ∈ (univ.erase i).erase j, ∫ x, f l x := by
  obtain ⟨j, rfl⟩ := Fin.exists_succAbove_eq h
  --> j : Fin 9;  h : i.succAbove j ≠ i
  --> ⊢ Integrable (fun x => g (x i, x (i.succAbove j)) * ∏ l ∈ (univ.erase i).erase (i.succAbove j), f l (x l)) volume ∧ ∫ (x : Cf), g (x i, x (i.succAbove j)) * ∏ l ∈ (univ.erase i).erase (i.succAbove j), f l (x l) = (∫ (x : Space × Space), g x) * ∏ l ∈ (univ.erase i).erase (i.succAbove j), ∫ (x : Space), f l x
  have r : ∀ T : Fin 10 → ℝ, ∏ l ∈ (univ.erase i).erase (i.succAbove j), T l = ∏ l, T (i.succAbove (j.succAbove l)) := fun T => by
    --> T : Fin 10 → ℝ
    --> ⊢ ∏ l ∈ (univ.erase i).erase (i.succAbove j), T l = ∏ l, T (i.succAbove (j.succAbove l))
    rw [← Fintype.prod_ite_mem, Fin.prod_univ_succAbove _ i, Fin.prod_univ_succAbove _ j]; /-> ⊢ (if i ∈ … then T i else 1) * ((if i.succAbove j ∈ (univ.erase i).erase (i.succAbove j) then T (i.succAbove j) else 1) * ∏ i_1, if i.succAbove (j.succAbove i_1) ∈ (univ.erase i).erase (i.succAbove j) then T (i.succAbove (j.succAbove i_1)) else 1) = … -/ simp
  let e : Cf ≃ᵐ (Space × Space) × (Fin 8 → Space) := ((MeasurableEquiv.piFinSuccAbove _ i).trans (.prodCongr (.refl _) (MeasurableEquiv.piFinSuccAbove _ j))).trans MeasurableEquiv.prodAssoc.symm
  have m : MeasurePreserving e := (volume_preserving_prodAssoc.symm _).comp (((MeasurePreserving.id volume).prod (volume_preserving_piFinSuccAbove (fun _ => Space) j)).comp (volume_preserving_piFinSuccAbove (fun _ => Space) i))
  simp only [r]
  --> ⊢ Integrable (fun x => g (x i, x (i.succAbove j)) * ∏ l, f (i.succAbove (j.succAbove l)) (x (i.succAbove (j.succAbove l)))) volume ∧ ∫ (x : Cf), g (x i, x (i.succAbove j)) * ∏ l, f (i.succAbove (j.succAbove l)) (x (i.succAbove (j.succAbove l))) = (∫ (x : Space × Space), g x) * ∏ l, ∫ (x : Space), f (i.succAbove (j.succAbove l)) x
  refine ⟨m.integrable_comp_of_integrable (hg.mul_prod (Integrable.fintype_prod fun l => hf (i.succAbove (j.succAbove l)))), ?_⟩
  --> ⊢ ∫ (x : Cf), g (x i, x (i.succAbove j)) * ∏ l, f (i.succAbove (j.succAbove l)) (x (i.succAbove (j.succAbove l))) = (∫ (x : Space × Space), g x) * ∏ l, ∫ (x : Space), f (i.succAbove (j.succAbove l)) x
  rw [← integral_fintype_prod_volume_eq_prod, ← integral_prod_mul]
  --> ⊢ … = ∫ (z : (Space × Space) × (Fin 8 → Space)), g z.1 * ∏ i_1, f (i.succAbove (j.succAbove i_1)) (z.2 i_1) ∂volume.prod volume
  exact m.integral_comp' fun z => g z.1 * ∏ l, f (i.succAbove (j.succAbove l)) (z.2 l)
def HI (F : Cf → ℝ) (v : ℝ) : Prop := Integrable F ∧ ∫ x, F x = v
lemma HI.add {F G u v} (h : HI F u) (k : HI G v) : HI (fun x => F x + G x) (u + v) := ⟨h.1.add k.1, by rw [integral_add h.1 k.1, h.2, k.2]⟩
lemma HI.mul {F u} (h : HI F u) (c : ℝ) : HI (fun x => c * F x) (c * u) := ⟨h.1.const_mul c, by rw [integral_const_mul, h.2]⟩
lemma HI.sum {α} (s : Finset α) {F : α → Cf → ℝ} {u : α → ℝ} (h : ∀ a ∈ s, HI (F a) (u a)) : HI (fun x => ∑ a ∈ s, F a x) (∑ a ∈ s, u a) :=
  ⟨integrable_finsetSum _ fun a k => (h a k).1, (integral_finsetSum _ fun a k => (h a k).1).trans (sum_congr rfl fun a k => (h a k).2)⟩
lemma HI.co {F G u v} (h : HI F u) (a : ∀ x, F x = G x) (b : u = v) : HI G v := funext a ▸ b ▸ h
lemma hi1 {V} (hV : Adm V) (i) (f : Fin 10 → Space → ℝ) (hf : ∀ l, BI (f l)) :
    HI (fun x => V (x i) * ∏ l, f l (x l)) ((∫ x, V x * f i x) * ∏ l ∈ univ.erase i, ∫ x, f l x) :=
  HI.co (split1 i _ f (hV _ (hf i)) fun l => (hf l).1) (fun x => by rw [← mul_prod_erase _ _ (mem_univ i), mul_assoc]) rfl
lemma hi2 {W} (hW : Adm2 W) (i j) (h : j ∈ univ.erase i) (f : Fin 10 → Space → ℝ) (hf : ∀ l, BI (f l)) :
    HI (fun x => W (x i) (x j) * ∏ l, f l (x l)) ((∫ z : Space × Space, W z.1 z.2 * (f i z.1 * f j z.2)) * ∏ l ∈ (univ.erase i).erase j, ∫ x, f l x) :=
  HI.co (split2 i j (ne_of_mem_erase h) _ f (hW _ _ (hf i) (hf j)) fun l => (hf l).1) (fun x => by rw [← mul_prod_erase _ _ (mem_univ i), ← mul_prod_erase _ _ h]; ring) rfl
lemma hi0 (f g) : HI (fun x => pf f x * pf g x) (∏ l, ip (f l) (g l)) := by
  simp only [pf, ← prod_mul_distrib, ip_eq]
  --> ⊢ HI (fun x => ∏ x_1, (f x_1) (x x_1) * (g x_1) (x x_1)) (∏ x, ∫ (x_1 : Space), (f x) x_1 * (g x) x_1)
  exact ⟨Integrable.fintype_prod fun l => intg (f l) (g l), integral_fintype_prod_volume_eq_prod fun l x => f l x * g l x⟩
def sp (i : Fin 10) : Bool := i.val < 5
section
variable {ι H : Type} [DecidableEq ι] [Fintype ι] [NormedAddCommGroup H] [InnerProductSpace ℝ H] (F : CAR (ι × Bool) H) (e : ι → Fn)
def wf (ψ : H) (x : Cf) : ℝ := ∑ I, ⟪F.v sp I, ψ⟫ * pf (fun i => e (I i)) x
lemma wf_sm (ψ) : Sm (wf F e ψ) := sm_sum _ fun _ => pf_sm _
lemma pd_wf (ψ i k x) : pd i k (wf F e ψ) x = ∑ I, ⟪F.v sp I, ψ⟫ * pf (Function.update (fun i => e (I i)) i (Dk k (e (I i)))) x := by
  unfold wf; /-> ⊢ pd i k (fun x => ∑ I, ⟪F.v sp I, ψ⟫ * pf (fun i => e (I i)) x) x = … -/ simp only [pd_sum _ fun _ => pf_sm _, pd_pf]
lemma hi_bil {α} [Fintype α] (c : α → ℝ) (V : Cf → ℝ) (f g : α → Cf → ℝ) {u : α → α → ℝ} (h : ∀ I J, HI (fun x => V x * (f I x * g J x)) (u I J)) :
    HI (fun x => V x * ((∑ I, c I * f I x) * ∑ J, c J * g J x)) (∑ I, c I * ∑ J, c J * u I J) :=
  (HI.sum univ fun I _ => (HI.sum univ fun J _ => (h I J).mul (c J)).mul (c I)).co (fun x => by
    --> ⊢ ∑ a, c a * ∑ a_1, c a_1 * (V x * (f a x * g a_1 x)) = V x * ((∑ I, c I * f I x) * ∑ J, c J * g J x)
    rw [sum_mul_sum]; simp only [mul_sum]; exact sum_congr rfl fun _ _ => sum_congr rfl fun _ _ => by ring) rfl
lemma col1 (I : Fin 10 → ι) (i) (T : (Fin 10 → ι) → ℝ) : ∑ J, T J * ∏ l ∈ univ.erase i, kd (I l) (J l) = ∑ b, T (Function.update I i b) := by
  simp only [kd, prod_boole]
  --> ⊢ (∑ x, T x * if ∀ i_1 ∈ univ.erase i, I i_1 = x i_1 then 1 else 0) = ∑ b, T (Function.update I i b)
  refine (Fintype.sum_of_injective _ (Function.update_injective I i) _ _ (fun J h => ?_) fun b => by simp +contextual).symm
  --> J : Fin 10 → ι;  h : J ∉ Set.range (Function.update I i)
  --> ⊢ (T J * if ∀ i_1 ∈ univ.erase i, I i_1 = J i_1 then 1 else 0) = 0
  rw [if_neg, mul_zero]; /-> ⊢ ¬∀ i_1 ∈ univ.erase i, I i_1 = J i_1 -/ exact fun k => h ⟨J i, by ext l; /-> k : ∀ i_1 ∈ univ.erase i, I i_1 = J i_1;  l : Fin 10  ⊢ Function.update I i (J i) l = J l -/ by_cases l = i <;> simp_all⟩
lemma col2 (I : Fin 10 → ι) (i j) (hj : j ≠ i) (T : (Fin 10 → ι) → ℝ) : ∑ J, T J * ∏ l ∈ (univ.erase i).erase j, kd (I l) (J l) = ∑ b, ∑ d, T (Function.update (Function.update I i b) j d) := by
  simp only [kd, prod_boole]; rw [← Fintype.sum_prod_type']
  --> ⊢ (∑ x, T x * if ∀ i_1 ∈ (univ.erase i).erase j, I i_1 = x i_1 then 1 else 0) = ∑ x, T (Function.update (Function.update I i x.1) j x.2)
  refine (Fintype.sum_of_injective (fun z : ι × ι => Function.update (Function.update I i z.1) j z.2) (fun a b h => Prod.ext (by simpa [hj.symm] using congrFun h i) (by simpa using congrFun h j)) _ _ (fun J h => ?_) fun b => by simp +contextual).symm
  --> J : Fin 10 → ι;  h : J ∉ Set.range fun z => Function.update (Function.update I i z.1) j z.2
  --> ⊢ (T J * if ∀ i_1 ∈ (univ.erase i).erase j, I i_1 = J i_1 then 1 else 0) = 0
  rw [if_neg, mul_zero]; /-> ⊢ ¬∀ i_1 ∈ (univ.erase i).erase j, I i_1 = J i_1 -/ exact fun k => h ⟨(J i, J j), by clear h; ext l; /-> k : ∀ i_1 ∈ (univ.erase i).erase j, I i_1 = J i_1;  l : Fin 10  ⊢ (fun z => Function.update (Function.update I i z.1) j z.2) (J i, J j) l = J l -/ by_cases l = i <;> by_cases l = j <;> simp_all⟩
def ON : Prop := ∀ a b, ip (e a) (e b) = kd a b
def X1 (ψ : H) (B : Fn → Fn → ℝ) : ℝ := ∑ a, ∑ b, B (e a) (e b) * F.g1 ψ a b
def X2 (ψ : H) (B : Fn → Fn → Fn → Fn → ℝ) : ℝ := ∑ a, ∑ b, ∑ c, ∑ d, B (e a) (e b) (e c) (e d) * F.g2 ψ a b c d
variable {e} (he : ON e) {ψ : H} (hψ : ψ ∈ F.sec sp)
include he hψ
lemma wf0 : HI (fun x => wf F e ψ x ^ 2) (ord sp * ⟪ψ, ψ⟫) := by
  refine (hi_bil (fun I => ⟪F.v sp I, ψ⟫) (fun _ => 1) _ _ fun I J => (hi0 (fun i => e (I i)) (fun i => e (J i))).mul 1).co (fun x => by simp [wf, sq]) ?_
  --> ⊢ ∑ I, ⟪F.v sp I, ψ⟫ * ∑ J, ⟪F.v sp J, ψ⟫ * (1 * ∏ l, (ip (e (I l))) (e (J l))) = ord sp * ⟪ψ, ψ⟫
  rw [← F.O0 hψ]; /-> ⊢ … = ∑ I, ⟪F.v sp I, ψ⟫ * ⟪F.v sp I, ψ⟫ -/ simp [he _ _, kd, Fintype.prod_boole, ← funext_iff]
lemma wf1 {V} (hV : Adm V) : HI (fun x => (∑ i, V (x i)) * wf F e ψ x ^ 2) (ord sp * X1 F e ψ (wip V · ·)) := by
  refine (HI.sum univ fun i _ => hi_bil (fun I => ⟪F.v sp I, ψ⟫) (fun x => V (x i)) (fun I => pf fun i => e (I i)) (fun I => pf fun i => e (I i)) fun I J =>
    (hi1 hV i (fun l x => e (I l) x * e (J l) x) fun l => bi (mulF _ _)).co (fun x => by simp [pf, prod_mul_distrib]) rfl).co (fun x => by rw [← sum_mul, sq]; rfl) ?_
  --> ⊢ ∑ a, ∑ I, ⟪F.v sp I, ψ⟫ * ∑ J, ⟪F.v sp J, ψ⟫ * ((∫ (x : Space), V x * ((e (I a)) x * (e (J a)) x)) * ∏ l ∈ univ.erase a, ∫ (x : Space), (e (I l)) x * (e (J l)) x) = ord sp * …
  simp only [← ip_eq, ← wip_eq hV, he _ _]
  --> ⊢ ∑ x, ∑ x_1, ⟪F.v sp x_1, ψ⟫ * ∑ x_2, ⟪F.v sp x_2, ψ⟫ * (((wip V) (e (x_1 x))) (e (x_2 x)) * ∏ x ∈ univ.erase x, kd (x_1 x) (x_2 x)) = …
  rw [X1, ← F.O1 hψ, sum_comm]; simp only [← mul_assoc, col1]; /-> ⊢ ∑ x, ∑ x_1, ⟪F.v sp x, ψ⟫ * ∑ b, ⟪F.v sp (Function.update x x_1 b), ψ⟫ * ((wip V) (e (x x_1))) (e (Function.update x x_1 b x_1)) = ∑ x, ∑ x_1, ∑ x_2, ⟪F.v sp x, ψ⟫ * ⟪F.v sp (Function.update x x_1 x_2), ψ⟫ * ((wip V) (e (x x_1))) (e x_2) -/ simp [mul_sum, mul_assoc]
lemma wf2 {W} (hW : Adm2 W) : HI (fun x => (∑ i, ∑ j ∈ univ.erase i, W (x i) (x j)) * wf F e ψ x ^ 2) (ord sp * X2 F e ψ fun a b c d => w2 W (mulF a c) (mulF b d)) := by
  refine (HI.sum univ fun i _ => HI.sum (univ.erase i) fun j hj => hi_bil (fun I => ⟪F.v sp I, ψ⟫) (fun x => W (x i) (x j)) (fun I => pf fun i => e (I i)) (fun I => pf fun i => e (I i)) fun I J =>
    (hi2 hW i j hj (fun l => mulF (e (I l)) (e (J l))) fun l => bi _).co (fun x => by simp [pf, prod_mul_distrib]) rfl).co (fun x => by simp only [← sum_mul, sq]; rfl) ?_
  --> ⊢ ∑ a, ∑ a_1 ∈ univ.erase a, ∑ I, ⟪F.v sp I, ψ⟫ * ∑ J, ⟪F.v sp J, ψ⟫ * ((∫ (z : Space × Space), W z.1 z.2 * (((mulF (e (I a))) (e (J a))) z.1 * ((mulF (e (I a_1))) (e (J a_1))) z.2)) * ∏ l ∈ (univ.erase a).erase a_1, ∫ (x : Space), ((mulF (e (I l))) (e (J l))) x) = ord sp * …
  simp only [← w2_eq hW]; simp only [mulF_apply, ← ip_eq, he _ _]
  --> ⊢ ∑ x, ∑ x_1 ∈ univ.erase x, ∑ x_2, ⟪F.v sp x_2, ψ⟫ * ∑ x_3, ⟪F.v sp x_3, ψ⟫ * (((w2 W) ((mulF (e (x_2 x))) (e (x_3 x)))) ((mulF (e (x_2 x_1))) (e (x_3 x_1))) * ∏ l ∈ (univ.erase x).erase x_1, kd (x_2 l) (x_3 l)) = …
  rw [X2, ← F.O2 hψ, sum_comm]; refine sum_congr rfl fun i _ => ?_
  --> i : Fin 10;  x✝ : i ∈ univ
  --> ⊢ ∑ x ∈ univ.erase i, ∑ x_1, ⟪F.v sp x_1, ψ⟫ * ∑ x_2, ⟪F.v sp x_2, ψ⟫ * (((w2 W) ((mulF (e (x_1 i))) (e (x_2 i)))) ((mulF (e (x_1 x))) (e (x_2 x))) * ∏ l ∈ (univ.erase i).erase x, kd (x_1 l) (x_2 l)) = ∑ x, ∑ j ∈ univ.erase i, ∑ b, ∑ d, ⟪F.v sp x, ψ⟫ * (⟪F.v sp (Function.update (Function.update x i b) j d), ψ⟫ * ((w2 W) ((mulF (e (x i))) (e b))) ((mulF (e (x j))) (e d)))
  symm; rw [sum_comm]; refine sum_congr rfl fun j hj => ?_
  --> j : Fin 10;  hj : j ∈ univ.erase i
  --> ⊢ ∑ x, … = ∑ x, ⟪F.v sp x, ψ⟫ * ∑ x_1, ⟪F.v sp x_1, ψ⟫ * (((w2 W) ((mulF (e (x i))) (e (x_1 i)))) ((mulF (e (x j))) (e (x_1 j))) * ∏ l ∈ (univ.erase i).erase j, kd (x l) (x_1 l))
  have h := ne_of_mem_erase hj
  --> h : j ≠ i
  simp only [← mul_assoc, col2 _ _ _ h]; /-> ⊢ ∑ x, ∑ x_1, ∑ x_2, ⟪F.v sp x, ψ⟫ * ⟪F.v sp (Function.update (Function.update x i x_1) j x_2), ψ⟫ * ((w2 W) ((mulF (e (x i))) (e x_1))) ((mulF (e (x j))) (e x_2)) = ∑ x, ⟪F.v sp x, ψ⟫ * ∑ b, ∑ d, … * ((w2 W) ((mulF (e (x i))) (e (Function.update (Function.update x i b) j d i)))) ((mulF (e (x j))) (e (Function.update (Function.update x i b) j d j))) -/ simp [mul_sum, mul_assoc, h.symm]
lemma wfT (k) : HI (fun x => ∑ i, pd i k (wf F e ψ) x * pd i k (wf F e ψ) x) (ord sp * X1 F e ψ fun f g => ip (Dk k f) (Dk k g)) := by
  refine (HI.sum univ fun i _ => hi_bil (fun I => ⟪F.v sp I, ψ⟫) (fun _ => 1) _ _ (u := fun I J => ip (Dk k (e (I i))) (Dk k (e (J i))) * ∏ l ∈ univ.erase i, kd (I l) (J l)) fun I J =>
    ((hi0 (Function.update (fun i => e (I i)) i (Dk k (e (I i)))) (Function.update (fun i => e (J i)) i (Dk k (e (J i))))).mul 1).co (fun _ => rfl) ?_).co (fun x => by simp only [pd_wf, one_mul]) ?_
  --> i : Fin 10;  x✝ : i ∈ univ;  I J : Fin 10 → ι
  --> ⊢ 1 * ∏ l, (ip (Function.update (fun i => e (I i)) i ((Dk k) (e (I i))) l)) (Function.update (fun i => e (J i)) i ((Dk k) (e (J i))) l) = (ip ((Dk k) (e (I i)))) ((Dk k) (e (J i))) * ∏ l ∈ univ.erase i, kd (I l) (J l)
  · rw [one_mul, ← mul_prod_erase _ _ (mem_univ i)]; congr 1; simp; /-> ⊢ ∏ x ∈ univ.erase i, (ip (Function.update (fun i => e (I i)) i ((Dk k) (e (I i))) x)) (Function.update (fun i => e (J i)) i ((Dk k) (e (J i))) x) = ∏ l ∈ univ.erase i, kd (I l) (J l) -/ exact prod_congr rfl fun l h => by simp [ne_of_mem_erase h, he _ _]
  --> ⊢ ∑ a, ∑ I, ⟪F.v sp I, ψ⟫ * ∑ J, ⟪F.v sp J, ψ⟫ * ((ip ((Dk k) (e (I a)))) ((Dk k) (e (J a))) * ∏ l ∈ univ.erase a, kd (I l) (J l)) = ord sp * …
  rw [X1, ← F.O1 hψ, sum_comm]; simp only [← mul_assoc, col1]; /-> ⊢ ∑ x, ∑ x_1, ⟪F.v sp x, ψ⟫ * ∑ b, ⟪F.v sp (Function.update x x_1 b), ψ⟫ * (ip ((Dk k) (e (x x_1)))) ((Dk k) (e (Function.update x x_1 b x_1))) = ∑ x, ∑ x_1, ∑ x_2, ⟪F.v sp x, ψ⟫ * ⟪F.v sp (Function.update x x_1 x_2), ψ⟫ * (ip ((Dk k) (e (x x_1)))) ((Dk k) (e x_2)) -/ simp [mul_sum, mul_assoc]
lemma wfK (k) : HI (fun x => ∑ i, ∑ j ∈ univ.erase i, pd i k (wf F e ψ) x * pd j k (wf F e ψ) x) (ord sp * X2 F e ψ fun a b c d => ip (Dk k a) c * ip b (Dk k d)) := by
  refine (HI.sum univ fun i _ => HI.sum (univ.erase i) fun j hj => hi_bil (fun I => ⟪F.v sp I, ψ⟫) (fun _ => 1) _ _ (u := fun I J => ip (Dk k (e (I i))) (e (J i)) * ip (e (I j)) (Dk k (e (J j))) * ∏ l ∈ (univ.erase i).erase j, kd (I l) (J l)) fun I J =>
    ((hi0 (Function.update (fun i => e (I i)) i (Dk k (e (I i)))) (Function.update (fun i => e (J i)) j (Dk k (e (J j))))).mul 1).co (fun _ => rfl) ?_).co (fun x => by simp only [pd_wf, one_mul]) ?_
  --> i : Fin 10;  x✝ : i ∈ univ;  j : Fin 10;  hj : j ∈ univ.erase i;  I J : Fin 10 → ι
  --> ⊢ 1 * ∏ l, (ip (Function.update (fun i => e (I i)) i ((Dk k) (e (I i))) l)) (Function.update (fun i => e (J i)) j ((Dk k) (e (J j))) l) = (ip ((Dk k) (e (I i)))) (e (J i)) * (ip (e (I j))) ((Dk k) (e (J j))) * ∏ l ∈ (univ.erase i).erase j, kd (I l) (J l)
  · have h := ne_of_mem_erase hj
    --> h : j ≠ i
    rw [one_mul, ← mul_prod_erase _ _ (mem_univ i), ← mul_prod_erase _ _ hj, ← mul_assoc]; congr 1; /-> ⊢ (ip (Function.update (fun i => e (I i)) i ((Dk k) (e (I i))) i)) (Function.update (fun i => e (J i)) j ((Dk k) (e (J j))) i) * (ip (Function.update (fun i => e (I i)) i ((Dk k) (e (I i))) j)) (Function.update (fun i => e (J i)) j ((Dk k) (e (J j))) j) = … -/ simp [h, h.symm]
    --> ⊢ ∏ x ∈ (univ.erase i).erase j, (ip (Function.update (fun i => e (I i)) i ((Dk k) (e (I i))) x)) (Function.update (fun i => e (J i)) j ((Dk k) (e (J j))) x) = …
    exact prod_congr rfl fun l h => by simp [ne_of_mem_erase h, ne_of_mem_erase (mem_of_mem_erase h), he _ _]
  --> ⊢ ∑ a, ∑ a_1 ∈ univ.erase a, ∑ I, ⟪F.v sp I, ψ⟫ * ∑ J, ⟪F.v sp J, ψ⟫ * ((ip ((Dk k) (e (I a)))) (e (J a)) * (ip (e (I a_1))) ((Dk k) (e (J a_1))) * ∏ l ∈ (univ.erase a).erase a_1, kd (I l) (J l)) = ord sp * …
  rw [X2, ← F.O2 hψ, sum_comm]; refine sum_congr rfl fun i _ => ?_
  --> i : Fin 10;  x✝ : i ∈ univ
  --> ⊢ ∑ a ∈ univ.erase i, ∑ I, ⟪F.v sp I, ψ⟫ * ∑ J, ⟪F.v sp J, ψ⟫ * ((ip ((Dk k) (e (I i)))) (e (J i)) * (ip (e (I a))) ((Dk k) (e (J a))) * ∏ l ∈ (univ.erase i).erase a, kd (I l) (J l)) = ∑ x, ∑ j ∈ univ.erase i, ∑ b, ∑ d, ⟪F.v sp x, ψ⟫ * (⟪F.v sp (Function.update (Function.update x i b) j d), ψ⟫ * ((ip ((Dk k) (e (x i)))) (e b) * (ip (e (x j))) ((Dk k) (e d))))
  symm; rw [sum_comm]; refine sum_congr rfl fun j hj => ?_
  --> j : Fin 10;  hj : j ∈ univ.erase i
  --> ⊢ ∑ x, … = ∑ I, ⟪F.v sp I, ψ⟫ * ∑ J, ⟪F.v sp J, ψ⟫ * ((ip ((Dk k) (e (I i)))) (e (J i)) * (ip (e (I j))) ((Dk k) (e (J j))) * ∏ l ∈ (univ.erase i).erase j, kd (I l) (J l))
  have h := ne_of_mem_erase hj
  --> h : j ≠ i
  simp only [← mul_assoc, col2 _ _ _ h]; /-> ⊢ ∑ x, ∑ x_1, ∑ x_2, ⟪F.v sp x, ψ⟫ * ⟪F.v sp (Function.update (Function.update x i x_1) j x_2), ψ⟫ * (ip ((Dk k) (e (x i)))) (e x_1) * (ip (e (x j))) ((Dk k) (e x_2)) = ∑ x, ⟪F.v sp x, ψ⟫ * ∑ b, ∑ d, … * (ip ((Dk k) (e (x i)))) (e (Function.update (Function.update x i b) j d i)) * (ip (e (x j))) ((Dk k) (e (Function.update (Function.update x i b) j d j))) -/ simp [mul_sum, mul_assoc, h.symm]
end

def Vn (x : Space) : ℝ := (nuclei.map fun n => n.1 / ‖x - n.2‖).sum
lemma adm_Vn : Adm Vn := by
  unfold Vn; induction nuclei with
  --> ⊢ Adm fun x => (List.map (fun n => n.1 / ‖x - n.2‖) []).sum
  | nil => exact adm_const 0
  --> n : ℝ × Space;  l : List (ℝ × Space);  ih : Adm fun x => (List.map (fun n => n.1 / ‖x - n.2‖) l).sum
  --> ⊢ Adm fun x => (List.map (fun n => n.1 / ‖x - n.2‖) (n :: l)).sum
  | cons n l ih => simpa [cou, div_eq_mul_inv] using ((adm_cou n.2).mul n.1).add ih
abbrev Mol := molecule 10 5 nuclei
lemma half_sum (f : Fin 10 → Fin 10 → ℝ) (h : ∀ i j, f i j = f j i) : ∑ i, ∑ j ∈ Iio i, f i j = 1/2 * ∑ i, ∑ j ∈ univ.erase i, f i j := by
  have e : ∀ i : Fin 10, univ.erase i = Iio i ∪ Ioi i := fun i => by ext; /-> i a✝ : Fin 10  ⊢ a✝ ∈ univ.erase i ↔ a✝ ∈ Iio i ∪ Ioi i -/ simp
  simp only [e, sum_union (disjoint_Ioi_Iio _).symm, sum_add_distrib]
  --> ⊢ ∑ i, ∑ j < i, f i j = 1 / 2 * (∑ i, ∑ j < i, f i j + ∑ x, ∑ x_1 > x, f x x_1)
  rw [sum_comm' (t := fun i => Ioi i) (t' := univ) (s' := fun j => Iio j) (by simp)]
  --> ⊢ ∑ i, ∑ j < i, f i j = 1 / 2 * (∑ i, ∑ j < i, f i j + ∑ y, ∑ x < y, f x y)
  rw [show ∑ y, ∑ x ∈ Iio y, f x y = ∑ y, ∑ x ∈ Iio y, f y x from sum_congr rfl fun _ _ => sum_congr rfl fun _ _ => h _ _]; /-> ⊢ ∑ i, ∑ j < i, f i j = 1 / 2 * (∑ i, ∑ j < i, f i j + ∑ y, ∑ x < y, f y x) -/ ring
lemma pot_eq (x : Cf) : Mol.potential x = 1/2 * ∑ i, ∑ j ∈ univ.erase i, cou (x i) (x j) - ∑ i, Vn (x i) + nuclearRepulsion nuclei := by
  rw [← half_sum _ fun _ _ => cou_comm _ _, ← sum_sub_distrib]; /-> ⊢ Mol.potential x = ∑ x_1, (∑ j < x_1, cou (x x_1) (x j) - Vn (x x_1)) + nuclearRepulsion nuclei -/ simp only [molecule, coulomb, Vn, cou, norm_sub_rev (x _) (x _)]
lemma kinetic_eq (ψ x) : kinetic Mol.mass ψ x = 1/2 * ∑ k ∈ range 3, ∑ i, pd i k ψ x * pd i k ψ x := by
  rw [sum_comm, mul_sum]; refine sum_congr rfl fun i _ => ?_
  --> i : Fin 10;  x✝ : i ∈ univ
  --> ⊢ ∑ k, (fderiv ℝ ψ x) (Pi.single i (EuclideanSpace.single k 1)) ^ 2 / (2 * Mol.mass i) = 1 / 2 * ∑ x_1 ∈ range 3, pd i x_1 ψ x * pd i x_1 ψ x
  simp only [Fin.sum_univ_three, sum3, pd, ek, molecule, f3_0, f3_1, f3_2]; ring
lemma corr_eq (ψ : Cf → ℝ) : momentumCorrelation ψ = ∫ x, 1/2 * ∑ k ∈ range 3, ∑ i, ∑ j ∈ univ.erase i, pd i k ψ x * pd j k ψ x := by
  unfold momentumCorrelation; congr 1; ext x
  --> x : Fin 10 → Space
  --> ⊢ ∑ i, ∑ j < i, ∑ k, (fderiv ℝ ψ x) (Pi.single i (EuclideanSpace.single k 1)) * (fderiv ℝ ψ x) (Pi.single j (EuclideanSpace.single k 1)) = …
  rw [mul_sum]; simp only [fun k => (half_sum (fun i j => pd i k ψ x * pd j k ψ x) fun _ _ => mul_comm _ _).symm]
  --> ⊢ … = ∑ x_1 ∈ range 3, ∑ i, ∑ j < i, pd i x_1 ψ x * pd j x_1 ψ x
  simp only [Fin.sum_univ_three, sum3, sum_add_distrib]; rfl
section
variable {ι H : Type} [DecidableEq ι] [Fintype ι] [NormedAddCommGroup H] [InnerProductSpace ℝ H] (F : CAR (ι × Bool) H) (e : ι → Fn)
def En (ψ : H) : ℝ := X1 F e ψ (kin · ·) - X1 F e ψ (wip Vn · ·) + 1/2 * X2 F e ψ (fun a b c d => w2 cou (mulF a c) (mulF b d)) + nuclearRepulsion nuclei
def Ko (ψ : H) : ℝ := 1/2 * ∑ k ∈ range 3, X2 F e ψ fun a b c d => ip (Dk k a) c * ip b (Dk k d)
lemma wf_all (he : ON e) {ψ} (h : ψ ∈ F.sec sp) (h1 : ⟪ψ, ψ⟫ = 1) (t : ℝ) :
    ∫ x, wf F e (t • ψ) x ^ 2 = ord sp * t^2 ∧ Mol.energy (wf F e (t • ψ)) = ord sp * t^2 * En F e ψ ∧ momentumCorrelation (wf F e (t • ψ)) = ord sp * t^2 * Ko F e ψ := by
  have k := Submodule.smul_mem _ t h
  --> k : t • ψ ∈ F.sec sp
  have a0 : ⟪t • ψ, t • ψ⟫ = t^2 := by rw [real_inner_smul_left, inner_smul_right, h1]; /-> ⊢ t * (t * 1) = t ^ 2 -/ ring
  have a1 : ∀ B, X1 F e (t • ψ) B = t * (t * X1 F e ψ B) := fun B => by
    --> B : Fn → Fn → ℝ  ⊢ X1 F e (t • ψ) B = t * (t * X1 F e ψ B)
    simp only [X1, CAR.g1, map_smul, real_inner_smul_left, inner_smul_right, ← mul_sum, mul_left_comm (B _ _) t]
  have a2 : ∀ B, X2 F e (t • ψ) B = t * (t * X2 F e ψ B) := fun B => by
    --> B : Fn → Fn → Fn → Fn → ℝ  ⊢ X2 F e (t • ψ) B = t * (t * X2 F e ψ B)
    simp only [X2, CAR.g2, map_smul, real_inner_smul_left, inner_smul_right, ← mul_sum, mul_left_comm (B _ _ _ _) t]
  refine ⟨a0 ▸ (wf0 F he k).2, ?_, ?_⟩
  --> ⊢ Mol.energy (wf F e (t • ψ)) = ord sp * t ^ 2 * En F e ψ
  · refine ((((((HI.sum (range 3) fun j _ => wfT F he k j).mul (1/2)).add ((wf1 F he k adm_Vn).mul (-1))).add ((wf2 F he k adm2_cou).mul (1/2))).add ((wf0 F he k).mul (nuclearRepulsion nuclei))).co (fun x => ?_) ?_).2
    --> x : Cf
    --> ⊢ 1 / 2 * ∑ a ∈ range 3, ∑ i, pd i a (wf F e (t • ψ)) x * pd i a (wf F e (t • ψ)) x + -1 * ((∑ i, Vn (x i)) * wf F e (t • ψ) x ^ 2) + 1 / 2 * ((∑ i, ∑ j ∈ univ.erase i, cou (x i) (x j)) * wf F e (t • ψ) x ^ 2) + nuclearRepulsion nuclei * wf F e (t • ψ) x ^ 2 = kinetic Mol.mass (wf F e (t • ψ)) x + Mol.potential x * wf F e (t • ψ) x ^ 2
    · rw [kinetic_eq, pot_eq]; /-> ⊢ … = 1 / 2 * ∑ k ∈ range 3, ∑ i, pd i k (wf F e (t • ψ)) x * pd i k (wf F e (t • ψ)) x + (1 / 2 * ∑ i, ∑ j ∈ univ.erase i, cou (x i) (x j) - ∑ i, Vn (x i) + nuclearRepulsion nuclei) * wf F e (t • ψ) x ^ 2 -/ ring
    --> ⊢ (1 / 2 * ∑ a ∈ range 3, ord sp * X1 F e (t • ψ) fun f g => (ip ((Dk a) f)) ((Dk a) g)) + -1 * (ord sp * X1 F e (t • ψ) fun x1 x2 => ((wip Vn) x1) x2) + 1 / 2 * (ord sp * X2 F e (t • ψ) fun a b c d => ((w2 cou) ((mulF a) c)) ((mulF b) d)) + nuclearRepulsion nuclei * (ord sp * ⟪t • ψ, t • ψ⟫) = ord sp * t ^ 2 * En F e ψ
    · have : X1 F e ψ (kin · ·) = 1/2 * ∑ k ∈ range 3, X1 F e ψ fun f g => ip (Dk k f) (Dk k g) := by
        simp only [X1, kin_eq, sum3, mul_assoc, ← mul_sum, add_mul, sum_add_distrib]
      simp only [a0, a1, a2, En, this, sum3]; ring
  --> ⊢ momentumCorrelation (wf F e (t • ψ)) = ord sp * t ^ 2 * Ko F e ψ
  · rw [corr_eq, ((HI.sum (range 3) fun j _ => wfK F he k j).mul (1/2)).2]; simp only [a2, Ko, sum3]; ring
lemma wf_pauli (ψ) : Pauli 5 (wf F e ψ) := by
  intro i j hij hs x
  --> i j : Fin 10;  hij : i ≠ j;  hs : ↑i < 5 ↔ ↑j < 5;  x : Fin 10 → Space
  --> ⊢ wf F e ψ (x ∘ ⇑(Equiv.swap i j)) = -wf F e ψ x
  have s : ∀ l, sp (Equiv.swap i j l) = sp l := Equiv.apply_swap_eq_self (by simpa [sp] using hs)
  simp only [wf, ← sum_neg_distrib]; symm
  --> ⊢ ∑ x_1, -(⟪F.v sp x_1, ψ⟫ * pf (fun i => e (x_1 i)) x) = ∑ I, ⟪F.v sp I, ψ⟫ * pf (fun i => e (I i)) (x ∘ ⇑(Equiv.swap i j))
  refine Fintype.sum_bijective (fun I l => I (Equiv.swap i j l)) (Function.Involutive.bijective fun I => by simp) _ _ fun I => ?_
  --> I : Fin 10 → ι
  --> ⊢ -(⟪F.v sp I, ψ⟫ * pf (fun i => e (I i)) x) = ⟪F.v sp fun l => I ((Equiv.swap i j) l), ψ⟫ * pf (fun i_1 => e ((fun l => I ((Equiv.swap i j) l)) i_1)) (x ∘ ⇑(Equiv.swap i j))
  have := F.perm (fun l => (I l, sp l)) (Equiv.swap i j)
  --> this : (F.cre fun i_1 => (I ((Equiv.swap i j) i_1), sp ((Equiv.swap i j) i_1))) = ↑↑(Equiv.Perm.sign (Equiv.swap i j)) • F.cre fun l => (I l, sp l)
  simp only [s] at this
  --> this : (F.cre fun i_1 => (I ((Equiv.swap i j) i_1), sp i_1)) = …
  simp only [CAR.v, this, real_inner_smul_left, pf, Function.comp]; rw [Equiv.prod_comp (Equiv.swap i j) fun l => e (I l) (x l)]; /-> ⊢ -(⟪F.cre fun i => (I i, sp i), ψ⟫ * ∏ x_1, (e (I x_1)) (x x_1)) = ↑↑(Equiv.Perm.sign (Equiv.swap i j)) * ⟪F.cre fun i => (I i, sp i), ψ⟫ * ∏ i, (e (I i)) (x i) -/ simp [hij]
end

def wg (y : Space) : ℝ := ((1 + ‖y‖) ^ 4)⁻¹
lemma wg_pos (y) : 0 < wg y := by unfold wg; positivity
lemma wg_le (y) : wg y ≤ 1 := inv_le_one_of_one_le₀ (one_le_pow₀ (by simp))
lemma wg_bi : BI wg := ⟨(integrable_one_add_norm (r := 4) (by simp; norm_num)).congr (ae_of_all _ fun x => by simp [wg]), 1, fun y => by simpa [abs_of_pos (wg_pos y)] using wg_le y⟩
def Wg (x : Cf) : ℝ := ∏ i, wg (x i)
lemma Wg_pos (x) : 0 < Wg x := prod_pos fun _ _ => wg_pos _
def jet : Option (Fin 10 × ℕ) → (Cf → ℝ) → Cf → ℝ
  | none, F => F
  | some z, F => pd z.1 z.2 F
lemma Sm.cj {F} (h : Sm F) : ∀ o, Continuous (jet o F)
  | none => h.continuous
  | some _ => h.cpd _ _
lemma jet_sum {α} [Fintype α] (c : α → ℝ) {F : α → Cf → ℝ} (h : ∀ a, Sm (F a)) (x) : ∀ o, jet o (fun x => ∑ a, c a * F a x) x = ∑ a, c a * jet o (F a) x
  | none => rfl
  | some _ => pd_sum c h _ _ x
structure Cv (f : ℕ → Cf → ℝ) (ψ : Cf → ℝ) : Prop where
  s : ∀ n, Sm (f n)
  s' : Sm ψ
  b : ∃ C, ∀ n o x, |jet o (f n) x| ≤ C * Wg x
  t : ∀ o x, Tendsto (fun n => jet o (f n) x) atTop (𝓝 (jet o ψ x))
lemma Cv.sum {α} [Fintype α] (c : α → ℝ) {f : α → ℕ → Cf → ℝ} {ψ : α → Cf → ℝ} (h : ∀ a, Cv (f a) (ψ a)) :
    Cv (fun n x => ∑ a, c a * f a n x) fun x => ∑ a, c a * ψ a x := by
  choose C hC using fun a => (h a).b
  --> C : α → ℝ;  hC : ∀ (a : α) (n : ℕ) (o : Option (Fin 10 × ℕ)) (x : Cf), |jet o (f a n) x| ≤ C a * Wg x
  refine ⟨fun n => sm_sum c fun a => (h a).s n, sm_sum c fun a => (h a).s', ⟨∑ a, |c a| * C a, fun n o x => ?_⟩, fun o x => ?_⟩
  --> n : ℕ;  o : Option (Fin 10 × ℕ);  x : Cf
  --> ⊢ |jet o (fun x => ∑ a, c a * f a n x) x| ≤ (∑ a, |c a| * C a) * Wg x
  · rw [jet_sum c fun a => (h a).s n, sum_mul]; refine (abs_sum_le_sum_abs _ _).trans (sum_le_sum fun a _ => ?_)
    --> a : α;  x✝ : a ∈ univ  ⊢ |c a * jet o (f a n) x| ≤ |c a| * C a * Wg x
    rw [abs_mul, mul_assoc]; gcongr; /-> ⊢ |jet o (f a n) x| ≤ C a * Wg x -/ apply hC
  --> o : Option (Fin 10 × ℕ);  x : Cf
  --> ⊢ Tendsto (fun n => jet o (fun x => ∑ a, c a * f a n x) x) atTop (𝓝 (jet o (fun x => ∑ a, c a * ψ a x) x))
  · simp only [fun n => jet_sum c fun a => (h a).s n, jet_sum c fun a => (h a).s']; /-> ⊢ Tendsto (fun n => ∑ a, c a * jet o (f a n) x) atTop (𝓝 (∑ a, c a * jet o (ψ a) x)) -/ exact tendsto_finsetSum _ fun a _ => ((h a).t o x).const_mul _
def Dm (f : ℕ → Cf → ℝ) (g : Cf → ℝ) : Prop := (∀ n, AEStronglyMeasurable (f n)) ∧ (∃ B, Integrable B ∧ ∀ n x, ‖f n x‖ ≤ B x) ∧ ∀ x, Tendsto (f · x) atTop (𝓝 (g x))
lemma Dm.add {f g u v} : Dm f u → Dm g v → Dm (fun n x => f n x + g n x) fun x => u x + v x := fun ⟨a, ⟨_, b, c⟩, d⟩ ⟨a', ⟨_, b', c'⟩, d'⟩ =>
  ⟨fun n => (a n).add (a' n), ⟨_, b.add b', fun n x => norm_add_le_of_le (c n x) (c' n x)⟩, fun x => (d x).add (d' x)⟩
lemma Dm.sum {α} (s : Finset α) {f : α → ℕ → Cf → ℝ} {u : α → Cf → ℝ} (h : ∀ a, Dm (f a) (u a)) : Dm (fun n x => ∑ a ∈ s, f a n x) fun x => ∑ a ∈ s, u a x := by
  induction s using Finset.cons_induction with
  --> ⊢ Dm (fun n x => ∑ a ∈ ∅, f a n x) fun x => ∑ a ∈ ∅, u a x
  | empty => exact ⟨fun _ => aestronglyMeasurable_const (b := 0), ⟨0, integrable_zero _ _ _, by simp⟩, by simp⟩
  --> a : α;  h✝ : a ∉ s;  ih : Dm (fun n x => ∑ a ∈ s, f a n x) fun x => ∑ a ∈ s, u a x
  --> ⊢ Dm (fun n x => ∑ a ∈ cons a s h✝, f a n x) fun x => ∑ a ∈ cons a s h✝, u a x
  | cons a s _ ih => simp only [sum_cons]; /-> ⊢ Dm (fun n x => f a n x + ∑ a ∈ s, f a n x) fun x => u a x + ∑ a ∈ s, u a x -/ exact (h a).add ih
lemma Dm.lim {f u} : Dm f u → Tendsto (fun n => ∫ x, f n x) atTop (𝓝 (∫ x, u x)) := fun ⟨a, ⟨_, b, c⟩, d⟩ =>
  tendsto_integral_of_dominated_convergence _ a b (fun n => ae_of_all _ (c n)) (ae_of_all _ d)
lemma Cv.lim {f ψ} (h : Cv f ψ) : Tendsto (fun n => ∫ x, f n x ^ 2) atTop (𝓝 (∫ x, ψ x ^ 2)) ∧
    Tendsto (fun n => Mol.energy (f n)) atTop (𝓝 (Mol.energy ψ)) ∧ Tendsto (fun n => momentumCorrelation (f n)) atTop (𝓝 (momentumCorrelation ψ)) := by
  obtain ⟨C, hC⟩ := h.b
  --> C : ℝ;  hC : ∀ (n : ℕ) (o : Option (Fin 10 × ℕ)) (x : Cf), |jet o (f n) x| ≤ C * Wg x
  have i0 : Integrable Wg := Integrable.fintype_prod fun _ => wg_bi.1
  have K : ∀ V : Cf → ℝ, Integrable (fun x => V x * Wg x) → ∀ o p, Dm (fun n x => V x * (jet o (f n) x * jet p (f n) x)) fun x => V x * (jet o ψ x * jet p ψ x) := fun V hV o p => by
    --> V : Cf → ℝ;  hV : Integrable (fun x => V x * Wg x) volume;  o p : Option (Fin 10 × ℕ)
    --> ⊢ Dm (fun n x => V x * (jet o (f n) x * jet p (f n) x)) fun x => V x * (jet o ψ x * jet p ψ x)
    have m : AEStronglyMeasurable V := (hV.1.aemeasurable.div i0.1.aemeasurable).aestronglyMeasurable.congr (ae_of_all _ fun x => by simp [(Wg_pos x).ne'])
    refine ⟨fun n => m.mul (((h.s n).cj o).mul ((h.s n).cj p)).aestronglyMeasurable, ⟨_, hV.norm.const_mul (C^2), fun n x => ?_⟩, fun x => ((h.t o x).mul (h.t p x)).const_mul _⟩
    --> n : ℕ;  x : Cf  ⊢ ‖(fun n x => V x * (jet o (f n) x * jet p (f n) x)) n x‖ ≤ C ^ 2 * ‖V x * Wg x‖
    have w : Wg x ≤ 1 := prod_le_one (fun _ _ => (wg_pos _).le) fun _ _ => wg_le _
    have := Wg_pos x
    --> this : 0 < Wg x
    simp only [norm_mul, Real.norm_eq_abs, abs_of_pos this]
    --> ⊢ |V x| * (|jet o (f n) x| * |jet p (f n) x|) ≤ C ^ 2 * (|V x| * Wg x)
    calc _ ≤ |V x| * ((C * Wg x) * (C * Wg x)) := mul_le_mul_of_nonneg_left (mul_le_mul (hC n o x) (hC n p x) (abs_nonneg _) ((abs_nonneg _).trans (hC n o x))) (abs_nonneg _)
      _ = C^2 * (|V x| * Wg x) * Wg x := by ring
      _ ≤ _ := mul_le_of_le_one_right (by positivity) w
  have iv : Integrable fun x => Mol.potential x * Wg x :=
    ((((HI.sum univ fun i _ => HI.sum _ fun j hj => hi2 adm2_cou i j hj _ fun _ => wg_bi).mul (1/2)).1.sub (HI.sum univ fun i _ => hi1 adm_Vn i _ fun _ => wg_bi).1).add (i0.const_mul (nuclearRepulsion nuclei))).congr
      (ae_of_all _ fun x => by simp only [pot_eq, Pi.add_apply, Pi.sub_apply, ← sum_mul, Wg]; /-> x : Cf  ⊢ 1 / 2 * ((∑ i, ∑ i_1 ∈ univ.erase i, cou (x i) (x i_1)) * ∏ l, wg (x l)) - (∑ i, Vn (x i)) * ∏ l, wg (x l) + nuclearRepulsion nuclei * ∏ l, wg (x l) = (1 / 2 * ∑ i, ∑ j ∈ univ.erase i, cou (x i) (x j) - ∑ i, Vn (x i) + nuclearRepulsion nuclei) * ∏ l, wg (x l) -/ ring)
  refine ⟨by simpa [jet, sq] using (K _ (i0.const_mul 1) none none).lim, ?_, ?_⟩
  --> ⊢ Tendsto (fun n => Mol.energy (f n)) atTop (𝓝 (Mol.energy ψ))
  · simp only [Particles.energy, kinetic_eq, mul_sum, sq]
    --> ⊢ Tendsto (fun n => ∫ (x : Fin 10 → Space), ∑ x_1 ∈ range 3, ∑ i, 1 / 2 * (pd i x_1 (f n) x * pd i x_1 (f n) x) + Mol.potential x * (f n x * f n x)) atTop (𝓝 (∫ (x : Fin 10 → Space), ∑ x_1 ∈ range 3, ∑ i, 1 / 2 * (pd i x_1 ψ x * pd i x_1 ψ x) + Mol.potential x * (ψ x * ψ x)))
    exact ((Dm.sum (range 3) fun k => Dm.sum univ fun i => K _ (i0.const_mul (1/2)) (some (i,k)) (some (i,k))).add (K _ iv none none)).lim
  --> ⊢ Tendsto (fun n => momentumCorrelation (f n)) atTop (𝓝 (momentumCorrelation ψ))
  · simp only [corr_eq, mul_sum]
    --> ⊢ Tendsto (fun n => ∫ (x : Cf), ∑ x_1 ∈ range 3, ∑ x_2, ∑ i ∈ univ.erase x_2, 1 / 2 * (pd x_2 x_1 (f n) x * pd i x_1 (f n) x)) atTop (𝓝 (∫ (x : Cf), ∑ x_1 ∈ range 3, ∑ x_2, ∑ i ∈ univ.erase x_2, 1 / 2 * (pd x_2 x_1 ψ x * pd i x_1 ψ x)))
    exact (Dm.sum (range 3) fun k => Dm.sum univ fun i => Dm.sum (univ.erase i) fun j => K _ (i0.const_mul (1/2)) (some (i,k)) (some (j,k))).lim

end QC
end

/-! ## Such sums are dense; from energy bounds to bounds on the quantity -/
noncomputable section
namespace QC
open MeasureTheory Finset Filter Topology
open scoped RealInnerProductSpace

def Jt (F : Cf → ℝ) (x : Cf) (z : ℝ × Cf) : ℝ := z.1 * F x + fderiv ℝ F x z.2
lemma jet_Jt : ∀ o, ∃ z : ℝ × Cf, ‖z‖ ≤ 1 ∧ ∀ F x, jet o F x = Jt F x z
  | none => ⟨(1, 0), by simp, by simp [jet, Jt]⟩
  | some z => ⟨(0, Pi.single z.1 (ek z.2)), by simp [Pi.norm_single, ek], by simp [jet, Jt, pd]⟩
abbrev PSp : Submodule ℝ (Cf → ℝ) := Submodule.span ℝ (Set.range pf)
lemma PSp_sm {f} (h : f ∈ PSp) : Sm f := by
  induction h using Submodule.span_induction with
  --> x : Cf → ℝ;  h : x ∈ Set.range pf  ⊢ Sm x
  | mem x h => obtain ⟨f, rfl⟩ := h; /-> f : Fin 10 → Fn  ⊢ Sm (pf f) -/ exact pf_sm f
  --> ⊢ Sm 0
  | zero => exact contDiff_const
  --> x y : Cf → ℝ;  hx✝ : x ∈ Submodule.span ℝ (Set.range pf);  hy✝ : y ∈ Submodule.span ℝ (Set.range pf)
  --> a : Sm x;  b : Sm y  ⊢ Sm (x + y)
  | add x y _ _ a b => exact a.add b
  --> c : ℝ;  x : Cf → ℝ;  hx✝ : x ∈ Submodule.span ℝ (Set.range pf);  a : Sm x  ⊢ Sm (c • x)
  | smul c x _ a => exact a.const_smul c
lemma Jt_zero {f : Cf → ℝ} {R : ℝ} (h : ∀ x, R < ‖x‖ → f x = 0) (x z) (hx : R < ‖x‖) : Jt f x z = 0 := by
  have : f =ᶠ[𝓝 x] fun _ => 0 := (continuous_norm.continuousAt.eventually (lt_mem_nhds hx)).mono h
  --> this : f =ᶠ[𝓝 x] fun x => 0
  simp [Jt, this.fderiv_eq, h x hx]
lemma jb (a : ℝ) (L : Cf →L[ℝ] ℝ) (z : ℝ × Cf) (h : ‖z‖ ≤ 1) : |z.1 * a + L z.2| ≤ ‖a‖ + ‖L‖ :=
  norm_add_le_of_le (E := ℝ) (by rw [norm_mul]; exact mul_le_of_le_one_left (norm_nonneg _) ((norm_fst_le z).trans h)) (L.unit_le_opNorm _ ((norm_snd_le z).trans h))
lemma dense1 {ψ} (hs : Sm ψ) (hc : HasCompactSupport ψ) {R : ℝ} (R0 : 0 < R) (hR : ∀ x, R < ‖x‖ → ψ x = 0) (ε : ℝ) (hε : 0 < ε) :
    ∃ f ∈ PSp, (∀ x, R + 1 < ‖x‖ → f x = 0) ∧ ∀ x z, ‖z‖ ≤ 1 → |Jt f x z - Jt ψ x z| ≤ 3 * ε := by
  have cψ := hs.continuous
  --> cψ : Continuous ψ
  have cd := hs.continuous_fderiv (by simp)
  --> cd : Continuous (fderiv ℝ ψ)
  obtain ⟨d, d0, hd⟩ := Metric.uniformContinuous_iff.1 ((hc.uniformContinuous_of_continuous cψ).prodMk ((hc.fderiv ℝ).uniformContinuous_of_continuous cd)) ε hε
  --> d : ℝ;  d0 : d > 0
  --> hd : ∀ ⦃a b : Cf⦄, dist a b < d → dist (ψ a, fderiv ℝ ψ a) (ψ b, fderiv ℝ ψ b) < ε
  obtain ⟨b, b0, b1, b2⟩ : ∃ b : Fn, (∀ x, 0 ≤ b x) ∧ ∫ x, b x = 1 ∧ ∀ x, b x ≠ 0 → ‖x‖ < min d 1 := by
    let B : ContDiffBump (0 : Space) := ⟨min d 1 / 2, min d 1, by positivity, half_lt_self (by positivity)⟩
    exact ⟨(B.hasCompactSupport_normed (μ := volume)).toSchwartzMap B.contDiff_normed, B.nonneg_normed, B.integral_normed, fun x h => mem_ball_zero_iff.1 ((B.support_normed_eq (μ := volume)).subset h)⟩
  have η0 : ∀ x, 0 ≤ pf (fun _ => b) x := fun x => prod_nonneg fun _ _ => b0 _
  --> η0 : ∀ (x : Cf), 0 ≤ pf (fun x => b) x
  have η1 : ∫ x, pf (fun _ => b) x = 1 := (integral_fintype_prod_volume_eq_prod fun _ x => b x).trans (by simp [b1])
  --> η1 : ∫ (x : Cf), pf (fun x => b) x = 1
  have η2 : ∀ x, pf (fun _ => b) x ≠ 0 → ‖x‖ < min d 1 := fun x h => (pi_norm_lt_iff (by positivity)).2 fun i => b2 _ (prod_ne_zero_iff.1 h i (mem_univ i))
  --> η2 : ∀ (x : Cf), pf (fun x => b) x ≠ 0 → ‖x‖ < min d 1
  have η3 : ∀ y, (fun x => pf (fun _ => b) (x - y)) ∈ PSp := fun y => Submodule.subset_span ⟨fun i => SchwartzMap.compSubConstCLM ℝ (y i) b, rfl⟩
  --> η3 : ∀ (y : Cf), (fun x => pf (fun x => b) (x - y)) ∈ PSp
  have ηs := pf_sm fun _ => b
  --> ηs : Sm (pf fun x => b)
  generalize pf (fun _ => b) = η at *
  --> η : Cf → ℝ;  η0 : ∀ (x : Cf), 0 ≤ η x;  η1 : ∫ (x : Cf), η x = 1
  --> η2 : ∀ (x : Cf), η x ≠ 0 → ‖x‖ < min d 1;  η3 : ∀ (y : Cf), (fun x => η (x - y)) ∈ PSp;  ηs : Sm η
  have cη := ηs.continuous
  --> cη : Continuous η
  have cdη := ηs.continuous_fderiv (by simp)
  --> cdη : Continuous (fderiv ℝ η)
  let K := Metric.closedBall (0 : Cf × ℝ × Cf) (R + 1)
  let S : Submodule ℝ C(K, ℝ) :=
    { carrier := {F | ∃ f ∈ PSp, (∀ x, R + 1 < ‖x‖ → f x = 0) ∧ ∀ z, F z = Jt f z.1.1 z.1.2}
      zero_mem' := ⟨0, zero_mem _, fun _ _ => rfl, by simp [Jt]⟩
      add_mem' := fun ⟨f, a, b, c⟩ ⟨g, a', b', c'⟩ => ⟨f + g, add_mem a a', fun x h => by simp [b x h, b' x h], fun z => by
        --> b0 : ∀ (x : Space), 0 ≤ b✝¹ x;  b1 : ∫ (x : Space), b✝¹ x = 1
        --> b2 : ∀ (x : Space), b✝¹ x ≠ 0 → ‖x‖ < min d 1;  a✝ b✝ : C(↑K, ℝ)
        --> x✝¹ : a✝ ∈ {F | ∃ f ∈ PSp, (∀ (x : Cf), R + 1 < ‖x‖ → f x = 0) ∧ ∀ (z : ↑K), F z = Jt f (↑z).1 (↑z).2}
        --> x✝ : b✝ ∈ {F | ∃ f ∈ PSp, (∀ (x : Cf), R + 1 < ‖x‖ → f x = 0) ∧ ∀ (z : ↑K), F z = Jt f (↑z).1 (↑z).2}
        --> f : Cf → ℝ;  a : f ∈ PSp;  b : ∀ (x : Cf), R + 1 < ‖x‖ → f x = 0
        --> c : ∀ (z : ↑K), a✝ z = Jt f (↑z).1 (↑z).2;  g : Cf → ℝ;  a' : g ∈ PSp
        --> b' : ∀ (x : Cf), R + 1 < ‖x‖ → g x = 0;  c' : ∀ (z : ↑K), b✝ z = Jt g (↑z).1 (↑z).2;  z : ↑K
        --> ⊢ (a✝ + b✝) z = Jt (f + g) (↑z).1 (↑z).2
        simp only [ContinuousMap.add_apply, c, c', Jt, fderiv_add ((PSp_sm a).d _) ((PSp_sm a').d _)]; simp; /-> ⊢ (↑z).2.1 * f (↑z).1 + (fderiv ℝ f (↑z).1) (↑z).2.2 + ((↑z).2.1 * g (↑z).1 + (fderiv ℝ g (↑z).1) (↑z).2.2) = (↑z).2.1 * (f (↑z).1 + g (↑z).1) + ((fderiv ℝ f (↑z).1) (↑z).2.2 + (fderiv ℝ g (↑z).1) (↑z).2.2) -/ ring⟩
      smul_mem' := fun t F ⟨f, a, b, c⟩ => ⟨t • f, Submodule.smul_mem _ _ a, fun x h => by simp [b x h], fun z => by
        --> b0 : ∀ (x : Space), 0 ≤ b✝ x;  b1 : ∫ (x : Space), b✝ x = 1
        --> b2 : ∀ (x : Space), b✝ x ≠ 0 → ‖x‖ < min d 1;  t : ℝ;  F : C(↑K, ℝ)
        --> x✝ : F ∈ {F | ∃ f ∈ PSp, (∀ (x : Cf), R + 1 < ‖x‖ → f x = 0) ∧ ∀ (z : ↑K), F z = Jt f (↑z).1 (↑z).2}
        --> f : Cf → ℝ;  a : f ∈ PSp;  b : ∀ (x : Cf), R + 1 < ‖x‖ → f x = 0
        --> c : ∀ (z : ↑K), F z = Jt f (↑z).1 (↑z).2;  z : ↑K  ⊢ (t • F) z = Jt (t • f) (↑z).1 (↑z).2
        simp only [ContinuousMap.smul_apply, c, Jt, fderiv_const_smul ((PSp_sm a).d _)]; simp; ring⟩ }
  let G : C(Cf, C(K, ℝ)) := ContinuousMap.curry ⟨fun p => ψ p.1 * Jt η (p.2.1.1 - p.1) p.2.1.2, by unfold Jt; /-> ⊢ Continuous fun p => ψ p.1 * ((↑p.2).2.1 * η ((↑p.2).1 - p.1) + (fderiv ℝ η ((↑p.2).1 - p.1)) (↑p.2).2.2) -/ fun_prop⟩
  have Ga : ∀ y z, G y z = ψ y * Jt η (z.1.1 - y) z.1.2 := fun _ _ => rfl
  have Gi : Integrable G := G.continuous.integrable_of_hasCompactSupport (hc.mono fun y h k => h (by ext z; /-> y : Cf;  h : y ∈ Function.support ⇑G;  k : ψ y = 0;  z : ↑K  ⊢ (G y) z = 0 z -/ simp [Ga, k]))
  have Gs : ∀ y, G y ∈ S := fun y => ⟨ψ y • fun x => η (x - y), Submodule.smul_mem _ _ (η3 y), fun x h => by
      --> y x : Cf;  h : R + 1 < ‖x‖  ⊢ (ψ y • fun x => η (x - y)) x = 0
      by_contra k; obtain ⟨k1, k2⟩ := mul_ne_zero_iff.1 k
      --> k : ¬(ψ y • fun x => η (x - y)) x = 0;  k1 : ψ y ≠ 0;  k2 : (fun x => η (x - y)) x ≠ 0  ⊢ False
      linarith [not_lt.1 (mt (hR y) k1), η2 _ k2, min_le_right d 1, norm_sub_norm_le x y], fun z => by
      --> y : Cf;  z : ↑K  ⊢ (G y) z = Jt (ψ y • fun x => η (x - y)) (↑z).1 (↑z).2
      rw [Ga, Jt, Jt, fderiv_const_smul ((PSp_sm (η3 y)).d _), fderiv_comp_sub]; simp; /-> ⊢ ψ y * ((↑z).2.1 * η ((↑z).1 - y) + (fderiv ℝ η ((↑z).1 - y)) (↑z).2.2) = (↑z).2.1 * (ψ y * η ((↑z).1 - y)) + ψ y * (fderiv ℝ η ((↑z).1 - y)) (↑z).2.2 -/ ring⟩
  have Gc : ∫ y, G y ∈ closure (S : Set C(K, ℝ)) := by
    by_contra h
    --> h : ∫ (y : Cf), G y ∉ closure ↑S  ⊢ False
    obtain ⟨L, u, h1, h2⟩ := geometric_hahn_banach_closed_point S.convex.closure isClosed_closure h
    --> L : StrongDual ℝ C(↑K, ℝ);  u : ℝ;  h1 : ∀ a ∈ closure ↑S, L a < u;  h2 : u < L (∫ (y : Cf), G y)
    have : ∀ y, L (G y) = 0 := fun y => by
      --> y : Cf  ⊢ L (G y) = 0
      by_contra k; /-> k : ¬L (G y) = 0  ⊢ False -/ simpa [k] using h1 _ (subset_closure (S.smul_mem (u / L (G y)) (Gs y)))
    have h0 := h1 0 (subset_closure S.zero_mem)
    --> h0 : L 0 < u
    rw [← L.integral_comp_comm Gi] at h2; simp only [this, integral_zero, map_zero] at h2 h0; /-> h2 : u < 0;  h0 : 0 < u -/ linarith
  obtain ⟨F, ⟨f, f1, f2, f3⟩, hF⟩ := Metric.mem_closure_iff.1 Gc ε hε
  --> F : C(↑K, ℝ);  hF : dist (∫ (y : Cf), G y) F < ε;  f : Cf → ℝ;  f1 : f ∈ PSp
  --> f2 : ∀ (x : Cf), R + 1 < ‖x‖ → f x = 0;  f3 : ∀ (z : ↑K), F z = Jt f (↑z).1 (↑z).2
  refine ⟨f, f1, f2, fun x z hz => ?_⟩
  --> x : Cf;  z : ℝ × Cf;  hz : ‖z‖ ≤ 1
  by_cases hx : R + 1 < ‖x‖
  --> hx : R + 1 < ‖x‖
  · rw [Jt_zero f2 x z hx, Jt_zero hR x z (by linarith)]; simp; /-> ⊢ 0 ≤ ε -/ positivity
  --> hx : ¬R + 1 < ‖x‖
  have h1 := (ContinuousMap.dist_apply_le_dist (⟨(x, z), mem_closedBall_zero_iff.2 (max_le (not_lt.1 hx) (hz.trans (by linarith)))⟩ : K)).trans hF.le
  --> h1 : dist ((∫ (y : Cf), G y) ⟨(x, z), ⋯⟩) (F ⟨(x, z), ⋯⟩) ≤ ε
  rw [f3, ContinuousMap.integral_apply Gi, dist_comm, Real.dist_eq] at h1; simp only [Ga] at h1
  --> h1 : |Jt f x z - ∫ (x_1 : Cf), ψ x_1 * Jt η (x - x_1) z| ≤ ε
  have I : ∀ g : Cf → ℝ, Continuous g → Integrable fun y => ψ y * g y := fun g h => (cψ.mul h).integrable_of_hasCompactSupport hc.mul_right
  have I1 := I (fun y => η (x - y)) (by fun_prop)
  --> I1 : Integrable (fun y => ψ y * η (x - y)) volume
  have I2 := I (fun y => fderiv ℝ η (x - y) z.2) (by fun_prop)
  --> I2 : Integrable (fun y => ψ y * (fderiv ℝ η (x - y)) z.2) volume
  have I3 : Integrable fun y => fderiv ℝ ψ y z.2 * η (x - y) := Continuous.integrable_of_hasCompactSupport (by fun_prop) (hc.fderiv_apply ℝ z.2).mul_right
  have dη := fun y => (ηs.d (x - y)).hasFDerivAt.comp y ((hasFDerivAt_id (𝕜 := ℝ) y).const_sub x)
  --> dη : ∀ (y : Cf), HasFDerivAt (η ∘ HSub.hSub x) (fderiv ℝ η (x - y) ∘SL (-ContinuousLinearMap.id ℝ Cf)) y
  have eη : ∀ y, fderiv ℝ (fun y => η (x - y)) y z.2 = - fderiv ℝ η (x - y) z.2 := fun y => by erw [(dη y).fderiv]; /-> y : Cf  ⊢ (fderiv ℝ η (x - y) ∘SL (-ContinuousLinearMap.id ℝ Cf)) z.2 = -(fderiv ℝ η (x - y)) z.2 -/ simp
  have P := integral_mul_fderiv_eq_neg_fderiv_mul_of_integrable I3 (by simp only [eη, mul_neg]; exact I2.neg) I1 (fun y _ => hs.d y) (fun y _ => (dη y).differentiableAt)
  --> P : ∫ (x_1 : Cf), ψ x_1 * (fderiv ℝ (fun x_2 => η (x - x_2)) x_1) z.2 = -∫ (x_1 : Cf), (fderiv ℝ ψ x_1) z.2 * η (x - x_1)
  simp only [eη, mul_neg, integral_neg, neg_inj] at P
  --> P : ∫ (a : Cf), ψ a * (fderiv ℝ η (x - a)) z.2 = ∫ (x_1 : Cf), (fderiv ℝ ψ x_1) z.2 * η (x - x_1)
  have e1 : ∫ y, η (x - y) = 1 := by
    have : (volume : Measure Cf).IsNegInvariant := Measure.pi.isNegInvariant fun _ => volume
    rw [integral_sub_left_eq_self η volume x, η1]
  have I4 := integrable_of_integral_eq_one e1
  --> I4 : Integrable (fun x_1 => η (x - x_1)) volume
  have a1 : HI (fun y => ψ y * Jt η (x - y) z) _ := ((HI.mul ⟨I1, rfl⟩ z.1).add ⟨I2, P⟩).co (fun y => by unfold Jt; ring) rfl
  --> a1 : HI (fun y => ψ y * Jt η (x - y) z) ((z.1 * ∫ (x_1 : Cf), ψ x_1 * η (x - x_1)) + ∫ (x_1 : Cf), (fderiv ℝ ψ x_1) z.2 * η (x - x_1))
  have a2 : HI (fun y => (z.1 * (ψ y - ψ x) + (fderiv ℝ ψ y - fderiv ℝ ψ x) z.2) * η (x - y)) ((∫ y, ψ y * Jt η (x - y) z) - Jt ψ x z) :=
    (((HI.mul ⟨I1, rfl⟩ z.1).add ⟨I3, rfl⟩).add (HI.mul ⟨I4, e1⟩ (-Jt ψ x z))).co (fun y => by simp [Jt]; ring) (by rw [a1.2]; /-> ⊢ ((z.1 * ∫ (x_1 : Cf), ψ x_1 * η (x - x_1)) + ∫ (x_1 : Cf), (fderiv ℝ ψ x_1) z.2 * η (x - x_1)) + -Jt ψ x z * 1 = ((z.1 * ∫ (x_1 : Cf), ψ x_1 * η (x - x_1)) + ∫ (x_1 : Cf), (fderiv ℝ ψ x_1) z.2 * η (x - x_1)) - Jt ψ x z -/ ring)
  have h2 : |(∫ y, ψ y * Jt η (x - y) z) - Jt ψ x z| ≤ (ε + ε) * 1 := by
    rw [← a2.2, ← e1, ← integral_const_mul]
    --> ⊢ |∫ (x_1 : Cf), (fun y => (z.1 * (ψ y - ψ x) + (fderiv ℝ ψ y - fderiv ℝ ψ x) z.2) * η (x - y)) x_1| ≤ ∫ (a : Cf), (ε + ε) * η (x - a)
    refine norm_integral_le_of_norm_le (G := ℝ) (I4.const_mul _) (ae_of_all _ fun y => ?_)
    --> y : Cf  ⊢ ‖(z.1 * (ψ y - ψ x) + (fderiv ℝ ψ y - fderiv ℝ ψ x) z.2) * η (x - y)‖ ≤ (ε + ε) * η (x - y)
    by_cases h : η (x - y) = 0
    --> h : η (x - y) = 0
    · simp [h]
    --> h : ¬η (x - y) = 0
    have := hd (a := y) (b := x) (by rw [dist_eq_norm']; /-> ⊢ ‖x - y‖ < d -/ exact (η2 _ h).trans_le (min_le_left _ _))
    --> this : dist (ψ y, fderiv ℝ ψ y) (ψ x, fderiv ℝ ψ x) < ε
    rw [Prod.dist_eq, max_lt_iff, dist_eq_norm, dist_eq_norm] at this
    --> this : ‖(ψ y, fderiv ℝ ψ y).1 - (ψ x, fderiv ℝ ψ x).1‖ < ε ∧ ‖(ψ y, fderiv ℝ ψ y).2 - (ψ x, fderiv ℝ ψ x).2‖ < ε
    rw [norm_mul, Real.norm_of_nonneg (η0 _)]
    --> ⊢ ‖z.1 * (ψ y - ψ x) + (fderiv ℝ ψ y - fderiv ℝ ψ x) z.2‖ * η (x - y) ≤ (ε + ε) * η (x - y)
    exact mul_le_mul_of_nonneg_right ((jb _ _ z hz).trans (add_le_add this.1.le this.2.le)) (η0 _)
  linarith [abs_sub_le (Jt f x z) (∫ y, ψ y * Jt η (x - y) z) (Jt ψ x z)]
lemma dense2 {ψ} (hs : Sm ψ) (hc : HasCompactSupport ψ) : ∃ f, (∀ n, f n ∈ PSp) ∧ Cv f ψ := by
  obtain ⟨R, R0, hR⟩ := hc.exists_pos_le_norm
  --> R : ℝ;  R0 : 0 < R;  hR : ∀ (x : Cf), R ≤ ‖x‖ → ψ x = 0
  choose f f1 f2 f3 using fun n : ℕ => dense1 hs hc R0 (fun x h => hR x h.le) (1 / (n + 1)) (by positivity)
  --> f : ℕ → Cf → ℝ;  f1 : ∀ (n : ℕ), f n ∈ PSp;  f2 : ∀ (n : ℕ) (x : Cf), R + 1 < ‖x‖ → f n x = 0
  --> f3 : ∀ (n : ℕ) (x : Cf) (z : ℝ × Cf), ‖z‖ ≤ 1 → |Jt (f n) x z - Jt ψ x z| ≤ 3 * (1 / (↑n + 1))
  obtain ⟨A, hA⟩ := hs.continuous.bounded_above_of_compact_support hc
  --> A : ℝ;  hA : ∀ (x : Cf), ‖ψ x‖ ≤ A
  obtain ⟨B, hB⟩ := (hs.continuous_fderiv (by simp)).bounded_above_of_compact_support (hc.fderiv ℝ)
  --> B : ℝ;  hB : ∀ (x : Cf), ‖fderiv ℝ ψ x‖ ≤ B
  have A0 := (norm_nonneg _).trans (hA 0); have B0 := (norm_nonneg _).trans (hB 0)
  --> A0 : 0 ≤ A;  B0 : 0 ≤ B
  refine ⟨f, f1, fun n => PSp_sm (f1 n), hs, ⟨(A + B + 3) / ∏ _ : Fin 10, ((1 + (R + 1))^4)⁻¹, fun n o x => ?_⟩, fun o x => ?_⟩ <;> obtain ⟨z, hz, e⟩ := jet_Jt o <;> simp only [e]
  --> n : ℕ;  o : Option (Fin 10 × ℕ);  x : Cf;  z : ℝ × Cf;  hz : ‖z‖ ≤ 1
  --> e : ∀ (F : Cf → ℝ) (x : Cf), jet o F x = Jt F x z
  --> ⊢ |Jt (f n) x z| ≤ ((A + B + 3) / ∏ x, ((1 + (R + 1)) ^ 4)⁻¹) * Wg x
  · by_cases hx : R + 1 < ‖x‖
    --> hx : R + 1 < ‖x‖
    · rw [Jt_zero (f2 n) x z hx, abs_zero]; have := Wg_pos x; /-> this : 0 < Wg x  ⊢ 0 ≤ ((A + B + 3) / ∏ x, ((1 + (R + 1)) ^ 4)⁻¹) * Wg x -/ positivity
    --> hx : ¬R + 1 < ‖x‖
    have w : ∏ _ : Fin 10, ((1 + (R + 1))^4)⁻¹ ≤ Wg x := prod_le_prod (fun _ _ => by positivity) fun i _ => by
      --> i : Fin 10;  x✝ : i ∈ univ  ⊢ ((1 + (R + 1)) ^ 4)⁻¹ ≤ wg (x i)
      unfold wg; gcongr; /-> ⊢ ‖x i‖ ≤ R + 1 -/ exact (norm_le_pi_norm x i).trans (not_lt.1 hx)
    --> w : ∏ x, ((1 + (R + 1)) ^ 4)⁻¹ ≤ Wg x
    refine le_trans ?_ (mul_le_mul_of_nonneg_left w (by positivity))
    --> ⊢ |Jt (f n) x z| ≤ ((A + B + 3) / ∏ x, ((1 + (R + 1)) ^ 4)⁻¹) * ∏ x, ((1 + (R + 1)) ^ 4)⁻¹
    rw [div_mul_cancel₀ _ (by positivity)]
    --> ⊢ |Jt (f n) x z| ≤ A + B + 3
    have : 1 / ((n:ℝ) + 1) ≤ 1 := by rw [div_le_one (by positivity)]; /-> ⊢ 1 ≤ ↑n + 1 -/ simp
    linarith [f3 n x z hz, show |Jt ψ x z| ≤ _ from jb _ _ z hz, hA x, hB x, abs_sub_abs_le_abs_sub (Jt (f n) x z) (Jt ψ x z)]
  --> o : Option (Fin 10 × ℕ);  x : Cf;  z : ℝ × Cf;  hz : ‖z‖ ≤ 1
  --> e : ∀ (F : Cf → ℝ) (x : Cf), jet o F x = Jt F x z
  --> ⊢ Tendsto (fun n => Jt (f n) x z) atTop (𝓝 (Jt ψ x z))
  · rw [tendsto_iff_norm_sub_tendsto_zero]
    --> ⊢ Tendsto (fun e => ‖Jt (f e) x z - Jt ψ x z‖) atTop (𝓝 0)
    exact squeeze_zero (fun _ => norm_nonneg _) (fun n => f3 n x z hz) (by simpa using (tendsto_one_div_add_atTop_nhds_zero_nat (𝕜 := ℝ)).const_mul 3)
lemma Cv.perm {f ψ} (h : Cv f ψ) (σ : Equiv.Perm (Fin 10)) : Cv (fun n x => f n (x ∘ σ.symm)) fun x => ψ (x ∘ σ.symm) := by
  let L : Cf →L[ℝ] Cf := .pi fun i => .proj (σ.symm i)
  have e : ∀ F, Sm F → ∀ o x, jet o (fun x => F (x ∘ σ.symm)) x = jet (o.map fun z => (σ z.1, z.2)) F (x ∘ σ.symm) := by
    rintro F hF (_ | z) x; /-> F : Cf → ℝ;  hF : Sm F;  x : Cf  ⊢ jet none (fun x => F (x ∘ ⇑(Equiv.symm σ))) x = jet (Option.map (fun z => (σ z.1, z.2)) none) F (x ∘ ⇑(Equiv.symm σ)) -/ rfl
    --> F : Cf → ℝ;  hF : Sm F;  z : Fin 10 × ℕ;  x : Cf
    --> ⊢ jet (some z) (fun x => F (x ∘ ⇑(Equiv.symm σ))) x = jet (Option.map (fun z => (σ z.1, z.2)) (some z)) F (x ∘ ⇑(Equiv.symm σ))
    change fderiv ℝ (F ∘ L) x _ = fderiv ℝ F (L x) _
    --> ⊢ (fderiv ℝ (F ∘ ⇑L) x) (Pi.single z.1 (ek z.2)) = (fderiv ℝ F (L x)) (Pi.single ((fun z => (σ z.1, z.2)) z).1 (ek ((fun z => (σ z.1, z.2)) z).2))
    rw [((hF.d _).hasFDerivAt.comp x L.hasFDerivAt).fderiv, ContinuousLinearMap.comp_apply]; congr 1; funext j
    --> j : Fin 10
    --> ⊢ L (Pi.single z.1 (ek z.2)) j = Pi.single ((fun z => (σ z.1, z.2)) z).1 (ek ((fun z => (σ z.1, z.2)) z).2) j
    simp [L, Pi.single_apply, Equiv.symm_apply_eq]
  obtain ⟨C, hC⟩ := h.b
  --> C : ℝ;  hC : ∀ (n : ℕ) (o : Option (Fin 10 × ℕ)) (x : Cf), |jet o (f n) x| ≤ C * Wg x
  exact ⟨fun n => (h.s n).comp L.contDiff, h.s'.comp L.contDiff, ⟨C, fun n o x => by
    --> n : ℕ;  o : Option (Fin 10 × ℕ);  x : Cf  ⊢ |jet o (fun x => f n (x ∘ ⇑(Equiv.symm σ))) x| ≤ C * Wg x
    rw [e _ (h.s n)]; exact (hC _ _ _).trans_eq (congrArg _ (Equiv.prod_comp σ.symm fun i => wg (x i)))⟩, fun o x => by
    --> o : Option (Fin 10 × ℕ);  x : Cf
    --> ⊢ Tendsto (fun n => jet o (fun x => f n (x ∘ ⇑(Equiv.symm σ))) x) atTop (𝓝 (jet o (fun x => ψ (x ∘ ⇑(Equiv.symm σ))) x))
    simp only [fun n => e _ (h.s n), e _ h.s']; /-> ⊢ Tendsto (fun n => jet (Option.map (fun z => (σ z.1, z.2)) o) (f n) (x ∘ ⇑(Equiv.symm σ))) atTop (𝓝 (jet (Option.map (fun z => (σ z.1, z.2)) o) ψ (x ∘ ⇑(Equiv.symm σ)))) -/ exact h.t _ _⟩
def Anti (f : Cf → ℝ) (x : Cf) : ℝ := ∑ σ, wt sp σ / ord sp * f (x ∘ σ.symm)
lemma anti_eq {ψ} (h : Pauli 5 ψ) : Anti ψ = ψ := by
  have k : ∀ n (σ : Equiv.Perm (Fin 10)), σ.support.card = n → (∀ i, sp i = sp (σ i)) → ∀ x, ψ (x ∘ σ) = (σ.sign : ℝ) * ψ x := by
    intro n; induction n using Nat.strong_induction_on with | _ n ih => ?_
    --> n : ℕ
    --> ih : ∀ m < n, ∀ (σ : Equiv.Perm (Fin 10)), #σ.support = m → (∀ (i : Fin 10), sp i = sp (σ i)) → ∀ (x : Fin 10 → Space), ψ (x ∘ ⇑σ) = ↑↑(Equiv.Perm.sign σ) * ψ x
    --> ⊢ ∀ (σ : Equiv.Perm (Fin 10)), …
    rintro σ rfl hs x
    --> σ : Equiv.Perm (Fin 10);  ih : ∀ m < #σ.support, …;  hs : ∀ (i : Fin 10), sp i = sp (σ i)
    --> x : Fin 10 → Space
    by_cases e : σ = 1; /-> e : σ = 1 -/ simp [e]
    --> e : ¬σ = 1
    obtain ⟨i, hi⟩ : ∃ i, σ i ≠ i := by by_contra! k; /-> k : ∀ (i : Fin 10), σ i = i  ⊢ False -/ exact e (Equiv.ext k)
    have := ih _ (Equiv.Perm.card_support_swap_mul hi) _ rfl (fun j => (hs j).trans (Equiv.apply_swap_eq_self (hs i) _).symm) (x ∘ Equiv.swap i (σ i))
    --> this : ψ ((x ∘ ⇑(Equiv.swap i (σ i))) ∘ ⇑(Equiv.swap i (σ i) * σ)) = ↑↑(Equiv.Perm.sign (Equiv.swap i (σ i) * σ)) * ψ (x ∘ ⇑(Equiv.swap i (σ i)))
    rw [h i (σ i) hi.symm (by simpa [sp] using hs i)] at this
    --> this : ψ ((x ∘ ⇑(Equiv.swap i (σ i))) ∘ ⇑(Equiv.swap i (σ i) * σ)) = ↑↑(Equiv.Perm.sign (Equiv.swap i (σ i) * σ)) * -ψ x
    simpa [Function.comp_def, hi.symm] using this
  ext x; rw [← mul_div_cancel_left₀ (ψ x) (ord_pos sp).ne', mul_div_assoc]; nth_rw 1 [ord]
  --> x : Cf  ⊢ Anti ψ x = (∑ σ, wt sp σ ^ 2) * (ψ x / ord sp)
  rw [sum_mul, Anti]; refine sum_congr rfl fun σ _ => ?_
  --> σ : Equiv.Perm (Fin 10);  x✝ : σ ∈ univ
  --> ⊢ wt sp σ / ord sp * ψ (x ∘ ⇑(Equiv.symm σ)) = wt sp σ ^ 2 * (ψ x / ord sp)
  unfold wt; split_ifs with hs
  --> hs : ∀ (i : Fin 10), sp i = sp (σ i)
  --> ⊢ ↑↑(Equiv.Perm.sign σ) / ord sp * ψ (x ∘ ⇑(Equiv.symm σ)) = ↑↑(Equiv.Perm.sign σ) ^ 2 * (ψ x / ord sp)
  · have := k _ σ rfl hs (x ∘ σ.symm); simp only [Function.comp_assoc, Equiv.symm_comp_self, Function.comp_id] at this; rw [this]
    --> this : ψ x = ↑↑(Equiv.Perm.sign σ) * ψ (x ∘ ⇑(Equiv.symm σ))
    --> ⊢ … = ↑↑(Equiv.Perm.sign σ) ^ 2 * (↑↑(Equiv.Perm.sign σ) * ψ (x ∘ ⇑(Equiv.symm σ)) / ord sp)
    rcases Int.units_eq_one_or σ.sign with h | h <;> rw [h] <;> push_cast <;> ring
  --> hs : ¬∀ (i : Fin 10), sp i = sp (σ i)
  --> ⊢ 0 / ord sp * ψ (x ∘ ⇑(Equiv.symm σ)) = 0 ^ 2 * (ψ x / ord sp)
  · simp
lemma anti_wf {f} (h : f ∈ PSp) : ∃ T : Set Fn, T.Finite ∧ ∀ {n H} [NormedAddCommGroup H] [InnerProductSpace ℝ H] (F : CAR (Fin n × Bool) H) (e : Fin n → Fn),
    T ⊆ Submodule.span ℝ (Set.range e) → ∃ ψ ∈ F.sec sp, ∀ x, wf F e ψ x = Anti f x := by
  induction h using Submodule.span_induction with
  | mem x h =>
    --> x : Cf → ℝ;  h : x ∈ Set.range pf
    --> ⊢ ∃ T, T.Finite ∧ ∀ {n : ℕ} {H : Type} [inst : NormedAddCommGroup H] [inst_1 : InnerProductSpace ℝ H] (F : CAR (Fin n × Bool) H) (e : Fin n → Fn), … → ∃ ψ ∈ F.sec sp, ∀ (x_1 : Cf), wf F e ψ x_1 = Anti x x_1
    obtain ⟨f, rfl⟩ := h
    --> f : Fin 10 → Fn
    --> ⊢ ∃ T, T.Finite ∧ ∀ {n : ℕ} {H : Type} [inst : NormedAddCommGroup H] [inst_1 : InnerProductSpace ℝ H] (F : CAR (Fin n × Bool) H) (e : Fin n → Fn), … → ∃ ψ ∈ F.sec sp, ∀ (x : Cf), wf F e ψ x = Anti (pf f) x
    refine ⟨Set.range f, Set.finite_range f, fun F e h => ?_⟩
    --> n✝ : ℕ;  H✝ : Type;  F : CAR (Fin n✝ × Bool) H✝;  e : Fin n✝ → Fn
    --> h : Set.range f ⊆ ↑(Submodule.span ℝ (Set.range e))
    choose c hc using fun i => (Submodule.mem_span_range_iff_exists_fun ℝ).1 (h ⟨i, rfl⟩)
    --> c : Fin 10 → Fin n✝ → ℝ;  hc : ∀ (i : Fin 10), ∑ i_1, c i i_1 • e i_1 = f i
    refine ⟨∑ J : Fin 10 → Fin _, ((∏ i, c i (J i)) / ord sp) • F.v sp J, sum_mem fun J _ => Submodule.smul_mem _ _ (Submodule.subset_span ⟨J, rfl⟩), fun x => ?_⟩
    --> x : Cf  ⊢ wf F e (∑ J, ((∏ i, c i (J i)) / ord sp) • F.v sp J) x = Anti (pf f) x
    have k := fun J => F.v_sum sp J fun I => pf (fun i => e (I i)) x
    --> k : ∀ (J : Fin 10 → Fin n✝), ∑ I, ⟪F.v sp I, F.v sp J⟫ • pf (fun i => e (I i)) x = ∑ σ, wt sp σ • pf (fun i => e ((fun i => J (σ i)) i)) x
    simp only [smul_eq_mul] at k
    --> k : ∀ (J : Fin 10 → Fin n✝), ∑ x_1, ⟪F.v sp x_1, F.v sp J⟫ * pf (fun i => e (x_1 i)) x = ∑ x_1, wt sp x_1 * pf (fun i => e (J (x_1 i))) x
    simp only [wf, inner_sum, inner_smul_right, sum_mul]; rw [sum_comm]; simp only [mul_assoc, ← mul_sum, k]
    --> ⊢ ∑ x_1, (∏ i, c i (x_1 i)) / ord sp * ∑ x_2, wt sp x_2 * pf (fun i => e (x_1 (x_2 i))) x = Anti (pf f) x
    simp only [mul_sum, Anti]; rw [sum_comm]; refine sum_congr rfl fun σ _ => ?_
    --> σ : Equiv.Perm (Fin 10);  x✝ : σ ∈ univ
    --> ⊢ ∑ x_1, (∏ i, c i (x_1 i)) / ord sp * (wt sp σ * pf (fun i => e (x_1 (σ i))) x) = wt sp σ / ord sp * pf f (x ∘ ⇑(Equiv.symm σ))
    simp only [pf, ← hc, SchwartzMap.sum_apply, Fintype.prod_sum, mul_sum]; refine sum_congr rfl fun J _ => ?_
    --> J : Fin 10 → Fin n✝;  x✝ : J ∈ univ
    --> ⊢ (∏ i, c i (J i)) / ord sp * (wt sp σ * ∏ x_1, (e (J (σ x_1))) (x x_1)) = wt sp σ / ord sp * ∏ i, (c i (J i) • e (J i)) ((x ∘ ⇑(Equiv.symm σ)) i)
    rw [← Equiv.prod_comp σ.symm fun i => e (J (σ i)) (x i)]; simp [prod_mul_distrib]; /-> ⊢ (∏ i, c i (J i)) / ord sp * (wt sp σ * ∏ x_1, (e (J x_1)) (x ((Equiv.symm σ) x_1))) = wt sp σ / ord sp * ((∏ i, c i (J i)) * ∏ x_1, (e (J x_1)) (x ((Equiv.symm σ) x_1))) -/ ring
  --> ⊢ ∃ T, T.Finite ∧ ∀ {n : ℕ} {H : Type} [inst : NormedAddCommGroup H] [inst_1 : InnerProductSpace ℝ H] (F : CAR (Fin n × Bool) H) (e : Fin n → Fn), … → ∃ ψ ∈ F.sec sp, ∀ (x : Cf), wf F e ψ x = Anti 0 x
  | zero => exact ⟨∅, Set.finite_empty, fun F e _ => ⟨0, zero_mem _, by simp [wf, Anti]⟩⟩
  | add f g _ _ a b =>
    --> g : Cf → ℝ;  hx✝ : f ∈ Submodule.span ℝ (Set.range pf);  hy✝ : g ∈ Submodule.span ℝ (Set.range pf)
    --> a : ∃ T, T.Finite ∧ ∀ {n : ℕ} {H : Type} [inst : NormedAddCommGroup H] [inst_1 : InnerProductSpace ℝ H] (F : CAR (Fin n × Bool) H) (e : Fin n → Fn), T ⊆ ↑(Submodule.span ℝ (Set.range e)) → ∃ ψ ∈ F.sec sp, ∀ (x : Cf), wf F e ψ x = Anti f x
    --> b : ∃ T, T.Finite ∧ ∀ {n : ℕ} {H : Type} [inst : NormedAddCommGroup H] [inst_1 : InnerProductSpace ℝ H] (F : CAR (Fin n × Bool) H) (e : Fin n → Fn), T ⊆ ↑(Submodule.span ℝ (Set.range e)) → ∃ ψ ∈ F.sec sp, ∀ (x : Cf), wf F e ψ x = Anti g x
    --> ⊢ ∃ T, T.Finite ∧ ∀ {n : ℕ} {H : Type} [inst : NormedAddCommGroup H] [inst_1 : InnerProductSpace ℝ H] (F : CAR (Fin n × Bool) H) (e : Fin n → Fn), … → ∃ ψ ∈ F.sec sp, ∀ (x : Cf), wf F e ψ x = Anti (f + g) x
    obtain ⟨S, hS, a⟩ := a; obtain ⟨T, hT, b⟩ := b
    --> S : Set Fn;  hS : S.Finite
    --> a : ∀ {n : ℕ} {H : Type} [inst : NormedAddCommGroup H] [inst_1 : InnerProductSpace ℝ H] (F : CAR (Fin n × Bool) H) (e : Fin n → Fn), S ⊆ ↑(Submodule.span ℝ (Set.range e)) → …
    --> T : Set Fn;  hT : T.Finite
    --> b : ∀ {n : ℕ} {H : Type} [inst : NormedAddCommGroup H] [inst_1 : InnerProductSpace ℝ H] (F : CAR (Fin n × Bool) H) (e : Fin n → Fn), T ⊆ ↑(Submodule.span ℝ (Set.range e)) → ∃ ψ ∈ F.sec sp, ∀ (x : Cf), wf F e ψ x = Anti g x
    refine ⟨S ∪ T, hS.union hT, fun F e h => ?_⟩
    --> n✝ : ℕ;  H✝ : Type;  F : CAR (Fin n✝ × Bool) H✝;  e : Fin n✝ → Fn
    --> h : S ∪ T ⊆ ↑(Submodule.span ℝ (Set.range e))
    obtain ⟨u, hu, a⟩ := a F e (Set.subset_union_left.trans h); obtain ⟨v, hv, b⟩ := b F e (Set.subset_union_right.trans h)
    --> u : H✝;  hu : u ∈ F.sec sp;  a : ∀ (x : Cf), wf F e u x = Anti f x;  v : H✝;  hv : v ∈ F.sec sp
    --> b : ∀ (x : Cf), wf F e v x = Anti g x
    simp only [wf, Anti] at a b ⊢
    --> a : ∀ (x : Cf), ∑ I, ⟪F.v sp I, u⟫ * pf (fun i => e (I i)) x = ∑ σ, wt sp σ / ord sp * f (x ∘ ⇑(Equiv.symm σ))
    --> b : ∀ (x : Cf), ∑ I, ⟪F.v sp I, v⟫ * pf (fun i => e (I i)) x = ∑ σ, wt sp σ / ord sp * g (x ∘ ⇑(Equiv.symm σ))
    --> ⊢ ∃ ψ ∈ F.sec sp, ∀ (x : Cf), ∑ I, ⟪F.v sp I, ψ⟫ * pf (fun i => e (I i)) x = ∑ σ, wt sp σ / ord sp * (f + g) (x ∘ ⇑(Equiv.symm σ))
    exact ⟨u + v, add_mem hu hv, fun x => by simp only [inner_add_right, add_mul, Pi.add_apply, mul_add, sum_add_distrib, a, b]⟩
  | smul c f _ a =>
    --> c : ℝ;  hx✝ : f ∈ Submodule.span ℝ (Set.range pf)
    --> a : ∃ T, T.Finite ∧ ∀ {n : ℕ} {H : Type} [inst : NormedAddCommGroup H] [inst_1 : InnerProductSpace ℝ H] (F : CAR (Fin n × Bool) H) (e : Fin n → Fn), T ⊆ ↑(Submodule.span ℝ (Set.range e)) → ∃ ψ ∈ F.sec sp, ∀ (x : Cf), wf F e ψ x = Anti f x
    --> ⊢ ∃ T, T.Finite ∧ ∀ {n : ℕ} {H : Type} [inst : NormedAddCommGroup H] [inst_1 : InnerProductSpace ℝ H] (F : CAR (Fin n × Bool) H) (e : Fin n → Fn), … → ∃ ψ ∈ F.sec sp, ∀ (x : Cf), wf F e ψ x = Anti (c • f) x
    obtain ⟨S, hS, a⟩ := a
    --> S : Set Fn;  hS : S.Finite
    --> a : ∀ {n : ℕ} {H : Type} [inst : NormedAddCommGroup H] [inst_1 : InnerProductSpace ℝ H] (F : CAR (Fin n × Bool) H) (e : Fin n → Fn), S ⊆ ↑(Submodule.span ℝ (Set.range e)) → …
    refine ⟨S, hS, fun F e h => ?_⟩
    --> n✝ : ℕ;  H✝ : Type;  F : CAR (Fin n✝ × Bool) H✝;  e : Fin n✝ → Fn
    --> h : S ⊆ ↑(Submodule.span ℝ (Set.range e))
    obtain ⟨u, hu, a⟩ := a F e h
    --> u : H✝;  hu : u ∈ F.sec sp;  a : ∀ (x : Cf), wf F e u x = Anti f x
    simp only [wf, Anti] at a ⊢
    --> a : ∀ (x : Cf), ∑ I, ⟪F.v sp I, u⟫ * pf (fun i => e (I i)) x = ∑ σ, wt sp σ / ord sp * f (x ∘ ⇑(Equiv.symm σ))
    --> ⊢ ∃ ψ ∈ F.sec sp, ∀ (x : Cf), ∑ I, ⟪F.v sp I, ψ⟫ * pf (fun i => e (I i)) x = ∑ σ, wt sp σ / ord sp * (c • f) (x ∘ ⇑(Equiv.symm σ))
    exact ⟨c • u, Submodule.smul_mem _ _ hu, fun x => by simp only [inner_smul_right, Pi.smul_apply, smul_eq_mul, mul_assoc, mul_left_comm (_ / _) c, ← mul_sum, a]⟩
lemma on_ex {T : Set Fn} (h : T.Finite) : ∃ n, ∃ e : Fin n → Fn, ON e ∧ T ⊆ Submodule.span ℝ (Set.range e) := by
  have := FiniteDimensional.span_of_finite ℝ h
  --> this : FiniteDimensional ℝ ↥(Submodule.span ℝ T)
  obtain ⟨b, hb⟩ := LinearMap.BilinForm.exists_orthogonal_basis (B := ip.compl₁₂ (Submodule.span ℝ T).subtype (Submodule.span ℝ T).subtype) ⟨fun _ _ => ip_comm _ _⟩
  --> b : Module.Basis (Fin (Module.finrank ℝ ↥(Submodule.span ℝ T))) ℝ ↥(Submodule.span ℝ T)
  --> hb : (LinearMap.compl₁₂ ip (Submodule.span ℝ T).subtype (Submodule.span ℝ T).subtype).IsOrthoᵢ ⇑b
  have p : ∀ a, 0 < ip (b a) (b a) := fun a => (ip_nonneg _).lt_of_ne' fun h => b.ne_zero a (Subtype.ext (ip_zero h))
  refine ⟨_, fun a => (√(ip (b a) (b a)))⁻¹ • (b a : Fn), fun a c => ?_, fun f hf => (Submodule.mem_span_range_iff_exists_fun ℝ).2 ⟨fun a => b.repr ⟨f, Submodule.subset_span hf⟩ a * √(ip (b a) (b a)), ?_⟩⟩
  --> a c : Fin (Module.finrank ℝ ↥(Submodule.span ℝ T))
  --> ⊢ (ip ((fun a => (√((ip ↑(b a)) ↑(b a)))⁻¹ • ↑(b a)) a)) ((fun a => (√((ip ↑(b a)) ↑(b a)))⁻¹ • ↑(b a)) c) = kd a c
  · by_cases k : a = c
    --> k : a = c
    · subst k; /-> ⊢ … (… a) = kd a a -/ simp [← mul_assoc, ← mul_inv, Real.mul_self_sqrt (p a).le, (p a).ne']
    --> k : ¬a = c
    · have : ip (b a) (b c) = 0 := hb k
      simp [this, kd, k]
  --> f : Fn;  hf : f ∈ T
  --> ⊢ ∑ i, (fun a => (b.repr ⟨f, ⋯⟩) a * √((ip ↑(b a)) ↑(b a))) i • (√((ip ↑(b i)) ↑(b i)))⁻¹ • ↑(b i) = f
  · simp only [smul_smul, fun a x => mul_inv_cancel_right₀ (Real.sqrt_pos.2 (p a)).ne' x]
    --> ⊢ ∑ x, (b.repr ⟨f, ⋯⟩) x • ↑(b x) = f
    simpa only [Submodule.coe_sum, Submodule.coe_smul] using congrArg Subtype.val (b.sum_repr ⟨f, Submodule.subset_span hf⟩)
abbrev Fock (n M : ℕ) := EuclideanSpace ℝ ((Fin n ⊕ Fin M) × Bool → Bool)
def CAR.res {n M H} [NormedAddCommGroup H] [InnerProductSpace ℝ H] (F : CAR ((Fin n ⊕ Fin M) × Bool) H) : CAR (Fin n × Bool) H :=
  ⟨fun p => F.a (.inl p.1, p.2), fun p => F.c (.inl p.1, p.2), F.o, fun _ => F.adj _, fun p q x => by rw [F.ac]; simp [kd, Prod.ext_iff], fun _ _ => F.aa _ _, fun _ => F.ao _, F.oo⟩
lemma lower_of (E l : ℝ) (M : ℕ) (S : Set Fn) (hS : S.Finite)
    (h : ∀ n (F : CAR ((Fin n ⊕ Fin M) × Bool) (Fock n M)) (e : Fin n → Fn), ON e → S ⊆ Submodule.span ℝ (Set.range e) → ∀ ψ ∈ F.res.sec sp, ⟪ψ, ψ⟫ = 1 → E ≤ En F.res e ψ + l * Ko F.res e ψ)
    (ψ) (hψ : Mol.IsState ψ) : E ≤ Mol.energy ψ + l * momentumCorrelation ψ := by
  obtain ⟨f, hf, c⟩ := dense2 hψ.1 hψ.2.1
  --> f : ℕ → Cf → ℝ;  hf : ∀ (n : ℕ), f n ∈ PSp;  c : Cv f ψ
  have c2 : Cv (fun n => Anti (f n)) (Anti ψ) := Cv.sum _ c.perm
  rw [anti_eq hψ.2.2.1] at c2
  --> c2 : Cv (fun n => Anti (f n)) ψ
  obtain ⟨t0, t1, t2⟩ := c2.lim
  --> t0 : Tendsto (fun n => ∫ (x : Cf), Anti (f n) x ^ 2) atTop (𝓝 (∫ (x : Cf), ψ x ^ 2))
  --> t1 : Tendsto (fun n => Mol.energy (Anti (f n))) atTop (𝓝 (Mol.energy ψ))
  --> t2 : Tendsto (fun n => momentumCorrelation (Anti (f n))) atTop (𝓝 (momentumCorrelation ψ))
  rw [← mul_one E, ← hψ.2.2.2]
  --> ⊢ E * ∫ (x : Fin 10 → Space), ψ x ^ 2 ≤ Mol.energy ψ + l * momentumCorrelation ψ
  refine le_of_tendsto_of_tendsto' (t0.const_mul E) (t1.add (t2.const_mul l)) fun m => ?_
  --> m : ℕ
  --> ⊢ E * ∫ (x : Cf), Anti (f m) x ^ 2 ≤ Mol.energy (Anti (f m)) + l * momentumCorrelation (Anti (f m))
  obtain ⟨T, hT, k⟩ := anti_wf (hf m)
  --> T : Set Fn;  hT : T.Finite
  --> k : ∀ {n : ℕ} {H : Type} [inst : NormedAddCommGroup H] [inst_1 : InnerProductSpace ℝ H] (F : CAR (Fin n × Bool) H) (e : Fin n → Fn), T ⊆ ↑(Submodule.span ℝ (Set.range e)) → ∃ ψ ∈ F.sec sp, ∀ (x : Cf), wf F e ψ x = Anti (f m) x
  obtain ⟨n, e, he, hs⟩ := on_ex (hS.union hT)
  --> n : ℕ;  e : Fin n → Fn;  he : ON e;  hs : S ∪ T ⊆ ↑(Submodule.span ℝ (Set.range e))
  obtain ⟨F⟩ := car_ex ((Fin n ⊕ Fin M) × Bool)
  --> F : CAR ((Fin n ⊕ Fin M) × Bool) (EuclideanSpace ℝ ((Fin n ⊕ Fin M) × Bool → Bool))
  obtain ⟨u, hu, k⟩ := k F.res e (Set.subset_union_right.trans hs)
  --> u : EuclideanSpace ℝ ((Fin n ⊕ Fin M) × Bool → Bool);  hu : u ∈ F.res.sec sp
  --> k : ∀ (x : Cf), wf F.res e u x = Anti (f m) x
  rw [← funext k]
  --> ⊢ E * ∫ (x : Cf), wf F.res e u x ^ 2 ≤ Mol.energy (wf F.res e u) + l * momentumCorrelation (wf F.res e u)
  by_cases z : u = 0
  --> z : u = 0
  · have : wf F.res e u = fun _ => 0 := by ext; /-> x✝ : Cf  ⊢ wf F.res e u x✝ = 0 -/ simp [wf, z]
    --> this : wf F.res e u = fun x => 0
    simp [this, Particles.energy, kinetic, momentumCorrelation]
  --> z : ¬u = 0
  have n1 : ⟪‖u‖⁻¹ • u, ‖u‖⁻¹ • u⟫ = 1 := by rw [real_inner_self_eq_norm_sq, norm_smul]; /-> ⊢ (‖‖u‖⁻¹‖ * ‖u‖) ^ 2 = 1 -/ simp [z]
  have n2 := Submodule.smul_mem _ ‖u‖⁻¹ hu
  --> n2 : ‖u‖⁻¹ • u ∈ F.res.sec sp
  have w := wf_all F.res e he n2 n1 ‖u‖
  --> w : ∫ (x : Cf), wf F.res e (‖u‖ • ‖u‖⁻¹ • u) x ^ 2 = ord sp * ‖u‖ ^ 2 ∧ Mol.energy (wf F.res e (‖u‖ • ‖u‖⁻¹ • u)) = ord sp * ‖u‖ ^ 2 * En F.res e (‖u‖⁻¹ • u) ∧ momentumCorrelation (wf F.res e (‖u‖ • ‖u‖⁻¹ • u)) = ord sp * ‖u‖ ^ 2 * Ko F.res e (‖u‖⁻¹ • u)
  rw [smul_inv_smul₀ (norm_ne_zero_iff.2 z)] at w
  --> w : ∫ (x : Cf), wf F.res e u x ^ 2 = ord sp * ‖u‖ ^ 2 ∧ Mol.energy (wf F.res e u) = … ∧ momentumCorrelation (wf F.res e u) = …
  rw [w.1, w.2.1, w.2.2]
  --> ⊢ E * (ord sp * ‖u‖ ^ 2) ≤ ord sp * ‖u‖ ^ 2 * En F.res e (‖u‖⁻¹ • u) + l * (ord sp * ‖u‖ ^ 2 * Ko F.res e (‖u‖⁻¹ • u))
  linarith [mul_le_mul_of_nonneg_left (h n F e he (Set.subset_union_left.trans hs) _ n2 n1) (mul_nonneg (ord_pos sp).le (sq_nonneg ‖u‖))]

lemma sch_wg {X : Type} [NormedAddCommGroup X] [NormedSpace ℝ X] (f : SchwartzMap Space X) : ∃ C, ∀ x, ‖f x‖ ≤ C * wg x :=
  ⟨_, fun x => (le_mul_inv_iff₀' (by positivity)).2 (by simpa only [norm_iteratedFDeriv_zero] using SchwartzMap.one_add_le_sup_seminorm_apply (𝕜 := ℝ) (m := (4,0)) (k := 4) (n := 0) le_rfl le_rfl f x)⟩
lemma pf_cv (f) : Cv (fun _ => pf f) (pf f) := by
  choose A hA using fun i => sch_wg (f i)
  --> A : Fin 10 → ℝ;  hA : ∀ (i : Fin 10) (x : Space), ‖(f i) x‖ ≤ A i * wg x
  choose B hB using fun i => sch_wg (SchwartzMap.fderivCLM ℝ _ _ (f i))
  --> B : Fin 10 → ℝ
  --> hB : ∀ (i : Fin 10) (x : Space), ‖((SchwartzMap.fderivCLM ℝ Space ℝ) (f i)) x‖ ≤ B i * wg x
  have a : ∀ i x, |f i x| ≤ max (A i) (B i) * wg x := fun i x => (hA i x).trans (mul_le_mul_of_nonneg_right (le_max_left _ _) (wg_pos x).le)
  have b : ∀ i k x, |Dk k (f i) x| ≤ max (A i) (B i) * wg x := fun i k x => ((fderiv ℝ (f i) x).unit_le_opNorm (ek k) (by simp [ek])).trans ((hB i x).trans (mul_le_mul_of_nonneg_right (le_max_right _ _) (wg_pos x).le))
  have k : ∀ g : Fin 10 → Fn, (∀ i x, |g i x| ≤ max (A i) (B i) * wg x) → ∀ x, |pf g x| ≤ (∏ i, max (A i) (B i)) * Wg x := fun g h x => by
    --> g : Fin 10 → Fn;  h : ∀ (i : Fin 10) (x : Space), |(g i) x| ≤ max (A i) (B i) * wg x;  x : Cf
    --> ⊢ |pf g x| ≤ (∏ i, max (A i) (B i)) * Wg x
    rw [pf, abs_prod, Wg, ← prod_mul_distrib]; /-> ⊢ ∏ x_1, |(g x_1) (x x_1)| ≤ ∏ x_1, max (A x_1) (B x_1) * wg (x x_1) -/ exact prod_le_prod (fun _ _ => abs_nonneg _) fun i _ => h _ _
  refine ⟨fun _ => pf_sm f, pf_sm f, ⟨∏ i, max (A i) (B i), ?_⟩, fun _ _ => tendsto_const_nhds⟩
  --> ⊢ ∀ (n : ℕ) (o : Option (Fin 10 × ℕ)) (x : Cf), |jet o (pf f) x| ≤ (∏ i, max (A i) (B i)) * Wg x
  rintro - (_ | z); /-> ⊢ ∀ (x : Cf), |jet none (pf f) x| ≤ (∏ i, max (A i) (B i)) * Wg x -/ exact k f a
  --> z : Fin 10 × ℕ  ⊢ ∀ (x : Cf), |jet (some z) (pf f) x| ≤ (∏ i, max (A i) (B i)) * Wg x
  rw [jet, pd_pf]; /-> ⊢ ∀ (x : Cf), |pf (Function.update f z.1 ((Dk z.2) (f z.1))) x| ≤ (∏ i, max (A i) (B i)) * Wg x -/ exact k _ fun i => by by_cases h : i = z.1 <;> simp [h, a, b]
lemma cut_cv {χ F} (h : Cv (fun _ => χ) χ) (k : Cv (fun _ => F) F) (h1 : χ 0 = 1) : Cv (fun n x => χ ((1 / (n + 1 : ℝ)) • x) * F x) F := by
  obtain ⟨A, hA⟩ := h.b; obtain ⟨B, hB⟩ := k.b
  --> A : ℝ;  hA : ∀ (n : ℕ) (o : Option (Fin 10 × ℕ)) (x : Cf), |jet o χ x| ≤ A * Wg x;  B : ℝ
  --> hB : ∀ (n : ℕ) (o : Option (Fin 10 × ℕ)) (x : Cf), |jet o F x| ≤ B * Wg x
  have a : ∀ o x, |jet o χ x| ≤ |A| := fun o x => (hA 0 o x).trans ((mul_le_mul_of_nonneg_right (le_abs_self A) (Wg_pos x).le).trans (mul_le_of_le_one_right (abs_nonneg _) (prod_le_one (fun _ _ => (wg_pos _).le) fun _ _ => wg_le _)))
  have b : ∀ o p y x, |jet o χ y * jet p F x| ≤ |A| * (B * Wg x) := fun o p y x => by rw [abs_mul]; /-> o p : Option (Fin 10 × ℕ);  y x : Cf  ⊢ |jet o χ y| * |jet p F x| ≤ |A| * (B * Wg x) -/ exact mul_le_mul (a o y) (hB 0 p x) (abs_nonneg _) (abs_nonneg _)
  have d : ∀ (t : ℝ) z x, jet (some z) (fun x => χ (t • x) * F x) x = jet none χ (t • x) * jet (some z) F x + t * (jet (some z) χ (t • x) * jet none F x) := fun t z x => by
    --> t : ℝ;  z : Fin 10 × ℕ;  x : Cf
    --> ⊢ jet (some z) (fun x => χ (t • x) * F x) x = jet none χ (t • x) * jet (some z) F x + t * (jet (some z) χ (t • x) * jet none F x)
    simp only [jet, pd]; erw [(((h.s'.d _).hasFDerivAt.comp x ((hasFDerivAt_id x).const_smul t)).mul (k.s'.d x).hasFDerivAt).fderiv]; simp; /-> ⊢ F x * (t * (fderiv ℝ χ (t • x)) (Pi.single z.1 (ek z.2))) = t * ((fderiv ℝ χ (t • x)) (Pi.single z.1 (ek z.2)) * F x) -/ ring
  have t0 := tendsto_one_div_add_atTop_nhds_zero_nat (𝕜 := ℝ)
  --> t0 : Tendsto (fun n => 1 / (↑n + 1)) atTop (𝓝 0)
  have t1 := fun o (x : Cf) => ((h.s'.cj o).tendsto _).comp (t0.smul_const x)
  --> t1 : ∀ (o : Option (Fin 10 × ℕ)) (x : Cf), Tendsto (jet o χ ∘ fun x_1 => (1 / (↑x_1 + 1)) • x) atTop (𝓝 (jet o χ (0 • x)))
  refine ⟨fun n => (h.s'.comp (contDiff_id.const_smul _)).mul k.s', k.s', ⟨2 * |A| * B, ?_⟩, ?_⟩
  --> ⊢ ∀ (n : ℕ) (o : Option (Fin 10 × ℕ)) (x : Cf), |jet o (fun x => χ ((1 / (↑n + 1)) • x) * F x) x| ≤ 2 * |A| * B * Wg x
  · rintro n (_ | z) x
    --> n : ℕ;  x : Cf  ⊢ |jet none (fun x => χ ((1 / (↑n + 1)) • x) * F x) x| ≤ 2 * |A| * B * Wg x
    · exact (b none none _ x).trans (by linarith [(abs_nonneg _).trans (b none none x x)])
    --> n : ℕ;  z : Fin 10 × ℕ;  x : Cf
    --> ⊢ |jet (some z) (fun x => χ ((1 / (↑n + 1)) • x) * F x) x| ≤ 2 * |A| * B * Wg x
    · rw [d]; refine (abs_add_le _ _).trans ((add_le_add (b _ _ _ x) (?_ : _ ≤ |A| * (B * Wg x))).trans_eq (by ring))
      --> ⊢ |1 / (↑n + 1) * (jet (some z) χ ((1 / (↑n + 1)) • x) * jet none F x)| ≤ |A| * (B * Wg x)
      rw [abs_mul]; /-> ⊢ |1 / (↑n + 1)| * |jet (some z) χ ((1 / (↑n + 1)) • x) * jet none F x| ≤ |A| * (B * Wg x) -/ exact (mul_le_of_le_one_left (abs_nonneg _) (by rw [abs_of_pos (by positivity), div_le_one (by positivity)]; simp)).trans (b _ _ _ _)
  --> ⊢ ∀ (o : Option (Fin 10 × ℕ)) (x : Cf), Tendsto (fun n => jet o (fun x => χ ((1 / (↑n + 1)) • x) * F x) x) atTop (𝓝 (jet o F x))
  · rintro (_ | z) x
    --> x : Cf
    --> ⊢ Tendsto (fun n => jet none (fun x => χ ((1 / (↑n + 1)) • x) * F x) x) atTop (𝓝 (jet none F x))
    · simpa [jet, h1] using (t1 none x).mul_const (F x)
    --> z : Fin 10 × ℕ;  x : Cf
    --> ⊢ Tendsto (fun n => jet (some z) (fun x => χ ((1 / (↑n + 1)) • x) * F x) x) atTop (𝓝 (jet (some z) F x))
    · simp only [d]; /-> ⊢ Tendsto (fun n => jet none χ ((1 / (↑n + 1)) • x) * jet (some z) F x + 1 / (↑n + 1) * (jet (some z) χ ((1 / (↑n + 1)) • x) * jet none F x)) atTop (𝓝 (jet (some z) F x)) -/ simpa [jet, h1] using ((t1 none x).mul_const (jet (some z) F x)).add (t0.mul ((t1 (some z) x).mul_const (F x)))
lemma upper_of {ι H : Type} [DecidableEq ι] [Fintype ι] [NormedAddCommGroup H] [InnerProductSpace ℝ H] (F : CAR (ι × Bool) H) (e : ι → Fn) (he : ON e)
    {ψ} (h : ψ ∈ F.sec sp) (h1 : ⟪ψ, ψ⟫ = 1) (U : ℝ) (hU : En F e ψ < U) : ∃ ψ, Mol.IsState ψ ∧ Mol.energy ψ < U := by
  let B : ContDiffBump (0 : Space) := ⟨1, 2, by norm_num, by norm_num⟩
  obtain ⟨b, hb⟩ : ∃ b : Fn, ∀ x, b x = B x := ⟨B.hasCompactSupport.toSchwartzMap B.contDiff, fun _ => rfl⟩
  have c := cut_cv (F := wf F e ψ) (pf_cv fun _ => b) (Cv.sum _ fun _ => pf_cv _) (prod_eq_one fun _ _ => (hb _).trans (B.one_of_mem_closedBall (by simp [B])))
  --> c : Cv (fun n x => pf (fun x => b) ((1 / (↑n + 1)) • x) * wf F e ψ x) (wf F e ψ)
  obtain ⟨t0, t1, -⟩ := c.lim
  --> t0 : Tendsto (fun n => ∫ (x : Cf), (pf (fun x => b) ((1 / (↑n + 1)) • x) * wf F e ψ x) ^ 2) atTop (𝓝 (∫ (x : Cf), wf F e ψ x ^ 2))
  --> t1 : Tendsto (fun n => Mol.energy fun x => pf (fun x => b) ((1 / (↑n + 1)) • x) * wf F e ψ x) atTop (𝓝 (Mol.energy (wf F e ψ)))
  have w := wf_all F e he h h1 1
  --> w : ∫ (x : Cf), wf F e (1 • ψ) x ^ 2 = ord sp * 1 ^ 2 ∧ Mol.energy (wf F e (1 • ψ)) = ord sp * 1 ^ 2 * En F e ψ ∧ momentumCorrelation (wf F e (1 • ψ)) = ord sp * 1 ^ 2 * Ko F e ψ
  simp only [one_smul, one_pow, mul_one] at w
  --> w : ∫ (x : Cf), wf F e ψ x ^ 2 = ord sp ∧ Mol.energy (wf F e ψ) = ord sp * En F e ψ ∧ momentumCorrelation (wf F e ψ) = ord sp * Ko F e ψ
  obtain ⟨n, n0, n1⟩ := ((t0.eventually_const_lt (u := 0) (w.1 ▸ ord_pos sp)).and (t1.eventually_lt (t0.mul_const U) (by rw [w.1, w.2.1]; exact mul_lt_mul_of_pos_left hU (ord_pos sp)))).exists
  --> n : ℕ;  n0 : 0 < ∫ (x : Cf), (pf (fun x => b) ((1 / (↑n + 1)) • x) * wf F e ψ x) ^ 2
  --> n1 : (Mol.energy fun x => pf (fun x => b) ((1 / (↑n + 1)) • x) * wf F e ψ x) < (∫ (x : Cf), (pf (fun x => b) ((1 / (↑n + 1)) • x) * wf F e ψ x) ^ 2) * U
  have s := c.s n
  --> s : Sm fun x => pf (fun x => b) ((1 / (↑n + 1)) • x) * wf F e ψ x
  have tp : 0 < 1 / (n + 1 : ℝ) := by positivity
  generalize 1 / (n + 1 : ℝ) = t at n0 n1 s tp
  --> t : ℝ;  n0 : 0 < ∫ (x : Cf), (pf (fun x => b) (t • x) * wf F e ψ x) ^ 2
  --> n1 : (Mol.energy fun x => pf (fun x => b) (t • x) * wf F e ψ x) < (∫ (x : Cf), (pf (fun x => b) (t • x) * wf F e ψ x) ^ 2) * U
  --> s : Sm fun x => pf (fun x => b) (t • x) * wf F e ψ x;  tp : 0 < t
  obtain ⟨G, s, n0, n1, cs, pa⟩ : ∃ G, Sm G ∧ 0 < ∫ x, G x ^ 2 ∧ Mol.energy G < (∫ x, G x ^ 2) * U ∧ HasCompactSupport G ∧ Pauli 5 G := by
    refine ⟨_, s, n0, n1, HasCompactSupport.mul_right (HasCompactSupport.comp_smul (f := pf fun _ => b) (.intro (isCompact_closedBall 0 2) fun x hx => ?_) tp.ne'), fun i j a d x => ?_⟩
    --> x : Cf;  hx : x ∉ Metric.closedBall 0 2  ⊢ pf (fun x => b) x = 0
    · rw [mem_closedBall_zero_iff, pi_norm_le_iff_of_nonneg (by norm_num), not_forall] at hx
      --> hx : ∃ x_1, ¬‖x x_1‖ ≤ 2
      obtain ⟨i, hi⟩ := hx
      --> i : Fin 10;  hi : ¬‖x i‖ ≤ 2
      exact prod_eq_zero (mem_univ i) ((hb _).trans (B.zero_of_le_dist (by simp [B]; /-> ⊢ 2 ≤ ‖x i‖ -/ linarith)))
    --> i j : Fin 10;  a : i ≠ j;  d : ↑i < 5 ↔ ↑j < 5;  x : Fin 10 → Space
    --> ⊢ (fun x => pf (fun x => b) (t • x) * wf F e ψ x) (x ∘ ⇑(Equiv.swap i j)) = -(fun x => pf (fun x => b) (t • x) * wf F e ψ x) x
    · simp only [wf_pauli F e ψ i j a d, mul_neg]; congr 2; /-> ⊢ pf (fun x => b) (t • x ∘ ⇑(Equiv.swap i j)) = pf (fun x => b) (t • x) -/ exact Equiv.prod_comp (Equiv.swap i j) fun l => b (t • x l)
  obtain ⟨r, hr⟩ : ∃ r : ℝ, r^2 = (∫ x, G x ^ 2)⁻¹ := ⟨_, Real.sq_sqrt (by positivity)⟩
  refine ⟨fun x => r * G x, ⟨contDiff_const.mul s, cs.mul_left, fun i j a d x => by simp only [pa i j a d, mul_neg], by simp only [mul_pow, integral_const_mul, hr, inv_mul_cancel₀ n0.ne']⟩, lt_of_eq_of_lt ?_ ((inv_mul_lt_iff₀ n0).2 n1)⟩
  --> ⊢ (Mol.energy fun x => r * G x) = (∫ (x : Cf), G x ^ 2)⁻¹ * Mol.energy G
  rw [← hr, Particles.energy, Particles.energy, ← integral_const_mul]; congr 1; ext x
  --> x : Fin 10 → Space
  --> ⊢ kinetic Mol.mass (fun x => r * G x) x + Mol.potential x * (r * G x) ^ 2 = r ^ 2 * (kinetic Mol.mass G x + Mol.potential x * G x ^ 2)
  simp only [kinetic, fderiv_const_mul (s.d x), ContinuousLinearMap.smul_apply, smul_eq_mul, mul_pow, mul_div_assoc, ← mul_sum]; /-> ⊢ r ^ 2 * ∑ i, ∑ i_1, (fderiv ℝ G x) (Pi.single i (EuclideanSpace.single i_1 1)) ^ 2 / (2 * Mol.mass i) + Mol.potential x * (r ^ 2 * G x ^ 2) = r ^ 2 * (∑ i, ∑ k, (fderiv ℝ G x) (Pi.single i (EuclideanSpace.single k 1)) ^ 2 / (2 * Mol.mass i) + Mol.potential x * G x ^ 2) -/ ring
lemma finish (U E1 E2 l1 l2 lo hi : ℝ) (p1 : 0 < l1) (p2 : l2 < 0) (hU : ∃ ψ, Mol.IsState ψ ∧ Mol.energy ψ < U)
    (h1 : ∀ ψ, Mol.IsState ψ → E1 ≤ Mol.energy ψ + l1 * momentumCorrelation ψ) (h2 : ∀ ψ, Mol.IsState ψ → E2 ≤ Mol.energy ψ + l2 * momentumCorrelation ψ)
    (a : U + l1 * lo ≤ E1) (b : U + l2 * hi < E2) : Claim lo ∧ ¬Claim hi := by
  obtain ⟨φ, hφ, hU⟩ := hU
  --> φ : (Fin 10 → Space) → ℝ;  hφ : Mol.IsState φ;  hU : Mol.energy φ < U
  have bd : BddBelow (Mol.energy '' {ψ | Mol.IsState ψ}) := ⟨min E1 E2, by
    --> ⊢ min E1 E2 ∈ lowerBounds (Mol.energy '' {ψ | Mol.IsState ψ})
    rintro _ ⟨ψ, h, rfl⟩; rcases le_total (momentumCorrelation ψ) 0 with k | k
    --> ψ : (Fin 10 → Space) → ℝ;  h : ψ ∈ {ψ | Mol.IsState ψ};  k : momentumCorrelation ψ ≤ 0
    --> ⊢ min E1 E2 ≤ Mol.energy ψ
    exacts [min_le_of_left_le (by nlinarith [h1 ψ h]), min_le_of_right_le (by nlinarith [h2 ψ h])]⟩
  have g : Mol.groundEnergy < U := (csInf_le bd ⟨φ, hφ, rfl⟩).trans_lt hU
  have m : lo ∈ {a | ∃ ε > 0, ∀ ψ, Mol.IsState ψ → Mol.energy ψ ≤ Mol.groundEnergy + ε → a ≤ momentumCorrelation ψ} :=
    ⟨U - Mol.groundEnergy, by linarith, fun ψ h k => le_of_mul_le_mul_left (by linarith [h1 ψ h]) p1⟩
  have u : ∀ a ∈ {a | ∃ ε > 0, ∀ ψ, Mol.IsState ψ → Mol.energy ψ ≤ Mol.groundEnergy + ε → a ≤ momentumCorrelation ψ}, a ≤ (E2 - U) / l2 := by
    rintro a ⟨ε, hε, k⟩
    --> a ε : ℝ;  hε : ε > 0
    --> k : ∀ (ψ : (Fin 10 → Space) → ℝ), Mol.IsState ψ → Mol.energy ψ ≤ Mol.groundEnergy + ε → a ≤ momentumCorrelation ψ
    obtain ⟨_, ⟨ψ, h, rfl⟩, l⟩ := exists_lt_of_csInf_lt (s := Mol.energy '' {ψ | Mol.IsState ψ}) ⟨_, φ, hφ, rfl⟩ (lt_min g (lt_add_of_pos_right _ hε))
    --> ψ : (Fin 10 → Space) → ℝ;  h : ψ ∈ {ψ | Mol.IsState ψ}
    --> l : Mol.energy ψ < min U (sInf (Mol.energy '' {ψ | Mol.IsState ψ}) + ε)
    rw [lt_min_iff] at l; rw [le_div_iff_of_neg p2]; /-> l : Mol.energy ψ < U ∧ Mol.energy ψ < sInf (Mol.energy '' {ψ | Mol.IsState ψ}) + ε  ⊢ E2 - U ≤ a * l2 -/ nlinarith [k ψ h l.2.le, h2 ψ h, l.1]
  exact ⟨le_csSup ⟨_, u⟩ m, not_le.2 ((csSup_le ⟨_, m⟩ u).trans_lt (by rw [div_lt_iff_of_neg p2]; /-> ⊢ hi * l2 < E2 - U -/ linarith))⟩

end QC
end

/-! ## Pointwise bounds on sums of Gaussians, and products of geminals -/
noncomputable section
namespace QC
open Finset Real
open scoped RealInnerProductSpace

def R0 (n : ℕ) (c g : ℕ → ℝ) (s : ℝ) : ℝ := ∑ k ∈ range n, c k * exp (-g k * s)
lemma R0_taylor (n : ℕ) (c g : ℕ → ℝ) (hg : ∀ k < n, 0 ≤ g k) (a b s m : ℝ) (h1 : a ≤ s) (h2 : s ≤ b) :
    |R0 n c g s - R0 n c g a + (∑ k ∈ range n, c k * g k * exp (-g k * a)) * (s - a)| ≤ (∑ k ∈ range n, |c k| * g k ^ 2 * exp (-g k * a)) * (b - a)^2 := by
  simp only [R0, sum_mul, ← sum_sub_distrib, ← sum_add_distrib]
  --> ⊢ |∑ x ∈ range n, (c x * rexp (-g x * s) - c x * rexp (-g x * a) + c x * g x * rexp (-g x * a) * (s - a))| ≤ ∑ i ∈ range n, |c i| * g i ^ 2 * rexp (-g i * a) * (b - a) ^ 2
  refine (abs_sum_le_sum_abs _ _).trans (sum_le_sum fun k hk => ?_)
  --> k : ℕ;  hk : k ∈ range n
  --> ⊢ |c k * rexp (-g k * s) - c k * rexp (-g k * a) + c k * g k * rexp (-g k * a) * (s - a)| ≤ |c k| * g k ^ 2 * rexp (-g k * a) * (b - a) ^ 2
  have x0 : 0 ≤ g k * (s - a) := mul_nonneg (hg k (mem_range.1 hk)) (sub_nonneg.2 h1)
  have e : |exp (-(g k * (s - a))) - 1 + g k * (s - a)| ≤ (g k * (s - a))^2 := by
    generalize g k * (s - a) = x at x0
    --> x : ℝ;  x0 : 0 ≤ x  ⊢ |rexp (-x) - 1 + x| ≤ x ^ 2
    have := add_one_le_exp (-x)
    --> this : -x + 1 ≤ rexp (-x)
    have u : (x + 1) * exp (-x) ≤ 1 := by rw [exp_neg, mul_inv_le_iff₀ (exp_pos x), one_mul]; /-> ⊢ x + 1 ≤ rexp x -/ exact add_one_le_exp x
    rw [abs_of_nonneg (by linarith)]; /-> ⊢ rexp (-x) - 1 + x ≤ x ^ 2 -/ nlinarith
  calc _ = |c k * exp (-g k * a) * (exp (-(g k * (s - a))) - 1 + g k * (s - a))| := by
        rw [show -g k * s = -g k * a + -(g k * (s - a)) by ring, exp_add]; congr 1; /-> ⊢ c k * (rexp (-g k * a) * rexp (-(g k * (s - a)))) - c k * rexp (-g k * a) + … = … -/ ring
    _ ≤ |c k| * exp (-g k * a) * (g k * (b - a))^2 := by
        rw [abs_mul, abs_mul, abs_exp]; gcongr; /-> ⊢ |rexp (-(g k * (s - a))) - 1 + g k * (s - a)| ≤ (g k * (b - a)) ^ 2 -/ exact e.trans (by have := hg k (mem_range.1 hk); /-> this : 0 ≤ g k  ⊢ (g k * (s - a)) ^ 2 ≤ (g k * (b - a)) ^ 2 -/ gcongr)
    _ = _ := by ring
lemma R0_tail (n : ℕ) (c g : ℕ → ℝ) (hg : ∀ k < n, 0 ≤ g k) (a s : ℝ) (h1 : a ≤ s) :
    |R0 n c g s| ≤ ∑ k ∈ range n, |c k| * exp (-g k * a) :=
  (abs_sum_le_sum_abs _ _).trans (sum_le_sum fun k hk => by
    --> ⊢ |c k * rexp (-g k * s)| ≤ |c k| * rexp (-g k * a)
    rw [abs_mul, abs_exp]; /-> ⊢ |c k| * rexp (-g k * s) ≤ |c k| * rexp (-g k * a) -/ exact mul_le_mul_of_nonneg_left (exp_le_exp.2 (by nlinarith [hg k (mem_range.1 hk)])) (abs_nonneg _))
lemma cover (r : ℕ → ℝ) (x : ℝ) (h : r 0 ≤ x) : ∀ n, r n ≤ x ∨ ∃ i < n, r i ≤ x ∧ x ≤ r (i+1)
  | 0 => .inl h
  | n + 1 => by
    rcases cover r x h n with k | ⟨i, hi, k⟩
    · exact (le_total (r (n+1)) x).imp id fun l => ⟨n, by omega, k, l⟩
    · exact .inr ⟨i, by omega, k⟩

def nodeU (a h d : ℝ) : ℝ := exp (a * (h * h / 4 - d * d))
def nodeL (a h d : ℝ) : ℝ := let D := 2 * a * h * (|d| + h); if D < 1 then exp (-a * (d * d)) * (1 - D * D * (1 / 8 + D / 18)) else 0
lemma nodeU_le {a} (ha : 0 ≤ a) (h x l : ℝ) (l0 : 0 ≤ l) (l1 : l ≤ 1) :
    exp (-a * x^2) ≤ (1 - l) * nodeU a h (x - l * h) + l * nodeU a h (x + (1 - l) * h) := by
  refine le_trans ?_ (convexOn_exp.2 (Set.mem_univ _) (Set.mem_univ _) (sub_nonneg.2 l1) l0 (by ring))
  --> ⊢ rexp (-a * x ^ 2) ≤ rexp ((1 - l) • (a * (h * h / 4 - (x - l * h) * (x - l * h))) + l • (a * (h * h / 4 - (x + (1 - l) * h) * (x + (1 - l) * h))))
  rw [exp_le_exp]; simp only [smul_eq_mul]; /-> ⊢ -a * x ^ 2 ≤ (1 - l) * … + l * … -/ nlinarith [mul_nonneg ha (sq_nonneg (h * (l - 1/2)))]
lemma nodeL_pos {a h} (ha : 0 ≤ a) (hh : 0 ≤ h) (d) : 0 ≤ nodeL a h d := by
  have : 0 ≤ 2 * a * h * (|d| + h) := by positivity
  simp only [nodeL]; generalize 2 * a * h * (|d| + h) = D at *
  --> D : ℝ;  this : 0 ≤ D  ⊢ 0 ≤ if D < 1 then rexp (-a * (d * d)) * (1 - D * D * (1 / 8 + D / 18)) else 0
  split_ifs; /-> h✝ : D < 1  ⊢ 0 ≤ rexp (-a * (d * d)) * (1 - D * D * (1 / 8 + D / 18)) -/ exacts [mul_nonneg (exp_pos _).le (by nlinarith [mul_self_nonneg D]), le_rfl]
lemma nodeL_le {a h} (ha : 0 ≤ a) (hh : 0 ≤ h) (x l : ℝ) (l0 : 0 ≤ l) (l1 : l ≤ 1) :
    (1 - l) * nodeL a h (x - l * h) + l * nodeL a h (x + (1 - l) * h) ≤ exp (-a * x^2) := by
  obtain ⟨E, hE⟩ : ∃ E, E = 2 * a * h * x := ⟨_, rfl⟩
  have b : ∀ t : ℝ, |t| ≤ 1 → |E| ≤ 2 * a * h * (|x + t * h| + h) := fun t ht => by
    --> t : ℝ;  ht : |t| ≤ 1  ⊢ |E| ≤ 2 * a * h * (|x + t * h| + h)
    rw [hE, abs_mul, abs_of_nonneg (by positivity)]; gcongr
    --> ⊢ |x| ≤ |x + t * h| + h
    have := abs_sub (x + t * h) (t * h); rw [add_sub_cancel_right, abs_mul, abs_of_nonneg hh] at this; /-> this : |x| ≤ |x + t * h| + |t| * h -/ nlinarith
  have t1 : |-l| ≤ 1 := by rw [abs_le]; /-> ⊢ -1 ≤ -l ∧ -l ≤ 1 -/ constructor <;> linarith
  have t2 : |1 - l| ≤ 1 := by rw [abs_le]; /-> ⊢ -1 ≤ 1 - l ∧ 1 - l ≤ 1 -/ constructor <;> linarith
  rw [show x - l * h = x + -l * h by ring]
  --> ⊢ (1 - l) * nodeL a h (x + -l * h) + l * nodeL a h (x + (1 - l) * h) ≤ rexp (-a * x ^ 2)
  by_cases e1 : 1 ≤ |E|
  --> e1 : 1 ≤ |E|
  · simp only [nodeL, if_neg (e1.trans (b _ t1)).not_gt, if_neg (e1.trans (b _ t2)).not_gt]; /-> ⊢ (1 - l) * 0 + l * 0 ≤ rexp (-a * x ^ 2) -/ simp [(exp_pos _).le]
  --> e1 : ¬1 ≤ |E|
  have E0 := abs_nonneg E
  --> E0 : 0 ≤ |E|
  obtain ⟨q, hq⟩ : ∃ q, q = |E| * |E| * (1/8 + |E| / 18) := ⟨_, rfl⟩
  have q0 : 0 ≤ q := by rw [hq]; /-> ⊢ 0 ≤ |E| * |E| * (1 / 8 + |E| / 18) -/ positivity
  have q1 : 0 ≤ 1 - q := by rw [hq]; /-> ⊢ 0 ≤ 1 - |E| * |E| * (1 / 8 + |E| / 18) -/ nlinarith [mul_self_nonneg |E|]
  have k : ∀ t : ℝ, |t| ≤ 1 → nodeL a h (x + t * h) ≤ exp (-a * x^2) * (1 - E * t + 4 * t^2 * q) * (1 - q) := fun t ht => by
    --> t : ℝ;  ht : |t| ≤ 1
    --> ⊢ nodeL a h (x + t * h) ≤ rexp (-a * x ^ 2) * (1 - E * t + 4 * t ^ 2 * q) * (1 - q)
    have u : |-(E * t)| ≤ |E| := by rw [abs_neg, abs_mul]; /-> ⊢ |E| * |t| ≤ |E| -/ exact mul_le_of_le_one_right E0 ht
    have v := (abs_le.1 (exp_bound (u.trans (not_le.1 e1).le) (n := 3) (by norm_num))).2
    --> v : rexp (-(E * t)) - ∑ m ∈ range 3, (-(E * t)) ^ m / ↑m.factorial ≤ |(-(E * t))| ^ 3 * (↑(Nat.succ 3) / (↑(Nat.factorial 3) * ↑3))
    rw [pow_succ, sq_abs] at v
    --> v : … ≤ (-(E * t)) ^ 2 * |(-(E * t))| * …
    have w := mul_le_mul_of_nonneg_left u (sq_nonneg (E * t))
    --> w : (E * t) ^ 2 * |(-(E * t))| ≤ (E * t) ^ 2 * |E|
    generalize |-(E * t)| = y at v w
    --> y : ℝ;  v : … ≤ (-(E * t)) ^ 2 * y * …;  w : (E * t) ^ 2 * y ≤ (E * t) ^ 2 * |E|
    norm_num [sum_range_succ, Nat.factorial] at v
    --> v : rexp (-(E * t)) ≤ (E * t) ^ 2 * y * (2 / 9) + (1 + -(E * t) + (E * t) ^ 2 / 2)
    refine le_trans (b := exp (-a * ((x + t * h) * (x + t * h))) * (1 - q)) ?_ (mul_le_mul_of_nonneg_right ?_ q1)
    --> ⊢ nodeL a h (x + t * h) ≤ rexp (-a * ((x + t * h) * (x + t * h))) * (1 - q)
    · have := b t ht
      --> this : |E| ≤ 2 * a * h * (|x + t * h| + h)
      simp only [nodeL]; split_ifs; rw [hq]; gcongr; /-> h✝ : ¬2 * a * h * (|x + t * h| + h) < 1  ⊢ 0 ≤ rexp (-a * ((x + t * h) * (x + t * h))) * (1 - q) -/ positivity
    --> ⊢ rexp (-a * ((x + t * h) * (x + t * h))) ≤ rexp (-a * x ^ 2) * (1 - E * t + 4 * t ^ 2 * q)
    · refine le_trans (b := exp (-a * x^2) * exp (-(E * t))) ?_ (mul_le_mul_of_nonneg_left ?_ (exp_pos _).le)
      --> ⊢ rexp (-a * ((x + t * h) * (x + t * h))) ≤ rexp (-a * x ^ 2) * rexp (-(E * t))
      · rw [← exp_add, exp_le_exp, hE]; /-> ⊢ -a * ((x + t * h) * (x + t * h)) ≤ -a * x ^ 2 + -(2 * a * h * x * t) -/ nlinarith [mul_nonneg ha (sq_nonneg (t * h))]
      --> ⊢ rexp (-(E * t)) ≤ 1 - E * t + 4 * t ^ 2 * q
      · rw [hq, abs_mul_abs_self]; /-> ⊢ rexp (-(E * t)) ≤ 1 - E * t + 4 * t ^ 2 * (E * E * (1 / 8 + |E| / 18)) -/ linarith
  have p := (exp_pos (-a * x^2)).le
  --> p : 0 ≤ rexp (-a * x ^ 2)
  linarith [mul_le_mul_of_nonneg_left (k _ t1) (sub_nonneg.2 l1), mul_le_mul_of_nonneg_left (k _ t2) l0, mul_nonneg p (sq_nonneg q), mul_nonneg (mul_nonneg p (mul_nonneg q0 q1)) (sq_nonneg (2 * l - 1))]
def node (c a h d : ℝ) : ℝ := if 0 < c then nodeU a h d else nodeL a h d
lemma gf_prod (a A x) : gf a (pt A) x = ∏ k ∈ range 3, exp (-a * (x (f3 k) - A k)^2) := by
  rw [gf, nsq, ← exp_sum, sum3]; simp [pt]; /-> ⊢ -(a * ((x.ofLp 0 - A 0) ^ 2 + (x.ofLp 1 - A 1) ^ 2 + (x.ofLp 2 - A 2) ^ 2)) = -(a * (x.ofLp 0 - A 0) ^ 2) + -(a * (x.ofLp 1 - A 1) ^ 2) + -(a * (x.ofLp 2 - A 2) ^ 2) -/ ring
lemma grid_le (n : ℕ) (c a : ℕ → ℝ) (A : ℕ → ℕ → ℝ) (ha : ∀ t < n, 0 ≤ a t) (lo hi : ℕ → ℝ) (m : ℕ → ℕ) (hm : ∀ k < 3, 0 < m k ∧ lo k < hi k) (B : ℝ)
    (T : ℕ → ℕ → ℕ → ℝ) (hT : ∀ k i t, T k i t = node (c t) (a t) ((hi k - lo k) / m k) (lo k + i * ((hi k - lo k) / m k) - A t k))
    (h : ∀ i < m 0 + 1, ∀ j < m 1 + 1, ∀ l < m 2 + 1, ∑ t ∈ range n, c t * T 0 i t * T 1 j t * T 2 l t < B)
    (x : Space) (hx : ∀ k < 3, lo k ≤ x (f3 k) ∧ x (f3 k) ≤ hi k) : ∑ t ∈ range n, c t * gf (a t) (pt (A t)) x ≤ B := by
  have hp : ∀ k < 3, 0 < (hi k - lo k) / m k := fun k hk => div_pos (sub_pos.2 (hm k hk).2) (Nat.cast_pos.2 (hm k hk).1)
  have : ∀ k < 3, ∃ i < m k, ∃ l : ℝ, 0 ≤ l ∧ l ≤ 1 ∧ x (f3 k) = lo k + (i + l) * ((hi k - lo k) / m k) := fun k hk => by
    --> k : ℕ;  hk : k < 3
    --> ⊢ ∃ i < m k, ∃ l, 0 ≤ l ∧ l ≤ 1 ∧ x.ofLp (f3 k) = lo k + (↑i + l) * ((hi k - lo k) / ↑(m k))
    have p := hp k hk
    --> p : 0 < (hi k - lo k) / ↑(m k)
    have e : m k * ((hi k - lo k) / m k) = hi k - lo k := mul_div_cancel₀ _ (Nat.cast_pos.2 (hm k hk).1).ne'
    generalize (hi k - lo k) / m k = d at p e
    --> d : ℝ;  p : 0 < d;  e : ↑(m k) * d = hi k - lo k
    --> ⊢ ∃ i < m k, ∃ l, 0 ≤ l ∧ l ≤ 1 ∧ x.ofLp (f3 k) = lo k + (↑i + l) * d
    obtain ⟨i, i1, i2, i3⟩ : ∃ i < m k, lo k + i * d ≤ x (f3 k) ∧ x (f3 k) ≤ lo k + (i + 1 : ℕ) * d := by
      refine (cover (fun i => lo k + i * d) _ (by simpa using (hx k hk).1) (m k)).elim (fun h => ?_) id
      --> h : lo k + ↑(m k) * d ≤ x.ofLp (f3 k)
      obtain ⟨j, hj⟩ := Nat.exists_eq_succ_of_ne_zero (hm k hk).1.ne'
      --> j : ℕ;  hj : m k = j.succ
      rw [hj] at h e; push_cast at h e ⊢; /-> h : lo k + (↑j + 1) * d ≤ x.ofLp (f3 k);  e : (↑j + 1) * d = hi k - lo k  ⊢ ∃ i < m k, lo k + ↑i * d ≤ x.ofLp (f3 k) ∧ x.ofLp (f3 k) ≤ lo k + (↑i + 1) * d -/ exact ⟨j, by omega, by linarith, by linarith [(hx k hk).2]⟩
    push_cast at i3
    --> i3 : x.ofLp (f3 k) ≤ lo k + (↑i + 1) * d
    exact ⟨i, i1, (x (f3 k) - lo k - i * d) / d, div_nonneg (by linarith) p.le, (div_le_one p).2 (by linarith), by field_simp; /-> ⊢ x.ofLp (f3 k) = lo k + (↑i * d + (x.ofLp (f3 k) - lo k - ↑i * d)) -/ ring⟩
  choose! i i1 l l0 l1 e using this
  --> i : ℕ → ℕ;  i1 : ∀ k < 3, i k < m k;  l : ℕ → ℝ;  l0 : ∀ k < 3, 0 ≤ l k;  l1 : ∀ k < 3, l k ≤ 1
  --> e : ∀ k < 3, x.ofLp (f3 k) = lo k + (↑(i k) + l k) * ((hi k - lo k) / ↑(m k))
  have cv : ∀ k < 3, ∀ f : ℕ → ℝ, (∀ j < m k + 1, f j ≤ B) → (1 - l k) * f (i k) + l k * f (i k + 1) ≤ B := fun k hk f hf => by
    --> k : ℕ;  hk : k < 3;  f : ℕ → ℝ;  hf : ∀ j < m k + 1, f j ≤ B
    --> ⊢ (1 - l k) * f (i k) + l k * f (i k + 1) ≤ B
    have := i1 k hk
    --> this : i k < m k
    nlinarith [hf (i k) (by omega), hf (i k + 1) (by omega), l0 k hk, l1 k hk]
  refine le_trans ?_ (cv 0 (by omega) _ fun i hi => cv 1 (by omega) _ fun j hj => cv 2 (by omega) _ fun l hl => (h i hi j hj l hl).le)
  simp only [mul_sum, ← sum_add_distrib]; refine sum_le_sum fun t ht => ?_
  --> t : ℕ;  ht : t ∈ range n  ⊢ (long)
  replace ha := ha t (mem_range.1 ht)
  --> ha : 0 ≤ a t  ⊢ (long)
  refine le_trans (b := c t * ∏ k ∈ range 3, ((1 - l k) * T k (i k) t + l k * T k (i k + 1) t)) ?_ (by rw [prod3]; apply le_of_eq; ring)
  --> ⊢ c t * gf (a t) (pt (A t)) x ≤ c t * ∏ k ∈ range 3, ((1 - l k) * T k (i k) t + l k * T k (i k + 1) t)
  have e1 : ∀ k < 3, lo k + i k * ((hi k - lo k) / m k) - A t k = x (f3 k) - A t k - l k * ((hi k - lo k) / m k) := fun k hk => by rw [e k hk]; /-> k : ℕ;  hk : k < 3  ⊢ lo k + ↑(i k) * ((hi k - lo k) / ↑(m k)) - A t k = lo k + (↑(i k) + l k) * ((hi k - lo k) / ↑(m k)) - A t k - l k * ((hi k - lo k) / ↑(m k)) -/ ring
  have e2 : ∀ k < 3, lo k + (i k + 1 : ℕ) * ((hi k - lo k) / m k) - A t k = x (f3 k) - A t k + (1 - l k) * ((hi k - lo k) / m k) := fun k hk => by rw [e k hk]; push_cast; /-> k : ℕ;  hk : k < 3  ⊢ lo k + (↑(i k) + 1) * ((hi k - lo k) / ↑(m k)) - A t k = lo k + (↑(i k) + l k) * ((hi k - lo k) / ↑(m k)) - A t k + (1 - l k) * ((hi k - lo k) / ↑(m k)) -/ ring
  rw [gf_prod]; simp only [hT, node]; split_ifs with hc
  --> hc : 0 < c t
  --> ⊢ c t * ∏ x_1 ∈ range 3, rexp (-a t * (x.ofLp (f3 x_1) - A t x_1) ^ 2) ≤ c t * ∏ x ∈ range 3, ((1 - l x) * nodeU (a t) ((hi x - lo x) / ↑(m x)) (lo x + ↑(i x) * ((hi x - lo x) / ↑(m x)) - A t x) + l x * nodeU (a t) ((hi x - lo x) / ↑(m x)) (lo x + ↑(i x + 1) * ((hi x - lo x) / ↑(m x)) - A t x))
  · refine mul_le_mul_of_nonneg_left (prod_le_prod (fun _ _ => (exp_pos _).le) fun k hk => ?_) hc.le
    --> k : ℕ;  hk : k ∈ range 3
    --> ⊢ rexp (-a t * (x.ofLp (f3 k) - A t k) ^ 2) ≤ (1 - l k) * nodeU (a t) ((hi k - lo k) / ↑(m k)) (lo k + ↑(i k) * ((hi k - lo k) / ↑(m k)) - A t k) + l k * nodeU (a t) ((hi k - lo k) / ↑(m k)) (lo k + ↑(i k + 1) * ((hi k - lo k) / ↑(m k)) - A t k)
    rw [mem_range] at hk; rw [e1 k hk, e2 k hk]; /-> hk : k < 3  ⊢ … ≤ (1 - l k) * nodeU (a t) ((hi k - lo k) / ↑(m k)) (x.ofLp (f3 k) - A t k - l k * ((hi k - lo k) / ↑(m k))) + l k * nodeU (a t) ((hi k - lo k) / ↑(m k)) (x.ofLp (f3 k) - A t k + (1 - l k) * ((hi k - lo k) / ↑(m k))) -/ exact nodeU_le ha _ _ _ (l0 k hk) (l1 k hk)
  --> hc : ¬0 < c t
  --> ⊢ c t * ∏ x_1 ∈ range 3, rexp (-a t * (x.ofLp (f3 x_1) - A t x_1) ^ 2) ≤ c t * ∏ x ∈ range 3, ((1 - l x) * nodeL (a t) ((hi x - lo x) / ↑(m x)) (lo x + ↑(i x) * ((hi x - lo x) / ↑(m x)) - A t x) + l x * nodeL (a t) ((hi x - lo x) / ↑(m x)) (lo x + ↑(i x + 1) * ((hi x - lo x) / ↑(m x)) - A t x))
  · refine mul_le_mul_of_nonpos_left (prod_le_prod (fun k hk => ?_) fun k hk => ?_) (not_lt.1 hc) <;> rw [mem_range] at hk
    --> k : ℕ;  hk : k < 3
    --> ⊢ 0 ≤ (1 - l k) * nodeL (a t) ((hi k - lo k) / ↑(m k)) (lo k + ↑(i k) * ((hi k - lo k) / ↑(m k)) - A t k) + l k * nodeL (a t) ((hi k - lo k) / ↑(m k)) (lo k + ↑(i k + 1) * ((hi k - lo k) / ↑(m k)) - A t k)
    · exact add_nonneg (mul_nonneg (sub_nonneg.2 (l1 k hk)) (nodeL_pos ha (hp k hk).le _)) (mul_nonneg (l0 k hk) (nodeL_pos ha (hp k hk).le _))
    --> k : ℕ;  hk : k < 3
    --> ⊢ (1 - l k) * nodeL (a t) ((hi k - lo k) / ↑(m k)) (lo k + ↑(i k) * ((hi k - lo k) / ↑(m k)) - A t k) + l k * nodeL (a t) ((hi k - lo k) / ↑(m k)) (lo k + ↑(i k + 1) * ((hi k - lo k) / ↑(m k)) - A t k) ≤ rexp (-a t * (x.ofLp (f3 k) - A t k) ^ 2)
    · rw [e1 k hk, e2 k hk]; /-> ⊢ (1 - l k) * nodeL (a t) ((hi k - lo k) / ↑(m k)) (x.ofLp (f3 k) - A t k - l k * ((hi k - lo k) / ↑(m k))) + l k * nodeL (a t) ((hi k - lo k) / ↑(m k)) (x.ofLp (f3 k) - A t k + (1 - l k) * ((hi k - lo k) / ↑(m k))) ≤ … -/ exact nodeL_le ha (hp k hk).le _ _ (l0 k hk) (l1 k hk)
lemma far_le {a} (ha : 0 ≤ a) (c : ℝ) (A lo hi : ℕ → ℝ) (x : Space) (hx : ∀ k < 3, lo k ≤ x (f3 k) ∧ x (f3 k) ≤ hi k) :
    c * gf a (pt A) x ≤ max c 0 * exp (-a * ∑ k ∈ range 3, (max (max (lo k - A k) (A k - hi k)) 0)^2) := by
  refine mul_le_mul (le_max_left _ _) ?_ (gf_pos _ _ _).le (le_max_right _ _)
  --> ⊢ gf a (pt A) x ≤ rexp (-a * ∑ k ∈ range 3, max (max (lo k - A k) (A k - hi k)) 0 ^ 2)
  rw [gf_prod, ← exp_sum, ← mul_sum, exp_le_exp]
  --> ⊢ -a * ∑ i ∈ range 3, (x.ofLp (f3 i) - A i) ^ 2 ≤ -a * ∑ k ∈ range 3, max (max (lo k - A k) (A k - hi k)) 0 ^ 2
  refine mul_le_mul_of_nonpos_left (sum_le_sum fun k hk => ?_) (by linarith)
  --> k : ℕ;  hk : k ∈ range 3  ⊢ max (max (lo k - A k) (A k - hi k)) 0 ^ 2 ≤ (x.ofLp (f3 k) - A k) ^ 2
  have := hx k (mem_range.1 hk)
  --> this : lo k ≤ x.ofLp (f3 k) ∧ x.ofLp (f3 k) ≤ hi k
  rw [← sq_abs (_ - _)]; /-> ⊢ max (max (lo k - A k) (A k - hi k)) 0 ^ 2 ≤ |x.ofLp (f3 k) - A k| ^ 2 -/ exact pow_le_pow_left₀ (le_max_right _ _) (max_le (max_le (by linarith [le_abs_self (x (f3 k) - A k)]) (by linarith [neg_le_abs (x (f3 k) - A k)])) (abs_nonneg _)) 2

def hw (a b : ℕ) : ℝ := if a = b then 1 / 2 else 1
lemma tri_sum (n : ℕ) (f : ℕ → ℕ → ℝ) : ∑ a ∈ range n, ∑ b ∈ range n, f a b = ∑ a ∈ range n, ∑ b ∈ range (a+1), hw a b * (f a b + f b a) := by
  induction n with
  | zero => simp
  | succ n ih =>
    rw [sum_range_succ (fun a => ∑ b ∈ range (a+1), hw a b * (f a b + f b a)), ← ih, sum_range_succ (fun b => hw n b * _)]
    rw [sum_congr rfl fun b (h : b ∈ range n) => show hw n b * (f n b + f b n) = f n b + f b n by simp [hw, (mem_range.1 h).ne']]
    simp only [sum_range_succ, sum_add_distrib, hw, if_true]; ring
lemma bil_sum (B : Bil) (n m : ℕ) (c d : ℕ → ℝ) (f g : ℕ → Fn) :
    B (∑ a ∈ range n, c a • f a) (∑ b ∈ range m, d b • g b) = ∑ a ∈ range n, c a * ∑ b ∈ range m, d b * B (f a) (g b) := by
  rw [LinearMap.map_sum₂]; simp only [LinearMap.map_smul₂]; /-> ⊢ ∑ x ∈ range n, c x • (B (f x)) (∑ b ∈ range m, d b • g b) = … -/ simp only [map_sum, map_smul, smul_eq_mul]
lemma bil_l (B : Bil) {α} (s : Finset α) (c : α → ℝ) (f : α → Fn) (g) : B (∑ a ∈ s, c a • f a) g = ∑ a ∈ s, c a * B (f a) g := by simp
lemma bil_r (B : Bil) {α} (s : Finset α) (c : α → ℝ) (f : α → Fn) (g) : B g (∑ a ∈ s, c a • f a) = ∑ a ∈ s, c a * B g (f a) := by simp
lemma chol_on (n : ℕ) (e f : ℕ → Fn) (L : ℕ → ℕ → ℝ) (h0 : ∀ i < n, L i i ≠ 0) (h1 : ∀ i < n, f i = ∑ k ∈ range (i+1), L i k • e k)
    (h2 : ∀ i < n, ∀ j ≤ i, ip (f i) (f j) = ∑ k ∈ range (j+1), L j k * L i k) : ON fun i : Fin n => e i := by
  have u : ∀ m ≤ n, ∀ x y : ℕ → ℝ, (∀ j < m, ∑ k ∈ range (j+1), L j k * x k = ∑ k ∈ range (j+1), L j k * y k) → ∀ j < m, x j = y j := fun m hm x y h j => by
    --> m : ℕ;  hm : m ≤ n;  x y : ℕ → ℝ
    --> h : ∀ j < m, ∑ k ∈ range (j + 1), L j k * x k = ∑ k ∈ range (j + 1), L j k * y k;  j : ℕ
    --> ⊢ j < m → x j = y j
    induction j using Nat.strong_induction_on with | _ j ih => ?_
    --> ih : ∀ m_1 < j, m_1 < m → x m_1 = y m_1
    intro hj; have := h j hj
    --> hj : j < m;  this : ∑ k ∈ range (j + 1), L j k * x k = ∑ k ∈ range (j + 1), L j k * y k
    rw [sum_range_succ, sum_range_succ, sum_congr rfl fun k hk => by rw [ih k (mem_range.1 hk) ((mem_range.1 hk).trans hj)]] at this
    --> this : ∑ k ∈ range j, L j k * y k + L j j * x j = ∑ x ∈ range j, L j x * y x + L j j * y j
    exact mul_left_cancel₀ (h0 j (by omega)) (add_left_cancel this)
  have a : ∀ i < n, ∀ j < i + 1, ip (f i) (e j) = L i j := fun i hi => u _ hi _ _ fun j hj => by
    --> i : ℕ;  hi : i < n;  j : ℕ;  hj : j < i.succ
    --> ⊢ ∑ k ∈ range (j + 1), L j k * (ip (f i)) (e k) = ∑ k ∈ range (j + 1), L j k * L i k
    rw [← h2 i hi j (by omega), h1 j (by omega), bil_r]
  have b : ∀ i, i < n → ∀ j ≤ i, ip (e i) (e j) = kd i j := fun i => by
    --> i : ℕ  ⊢ i < n → ∀ j ≤ i, (ip (e i)) (e j) = kd i j
    induction i using Nat.strong_induction_on with | _ i ih => ?_
    --> ih : ∀ m < i, m < n → ∀ j ≤ m, (ip (e m)) (e j) = kd m j
    intro hi j
    --> hi : i < n;  j : ℕ  ⊢ j ≤ i → (ip (e i)) (e j) = kd i j
    induction j using Nat.strong_induction_on with | _ j ih2 => ?_
    --> ih2 : ∀ m < j, m ≤ i → (ip (e i)) (e m) = kd i m
    intro hj
    --> hj : j ≤ i
    have : ∑ k ∈ range (i+1), L i k * ip (e k) (e j) = ∑ k ∈ range (i+1), L i k * kd k j := by
      rw [← bil_l, ← h1 i hi, a i hi j (by omega)]; /-> ⊢ L i j = ∑ k ∈ range (i + 1), L i k * kd k j -/ simp [kd, hj]
    have c : ∀ k ∈ range i, L i k * ip (e k) (e j) = L i k * kd k j := fun k hk => by
      --> k : ℕ;  hk : k ∈ range i  ⊢ L i k * (ip (e k)) (e j) = L i k * kd k j
      rw [mem_range] at hk; congr 1
      --> hk : k < i  ⊢ (ip (e k)) (e j) = kd k j
      rcases le_total j k with l | l; /-> l : j ≤ k -/ exact ih k hk (by omega) j l
      --> l : k ≤ j
      rw [ip_comm, kd_comm]; rcases hj.lt_or_eq with m | rfl; /-> m : j < i  ⊢ (ip (e j)) (e k) = kd j k -/ exacts [ih j m (by omega) k l, ih2 k hk l]
    rw [sum_range_succ, sum_range_succ, sum_congr rfl c] at this
    --> this : ∑ x ∈ range i, L i x * kd x j + L i i * (ip (e i)) (e j) = ∑ x ∈ range i, L i x * kd x j + L i i * kd i j
    exact mul_left_cancel₀ (h0 i hi) (add_left_cancel this)
  intro i j; rw [show kd i j = kd i.1 j.1 by simp [kd, Fin.ext_iff]]
  --> i j : Fin n  ⊢ (ip ((fun i => e ↑i) i)) ((fun i => e ↑i) j) = kd ↑i ↑j
  rcases le_total j.1 i.1 with l | l; /-> l : ↑j ≤ ↑i -/ exact b i i.2 j l
  --> l : ↑i ≤ ↑j
  rw [ip_comm, kd_comm]; /-> ⊢ (ip ((fun i => e ↑i) j)) ((fun i => e ↑i) i) = kd ↑j ↑i -/ exact b j j.2 i l

section
variable {ι H : Type} [DecidableEq ι] [Fintype ι] [NormedAddCommGroup H] [InnerProductSpace ℝ H] (F : CAR (ι × Bool) H)
def gem (d : ι → ℝ) : H →ₗ[ℝ] H := ∑ p, d p • F.c (p,true) ∘ₗ F.c (p,false)
def eps (s : Bool) : ℝ := if s then 1 else -1
def gb (d : ι → ℝ) (p : ι) (s : Bool) (x : H) : H := (eps s * d p) • F.c (p,!s) x
lemma a_gem (d p s x) : F.a (p,s) (gem F d x) = gem F d (F.a (p,s) x) + gb F d p s x := by
  cases s <;> simp [gem, gb, eps, F.ac, kd, smul_sub, sum_add_distrib, apply_ite (F.c _)] <;> abel
lemma gem_step (d : ι → ℝ) (hd : ∑ p, d p * d p = 1) (ψ : H) (h : ∀ p s, d p ≠ 0 → F.a (p,s) ψ = 0) (h1 : ⟪ψ, ψ⟫ = 1) :
    ⟪gem F d ψ, gem F d ψ⟫ = 1 ∧ (∀ p q, F.g1 (gem F d ψ) p q = F.g1 ψ p q + 2 * (kd p q * d p ^ 2)) ∧
    ∀ p q r s, F.g2 (gem F d ψ) p q r s = F.g2 ψ p q r s + 2 * (kd q s * d q ^ 2 * F.g1 ψ p r) + 2 * (kd p r * d p ^ 2 * F.g1 ψ q s)
      - kd q r * d q ^ 2 * F.g1 ψ p s - kd p s * d p ^ 2 * F.g1 ψ q r + 2 * (kd q p * d p * (kd s r * d r)) := by
  let N (x : H) := ∀ p s, d p ≠ 0 → F.a (p,s) x = 0
  have n0 : N ψ := h
  have n1 : ∀ z x, N x → N (F.a z x) := fun z x h p s k => by rw [F.aa, h p s k]; /-> z : ι × Bool;  x : H;  h : N x;  p : ι;  s : Bool;  k : d p ≠ 0  ⊢ -(F.a z) 0 = 0 -/ simp
  have b1 : ∀ p s x y, N x → ⟪x, gb F d p s y⟫ = 0 := fun p s x y h => by
    --> p : ι;  s : Bool;  x y : H;  h : N x  ⊢ ⟪x, gb F d p s y⟫ = 0
    by_cases k : d p = 0; simp [gb, k]; /-> k : ¬d p = 0 -/ simp [gb, inner_smul_right, F.adj', h p _ k]
  have g1 : ∀ x y, N x → ⟪x, gem F d y⟫ = 0 := fun x y h => by
    --> x y : H;  h : N x  ⊢ ⟪x, (gem F d) y⟫ = 0
    rw [gem, LinearMap.sum_apply, inner_sum]; exact sum_eq_zero fun p _ => by
      --> p : ι;  x✝ : p ∈ univ  ⊢ ⟪x, (d p • F.c (p, true) ∘ₗ F.c (p, false)) y⟫ = 0
      by_cases k : d p = 0; simp [k]; simp [inner_smul_right, F.adj', h p _ k]
  have ab : ∀ q t p s x, F.a (q,t) (gb F d p s x) = (eps s * d p * (kd q p * kd t (!s))) • x - gb F d p s (F.a (q,t) x) := fun q t p s x => by
    --> q : ι;  t : Bool;  p : ι;  s : Bool;  x : H
    --> ⊢ (F.a (q, t)) (gb F d p s x) = (eps s * d p * (kd q p * kd t !s)) • x - gb F d p s ((F.a (q, t)) x)
    simp only [gb, map_smul, F.ac, kd_prod, smul_sub, smul_smul]
  have bg : ∀ p s x y, N x → ⟪gb F d p s x, gem F d y⟫ = 0 := fun p s x y h => by
    --> p : ι;  s : Bool;  x y : H;  h : N x  ⊢ ⟪gb F d p s x, (gem F d) y⟫ = 0
    rw [gb, real_inner_smul_left, F.adj, a_gem, inner_add_right, b1 _ _ _ _ h, g1 _ _ h]; /-> ⊢ eps s * d p * (0 + 0) = 0 -/ simp
  have bb : ∀ p s q t x y, N x → ⟪gb F d p s x, gb F d q t y⟫ = kd s t * (kd p q * d p ^ 2) * ⟪x, y⟫ := fun p s q t x y h => by
    --> p : ι;  s : Bool;  q : ι;  t : Bool;  x y : H;  h : N x
    --> ⊢ ⟪gb F d p s x, gb F d q t y⟫ = kd s t * (kd p q * d p ^ 2) * ⟪x, y⟫
    rw [gb, real_inner_smul_left, F.adj, ab, inner_sub_right, b1 _ _ _ _ h, inner_smul_right]
    --> ⊢ eps s * d p * (eps t * d q * (kd p q * kd (!s) !t) * ⟪x, y⟫ - 0) = kd s t * (kd p q * d p ^ 2) * ⟪x, y⟫
    by_cases k : p = q <;> cases s <;> cases t <;> simp [k, kd, eps] <;> ring
  have gg : ∀ x y, N x → ⟪gem F d x, gem F d y⟫ = ⟪x, y⟫ := fun x y h => by
    --> x y : H;  h : N x  ⊢ ⟪(gem F d) x, (gem F d) y⟫ = ⟪x, y⟫
    nth_rw 1 [gem]; rw [LinearMap.sum_apply, sum_inner]
    --> ⊢ ∑ i, ⟪(d i • F.c (i, true) ∘ₗ F.c (i, false)) x, (gem F d) y⟫ = ⟪x, y⟫
    simp [inner_smul_left, F.adj, a_gem, ab, inner_add_right, inner_sub_right, inner_smul_right, b1 _ _ _ _ h, g1 _ _ h, eps, ← mul_assoc, ← sum_mul, hd]
  have b2 := fun p s x y h => (real_inner_comm _ _).trans (b1 p s x y h)
  --> b2 : ∀ (p : ι) (s : Bool) (x y : H), N x → ⟪gb F d p s y, x⟫ = 0
  have g2 := fun x y h => (real_inner_comm _ _).trans (g1 x y h)
  --> g2 : ∀ (x y : H), N x → ⟪(gem F d) y, x⟫ = 0
  have bg2 := fun p s x y h => (real_inner_comm _ _).trans (bg p s x y h)
  --> bg2 : ∀ (p : ι) (s : Bool) (x y : H), N x → ⟪(gem F d) y, gb F d p s x⟫ = 0
  have n2 := fun z => n1 z _ n0
  --> n2 : ∀ (z : ι × Bool), N ((F.a z) ψ)
  have n3 := fun z w => n1 z _ (n2 w)
  --> n3 : ∀ (z w : ι × Bool), N ((F.a z) ((F.a w) ψ))
  clear_value N
  refine ⟨(gg _ _ n0).trans h1, fun p q => ?_, fun p q r s => ?_⟩
  --> p q : ι  ⊢ F.g1 ((gem F d) ψ) p q = F.g1 ψ p q + 2 * (kd p q * d p ^ 2)
  all_goals
    simp only [CAR.g1, CAR.g2, a_gem, ab, map_add, inner_add_left, inner_add_right, inner_sub_left, inner_sub_right, real_inner_smul_left, inner_smul_right]
    simp only [b1, g1, b2, g2, bg, bg2, bb, gg, n0, n2, n3, h1]
    simp only [Fintype.sum_bool, kd_self, kd_tf, kd_ft, Bool.not_true, Bool.not_false, eps, if_true, Bool.false_eq_true, if_false]; ring
def apsg (d : ℕ → ι → ℝ) : ℕ → H
  | 0 => F.o
  | k + 1 => gem F (d k) (apsg d k)
lemma apsg_sec (d) : apsg F d 5 ∈ F.sec sp := by
  simp only [apsg, gem, LinearMap.sum_apply, LinearMap.smul_apply, LinearMap.comp_apply]
  --> ⊢ ∑ x, d 4 x • (F.c (x, true)) ((F.c (x, false)) (∑ x, d 3 x • (F.c (x, true)) ((F.c (x, false)) (∑ x, d 2 x • (F.c (x, true)) ((F.c (x, false)) (∑ x, d 1 x • (F.c (x, true)) ((F.c (x, false)) (∑ x, d 0 x • (F.c (x, true)) ((F.c (x, false)) F.o))))))))) ∈ F.sec sp
  simp only [map_sum, map_smul]
  --> ⊢ ∑ x, d 4 x • ∑ x_1, d 3 x_1 • ∑ x_2, d 2 x_2 • ∑ x_3, d 1 x_3 • ∑ x_4, d 0 x_4 • (F.c (x, true)) ((F.c (x, false)) ((F.c (x_1, true)) ((F.c (x_1, false)) ((F.c (x_2, true)) ((F.c (x_2, false)) ((F.c (x_3, true)) ((F.c (x_3, false)) ((F.c (x_4, true)) ((F.c (x_4, false)) F.o))))))))) ∈ F.sec sp
  refine sum_mem fun a _ => Submodule.smul_mem _ _ <| sum_mem fun b _ => Submodule.smul_mem _ _ <| sum_mem fun c _ => Submodule.smul_mem _ _ <| sum_mem fun e _ => Submodule.smul_mem _ _ <| sum_mem fun f _ => Submodule.smul_mem _ _ ?_
  --> a : ι;  x✝⁴ : a ∈ univ;  b : ι;  x✝³ : b ∈ univ;  c : ι;  x✝² : c ∈ univ;  e : ι;  x✝¹ : e ∈ univ
  --> f : ι;  x✝ : f ∈ univ
  --> ⊢ (F.c (a, true)) ((F.c (a, false)) ((F.c (b, true)) ((F.c (b, false)) ((F.c (c, true)) ((F.c (c, false)) ((F.c (e, true)) ((F.c (e, false)) ((F.c (f, true)) ((F.c (f, false)) F.o))))))))) ∈ F.sec sp
  let σ : Equiv.Perm (Fin 10) := ⟨![0,5,1,6,2,7,3,8,4,9], ![0,2,4,6,8,1,3,5,7,9], by decide, by decide⟩
  have := (F.sec sp).smul_mem (σ.sign : ℝ) (Submodule.subset_span ⟨![a,b,c,e,f,a,b,c,e,f], rfl⟩)
  --> this : ↑↑(Equiv.Perm.sign σ) • F.v sp ![a, b, c, e, f, a, b, c, e, f] ∈ F.sec sp
  rw [CAR.v, ← F.perm] at this; /-> this : (F.cre fun i => (![a, b, c, e, f, a, b, c, e, f] (σ i), sp (σ i))) ∈ F.sec sp -/ exact this
lemma apsg_en (e : ι → Fn) (d : ℕ → ι → ℝ) (n : ℕ) (hd : ∀ k < n, ∑ p, d k p * d k p = 1) (hs : ∀ k l p, k ≠ l → d k p ≠ 0 → d l p = 0)
    (w : Fn → Fn → Fn → Fn → ℝ) (hw : ∀ a b c d, w a b c d = w b a d c) :
    (∀ p s, (∀ k < n, d k p = 0) → F.a (p,s) (apsg F d n) = 0) ∧ ⟪apsg F d n, apsg F d n⟫ = 1 ∧ (∀ p q, F.g1 (apsg F d n) p q = kd p q * (2 * ∑ k ∈ range n, d k p ^ 2)) ∧
    1/2 * X2 F e (apsg F d n) w = ∑ k ∈ range n, (∑ p, ∑ q, d k p * d k q * w (e p) (e p) (e q) (e q) + 4 * ∑ p, ∑ q, d k p ^ 2 * (∑ l ∈ range k, d l q ^ 2) * w (e p) (e q) (e p) (e q) - 2 * ∑ p, ∑ q, d k p ^ 2 * (∑ l ∈ range k, d l q ^ 2) * w (e p) (e q) (e q) (e p)) := by
  induction n with
  --> hd : ∀ k < 0, ∑ p, d k p * d k p = 1
  --> ⊢ (∀ (p : ι) (s : Bool), (∀ k < 0, d k p = 0) → (F.a (p, s)) (apsg F d 0) = 0) ∧ ⟪apsg F d 0, apsg F d 0⟫ = 1 ∧ (∀ (p q : ι), F.g1 (apsg F d 0) p q = kd p q * (2 * ∑ k ∈ range 0, d k p ^ 2)) ∧ 1 / 2 * X2 F e (apsg F d 0) w = ∑ k ∈ range 0, …
  | zero => exact ⟨fun _ _ _ => F.ao _, F.oo, by simp [apsg, CAR.g1, F.ao], by simp [X2, apsg, CAR.g2, F.ao]⟩
  | succ n ih =>
    --> hd : ∀ k < n + 1, ∑ p, d k p * d k p = 1
    --> ⊢ (∀ (p : ι) (s : Bool), (∀ k < n + 1, d k p = 0) → (F.a (p, s)) (apsg F d (n + 1)) = 0) ∧ ⟪apsg F d (n + 1), apsg F d (n + 1)⟫ = 1 ∧ (∀ (p q : ι), F.g1 (apsg F d (n + 1)) p q = kd p q * (2 * ∑ k ∈ range (n + 1), d k p ^ 2)) ∧ 1 / 2 * X2 F e (apsg F d (n + 1)) w = ∑ k ∈ range (n + 1), …
    obtain ⟨i0, i1, i2, i3⟩ := ih fun k h => hd k (by omega)
    --> i0 : ∀ (p : ι) (s : Bool), (∀ k < n, d k p = 0) → (F.a (p, s)) (apsg F d n) = 0
    --> i1 : ⟪apsg F d n, apsg F d n⟫ = 1
    --> i2 : ∀ (p q : ι), F.g1 (apsg F d n) p q = kd p q * (2 * ∑ k ∈ range n, d k p ^ 2)
    --> i3 : 1 / 2 * X2 F e (apsg F d n) w = ∑ k ∈ range n, (∑ p, ∑ q, d k p * d k q * w (e p) (e p) (e q) (e q) + 4 * ∑ p, ∑ q, (d k p ^ 2 * ∑ l ∈ range k, d l q ^ 2) * w (e p) (e q) (e p) (e q) - 2 * ∑ p, ∑ q, (d k p ^ 2 * ∑ l ∈ range k, d l q ^ 2) * w (e p) (e q) (e q) (e p))
    obtain ⟨j1, j2, j3⟩ := gem_step F (d n) (hd n (by omega)) _ (fun p s h => i0 p s fun k hk => hs n k p hk.ne' h) i1
    --> j1 : ⟪(gem F (d n)) (apsg F d n), (gem F (d n)) (apsg F d n)⟫ = 1
    --> j2 : ∀ (p q : ι), F.g1 ((gem F (d n)) (apsg F d n)) p q = F.g1 (apsg F d n) p q + 2 * (kd p q * d n p ^ 2)
    --> j3 : ∀ (p q r s : ι), F.g2 ((gem F (d n)) (apsg F d n)) p q r s = F.g2 (apsg F d n) p q r s + 2 * (kd q s * d n q ^ 2 * F.g1 (apsg F d n) p r) + 2 * (kd p r * d n p ^ 2 * F.g1 (apsg F d n) q s) - kd q r * d n q ^ 2 * F.g1 (apsg F d n) p s - kd p s * d n p ^ 2 * F.g1 (apsg F d n) q r + 2 * (kd q p * d n p * (kd s r * d n r))
    refine ⟨fun p s h => by simp [apsg, a_gem, gb, h n, i0 p s fun k hk => h k (by omega)], j1, fun p q => by rw [apsg, j2, i2, sum_range_succ]; ring, ?_⟩
    --> ⊢ 1 / 2 * X2 F e (apsg F d (n + 1)) w = ∑ k ∈ range (n + 1), (∑ p, ∑ q, d k p * d k q * w (e p) (e p) (e q) (e q) + 4 * ∑ p, ∑ q, (d k p ^ 2 * ∑ l ∈ range k, d l q ^ 2) * w (e p) (e q) (e p) (e q) - 2 * ∑ p, ∑ q, (d k p ^ 2 * ∑ l ∈ range k, d l q ^ 2) * w (e p) (e q) (e q) (e p))
    rw [sum_range_succ, ← i3]; simp only [X2, apsg, j3, i2]
    obtain ⟨m, hm⟩ : ∃ m : ι → ℝ, ∀ p, ∑ k ∈ range n, d k p ^ 2 = m p := ⟨_, fun _ => rfl⟩
    simp only [hm, mul_add, mul_sub, sum_add_distrib, sum_sub_distrib]
    simp only [kd, ite_mul, mul_ite, zero_mul, mul_zero, one_mul, sum_ite_irrel, sum_const_zero, sum_ite_eq, sum_ite_eq', mem_univ, if_true]
    rw [sum_comm (f := fun p q => w (e p) (e q) (e p) (e q) * (2 * (d n q ^ 2 * (2 * m p)))), sum_comm (f := fun p q => w (e p) (e q) (e q) (e p) * (d n q ^ 2 * (2 * m p)))]
    simp only [sub_eq_add_neg, add_assoc]; congr 1
    simp only [mul_sum, ← sum_neg_distrib, ← sum_add_distrib]
    refine sum_congr rfl fun p _ => sum_congr rfl fun q _ => ?_
    --> p : ι;  x✝¹ : p ∈ univ;  q : ι;  x✝ : q ∈ univ  ⊢ (long)
    simp only [hw (e q) (e p)]; ring
end

end QC
end

/-! ## Inequalities that hold in every state -/
noncomputable section
namespace QC
open Finset MeasureTheory
open scoped RealInnerProductSpace TensorProduct MatrixOrder

def sgn (s : ℕ) : ℝ := if s = 0 then 1 else -1
lemma sgn_sq (s) : sgn s * sgn s = 1 := by unfold sgn; split_ifs <;> simp
def Bes {ι} (s : Finset ι) (f : ι → Fn) : Prop := ∀ c : ι → ℝ, ip (∑ a ∈ s, c a • f a) (∑ a ∈ s, c a • f a) ≤ ∑ a ∈ s, c a ^ 2
lemma Bes.le {ι} {s : Finset ι} {f} (h : Bes s f) (u : Fn) : ∑ a ∈ s, ip (f a) u ^ 2 ≤ ip u u := by
  have a := h fun a => ip (f a) u
  --> a : (ip (∑ a ∈ s, (ip (f a)) u • f a)) (∑ a ∈ s, (ip (f a)) u • f a) ≤ ∑ a ∈ s, (ip (f a)) u ^ 2
  have b := bil_l ip s (fun a => ip (f a) u) f u
  --> b : (ip (∑ a ∈ s, (ip (f a)) u • f a)) u = ∑ a ∈ s, (ip (f a)) u * (ip (f a)) u
  generalize ∑ a ∈ s, ip (f a) u • f a = v at a b
  --> v : Fn;  a : (ip v) v ≤ ∑ a ∈ s, (ip (f a)) u ^ 2
  --> b : (ip v) u = ∑ a ∈ s, (ip (f a)) u * (ip (f a)) u
  have := ip_nonneg (u - v)
  --> this : 0 ≤ (ip (u - v)) (u - v)
  simp only [map_sub, LinearMap.sub_apply, ip_comm u v, ← sq] at this b; /-> this : 0 ≤ (ip u) u - (ip v) u - ((ip v) u - (ip v) v);  b : (ip v) u = ∑ x ∈ s, (ip (f x)) u ^ 2 -/ linarith
lemma ON.bes {ι} [Fintype ι] [DecidableEq ι] {e : ι → Fn} (h : ON e) : Bes univ e := fun c => by simp [h _ _, kd, sq]
lemma ps_fac {ι} [Fintype ι] [DecidableEq ι] (Y : ι → ι → ℝ) (h : PS Y) (s : ∀ i j, Y i j = Y j i) : ∃ L : Matrix ι ι ℝ, ∀ i j, Y i j = ∑ n, L n i * L n j := by
  have : (Matrix.of Y).PosSemidef := .of_dotProduct_mulVec_nonneg (by ext i j; exact s j i) fun x => (h x).trans_eq (by
    --> x : ι → ℝ  ⊢ ∑ a, ∑ b, Y a b * (x a * x b) = star x ⬝ᵥ (Matrix.of Y).mulVec x
    simp only [dotProduct, Matrix.mulVec, mul_sum]; /-> ⊢ ∑ a, ∑ b, Y a b * (x a * x b) = ∑ x_1, ∑ i, star x x_1 * (Matrix.of Y x_1 i * x i) -/ exact sum_congr rfl fun _ _ => sum_congr rfl fun _ _ => by simp; /-> x✝³ : ι;  x✝² : x✝³ ∈ univ;  x✝¹ : ι;  x✝ : x✝¹ ∈ univ  ⊢ Y x✝³ x✝¹ * (x x✝³ * x x✝¹) = x x✝³ * (Y x✝³ x✝¹ * x x✝¹) -/ ring)
  obtain ⟨L, hL⟩ := CStarAlgebra.nonneg_iff_eq_star_mul_self.1 this.nonneg
  --> L : Matrix ι ι ℝ;  hL : Matrix.of Y = star L * L
  exact ⟨L, fun i j => congrFun (congrFun hL i) j⟩
lemma sq_sum {ι} (s : Finset ι) (c x : ι → ℝ) : (∑ a ∈ s, c a * x a)^2 = ∑ a ∈ s, ∑ b ∈ s, c a * c b * (x a * x b) := by
  rw [sq, sum_mul_sum]; simp only [mul_mul_mul_comm]
structure St where
  (n na nb : ℕ)
  e : Fin n → Fn
  he : ON e
  U : Fin na → Fin n → ℝ
  P : Fin nb → Fin n → Fin n → ℝ
  sg : Fin nb → ℕ
  sg2 : ∀ t, sg t < 2
  par : ∀ t a b, P t b a = sgn (sg t) * P t a b
  tr : ∑ t, ∑ a, U t a * U t a = 10
  con : ∀ a c, ∑ b, ∑ t, P t a b * P t c b = 9 * ∑ t, U t a * U t c
  gsq : ∀ X : Fin n → Fin n → ℝ, 0 ≤ ∑ t, ∑ p, (∑ q, X p q * U t q)^2 + ∑ a, ∑ b, ∑ c, ∑ d, X c a * X b d * ∑ t, P t a b * P t c d
  bos : ∀ (m : ℕ) (w f : Fin m → Fin n → ℝ), ∑ t, (∑ a, ∑ b, (∑ k, (w k a * f k b + w k b * f k a)) * P t a b)^2 ≤ 4 * (∑ k, ∑ a, f k a ^ 2) * ∑ t, ∑ k, (∑ a, w k a * U t a)^2
namespace St
variable (S : St)
def u (t : Fin S.na) : Fn := ∑ a, S.U t a • S.e a
def Pf (t : Fin S.nb) : Bil := ∑ a, ∑ b, S.P t a b • (ip (S.e a)).smulRight (ip (S.e b))
lemma Pf_eq (t f g) : S.Pf t f g = ∑ a, ∑ b, ip (S.e a) f * ip (S.e b) g * S.P t a b := by
  simp only [Pf, LinearMap.sum_apply]; /-> ⊢ ∑ x, ∑ d, ((S.P t x d • (ip (S.e x)).smulRight (ip (S.e d))) f) g = … -/ exact sum_congr rfl fun _ _ => sum_congr rfl fun _ _ => mul_comm _ _
lemma Pf_par (t f g) : S.Pf t g f = sgn (S.sg t) * S.Pf t f g := by
  simp only [Pf_eq, mul_sum]; rw [sum_comm]; /-> ⊢ ∑ y, ∑ x, (ip (S.e x)) g * (ip (S.e y)) f * S.P t x y = ∑ x, ∑ i, sgn (S.sg t) * ((ip (S.e x)) f * (ip (S.e i)) g * S.P t x i) -/ exact sum_congr rfl fun a _ => sum_congr rfl fun b _ => by rw [S.par t a b]; /-> a : Fin S.n;  x✝¹ : a ∈ univ;  b : Fin S.n;  x✝ : b ∈ univ  ⊢ (ip (S.e b)) g * (ip (S.e a)) f * (sgn (S.sg t) * S.P t a b) = sgn (S.sg t) * ((ip (S.e a)) f * (ip (S.e b)) g * S.P t a b) -/ ring
def X (w : Fn → Fn → Fn → Fn → ℝ) : ℝ := ∑ a, ∑ b, ∑ c, ∑ d, w (S.e a) (S.e b) (S.e c) (S.e d) * ∑ t, S.P t a b * S.P t c d
def W (K : Space → Space → ℝ) : ℝ := S.X fun a b c d => w2 K (mulF a c) (mulF b d)
def g (f h : Fn) : ℝ := ∑ t, ip f (S.u t) * ip h (S.u t)
def G (f g h k : Fn) : ℝ := ∑ t, S.Pf t f g * S.Pf t h k
lemma av (B : Bil) : ∑ t, B (S.u t) (S.u t) = ∑ a, ∑ b, B (S.e a) (S.e b) * ∑ t, S.U t a * S.U t b := by
  simp only [u, bil_l]; simp only [bil_r, mul_sum]; rw [sum_comm]; refine sum_congr rfl fun a _ => ?_
  --> a : Fin S.n;  x✝ : a ∈ univ
  --> ⊢ ∑ x, ∑ i, S.U x a * (S.U x i * (B (S.e a)) (S.e i)) = ∑ x, ∑ i, (B (S.e a)) (S.e x) * (S.U i a * S.U i x)
  rw [sum_comm]; /-> ⊢ ∑ y, ∑ x, S.U x a * (S.U x y * (B (S.e a)) (S.e y)) = ∑ x, ∑ i, (B (S.e a)) (S.e x) * (S.U i a * S.U i x) -/ exact sum_congr rfl fun _ _ => sum_congr rfl fun _ _ => by ring
lemma XP (x y : Fin S.n → Fin S.n → ℝ) : ∑ t, (∑ a, ∑ b, x a b * S.P t a b) * (∑ a, ∑ b, y a b * S.P t a b) = ∑ a, ∑ b, ∑ c, ∑ d, x a b * y c d * ∑ t, S.P t a b * S.P t c d := by
  simp only [sum_mul]; /-> ⊢ ∑ x_1, ∑ x_2, ∑ i, x x_2 i * S.P x_1 x_2 i * ∑ a, ∑ b, y a b * S.P x_1 a b = … -/ simp only [mul_sum, sum_comm (γ := Fin S.nb) (α := Fin S.n), mul_mul_mul_comm (x _ _) (S.P _ _ _)]
lemma G_eq (f g h k) : S.G f g h k = S.X fun a b c d => ip a f * ip b g * (ip c h * ip d k) := by simp only [G, Pf_eq, XP, X]
def Pos : Prop := ∀ V K (c : ℝ), Adm V → Adm2 K → (∀ x : Cf, 0 ≤ ∑ i, ∑ j ∈ univ.erase i, K (x i) (x j) + ∑ i, V (x i) + c) → 0 ≤ S.W K + ∑ t, wip V (S.u t) (S.u t) + c
def En : ℝ := ∑ t, kin (S.u t) (S.u t) - ∑ t, wip Vn (S.u t) (S.u t) + 1/2 * S.W cou + nuclearRepulsion nuclei
def Ko : ℝ := 1/2 * ∑ k ∈ range 3, S.X fun a b c d => ip (Dk k a) c * ip b (Dk k d)
end St
def S4 {ι} [Fintype ι] (f : ι → ι → ι → ι → ℝ) : ℝ := ∑ a, ∑ b, ∑ c, ∑ d, f a b c d
lemma s12 {ι} [Fintype ι] (f : ι → ι → ι → ι → ℝ) : S4 f = S4 fun a b c d => f b a c d := sum_comm
lemma s23 {ι} [Fintype ι] (f : ι → ι → ι → ι → ℝ) : S4 f = S4 fun a b c d => f a c b d := sum_congr rfl fun _ _ => sum_comm
lemma s34 {ι} [Fintype ι] (f : ι → ι → ι → ι → ℝ) : S4 f = S4 fun a b c d => f a b d c := sum_congr rfl fun _ _ => sum_congr rfl fun _ _ => sum_comm
lemma s4c {ι} [Fintype ι] {f g : ι → ι → ι → ι → ℝ} (h : ∀ a b c d, f a b c d = g a b c d) : S4 f = S4 g := by simp only [S4, h]
lemma s4add {ι} [Fintype ι] (f g : ι → ι → ι → ι → ℝ) : S4 f + S4 g = S4 fun a b c d => f a b c d + g a b c d := by simp only [S4, sum_add_distrib]
lemma st_ex {n H} [NormedAddCommGroup H] [InnerProductSpace ℝ H] [FiniteDimensional ℝ H] (F : CAR (Fin n × Bool) H) (e : Fin n → Fn) (he : ON e) {ψ} (h : ψ ∈ F.sec sp) (h1 : ⟪ψ, ψ⟫ = 1) :
    ∃ S : St, Set.range S.e = Set.range e ∧ (∀ B : Bil, ∑ t, B (S.u t) (S.u t) = X1 F e ψ (B · ·)) ∧ ∀ w, S.X w = X2 F e ψ w := by
  obtain ⟨m, v, hv⟩ : ∃ m, ∃ v : Fin m → H, ∀ x y, ⟪x, y⟫ = ∑ i, ⟪x, v i⟫ * ⟪y, v i⟫ := ⟨_, stdOrthonormalBasis ℝ H, fun x y => by
    --> x y : H  ⊢ ⟪x, y⟫ = ∑ i, ⟪x, (stdOrthonormalBasis ℝ H) i⟫ * ⟪y, (stdOrthonormalBasis ℝ H) i⟫
    rw [← (stdOrthonormalBasis ℝ H).sum_inner_mul_inner]; /-> ⊢ ∑ i, ⟪x, (stdOrthonormalBasis ℝ H) i⟫ * ⟪(stdOrthonormalBasis ℝ H) i, y⟫ = … -/ simp only [real_inner_comm]⟩
  obtain ⟨na, U, hU⟩ : ∃ na, ∃ U : Fin na → Fin n → ℝ, ∀ a b, ∑ t, U t a * U t b = F.g1 ψ a b := by
    let q := (Fintype.equivFin (Bool × Fin m)).symm
    let U (t : Bool × Fin m) (a) := ⟪F.a (a, t.1) ψ, v t.2⟫
    exact ⟨_, fun t => U (q t), fun a b => (q.sum_comp fun t => U t a * U t b).trans (by rw [Fintype.sum_prod_type]; /-> a b : Fin n  ⊢ ∑ x, ∑ y, U (x, y) a * U (x, y) b = F.g1 ψ a b -/ exact sum_congr rfl fun s _ => (hv (F.a (a,s) ψ) (F.a (b,s) ψ)).symm)⟩
  obtain ⟨nb, P, sg, s2, par, hP⟩ : ∃ nb, ∃ (P : Fin nb → Fin n → Fin n → ℝ) (sg : Fin nb → ℕ), (∀ t, sg t < 2) ∧ (∀ t a b, P t b a = sgn (sg t) * P t a b) ∧ ∀ a b c d, ∑ t, P t a b * P t c d = F.g2 ψ a b c d := by
    let q := (Fintype.equivFin ((Bool × Bool × Fin m) × Fin 2)).symm
    obtain ⟨Q, hQ⟩ : ∃ Q : Bool × Bool × Fin m → Fin n → Fin n → ℝ, ∀ a b c d, F.g2 ψ a b c d = ∑ t, Q t a b * Q t c d :=
      ⟨fun t a b => ⟪F.a (b, t.2.1) (F.a (a, t.1) ψ), v t.2.2⟫, fun a b c d => by simp only [Fintype.sum_prod_type]; /-> a b c d : Fin n  ⊢ F.g2 ψ a b c d = ∑ x, ∑ x_1, ∑ x_2, ⟪(F.a (b, x_1)) ((F.a (a, x)) ψ), v x_2⟫ * ⟪(F.a (d, x_1)) ((F.a (c, x)) ψ), v x_2⟫ -/ exact sum_congr rfl fun _ _ => sum_congr rfl fun _ _ => hv _ _⟩
    let P (t : (Bool × Bool × Fin m) × Fin 2) (a b) := (Q t.1 a b + sgn t.2 * Q t.1 b a) / 2
    refine ⟨_, fun t => P (q t), fun t => (q t).2, fun t => (q t).2.2, fun t a b => by simp only [P]; linear_combination -(Q (q t).1 b a / 2) * sgn_sq (q t).2, fun a b c d => (q.sum_comp fun t => P t a b * P t c d).trans ?_⟩
    --> a b c d : Fin n  ⊢ ∑ i, P i a b * P i c d = F.g2 ψ a b c d
    rw [show F.g2 ψ a b c d = (F.g2 ψ a b c d + F.g2 ψ b a d c) / 2 by rw [F.g2_swap]; ring, hQ, hQ, Fintype.sum_prod_type, ← sum_add_distrib, sum_div]
    --> ⊢ ∑ x, ∑ y, P (x, y) a b * P (x, y) c d = ∑ i, (Q i a b * Q i c d + Q i b a * Q i d c) / 2
    exact sum_congr rfl fun t _ => by simp [P, sgn]; /-> t : Bool × Bool × Fin m;  x✝ : t ∈ univ  ⊢ (Q t a b + Q t b a) / 2 * ((Q t c d + Q t d c) / 2) + (Q t a b + -Q t b a) / 2 * ((Q t c d + -Q t d c) / 2) = (Q t a b * Q t c d + Q t b a * Q t d c) / 2 -/ ring
  refine ⟨⟨n, na, nb, e, he, U, P, sg, s2, par, ?_, fun a c => ?_, fun X => ?_, fun k w f => ?_⟩, rfl, fun B => ?_, fun w => ?_⟩
  --> ⊢ ∑ t, ∑ a, U t a * U t a = 10
  · rw [sum_comm]; simp only [hU, F.trace h, h1]; /-> ⊢ ↑10 * 1 = 10 -/ norm_num
  --> a c : Fin n  ⊢ ∑ b, ∑ t, P t a b * P t c b = 9 * ∑ t, U t a * U t c
  · simp only [hU, hP, F.contr h]; /-> ⊢ (↑10 - 1) * F.g1 ψ a c = 9 * F.g1 ψ a c -/ norm_num
  --> X : Fin n → Fin n → ℝ
  --> ⊢ 0 ≤ ∑ t, ∑ p, (∑ q, X p q * U t q) ^ 2 + ∑ a, ∑ b, ∑ c, ∑ d, X c a * X b d * ∑ t, P t a b * P t c d
  · have := real_inner_self_nonneg (x := ∑ p, ∑ q, X p q • F.E p q ψ)
    --> this : 0 ≤ ⟪∑ p, ∑ q, X p q • (F.E p q) ψ, ∑ p, ∑ q, X p q • (F.E p q) ψ⟫
    simp only [sum_inner, real_inner_smul_left] at this
    --> this : 0 ≤ ∑ x, ∑ x_1, X x x_1 * ⟪(F.E x x_1) ψ, ∑ p, ∑ q, X p q • (F.E p q) ψ⟫
    simp only [inner_sum, inner_smul_right, F.EE, mul_add, sum_add_distrib] at this
    --> this : 0 ≤ ∑ x, ∑ x_1, X x x_1 * ∑ x_2, ∑ x_3, X x_2 x_3 * (kd x x_2 * F.g1 ψ x_1 x_3) + ∑ x, ∑ x_1, X x x_1 * ∑ x_2, ∑ x_3, X x_2 x_3 * F.g2 ψ x_1 x_2 x x_3
    refine this.trans_eq ?_; congr 1
    --> ⊢ ∑ x, ∑ x_1, X x x_1 * ∑ x_2, ∑ x_3, X x_2 x_3 * (kd x x_2 * F.g1 ψ x_1 x_3) = ∑ t, ∑ p, (∑ q, X p q * U t q) ^ 2
    · symm; rw [sum_comm]; simp only [sq_sum, sum_comm (γ := Fin na) (α := Fin n), ← mul_sum, hU]; /-> ⊢ ∑ x, ∑ x_1, ∑ x_2, X x x_1 * X x x_2 * F.g1 ψ x_1 x_2 = … -/ simp [kd, mul_sum, mul_assoc]
    --> ⊢ ∑ x, ∑ x_1, X x x_1 * ∑ x_2, ∑ x_3, X x_2 x_3 * F.g2 ψ x_1 x_2 x x_3 = …
    · simp only [hP]; simp only [mul_sum]; change S4 _ = S4 _; rw [s12, s23]; /-> ⊢ (S4 fun a b c d => X c a * (X b d * F.g2 ψ a b c d)) = S4 fun a b c d => X c a * X b d * F.g2 ψ a b c d -/ exact s4c fun _ _ _ _ => by ring
  --> k : ℕ;  w f : Fin k → Fin n → ℝ
  --> ⊢ ∑ t, (∑ a, ∑ b, (∑ k, (w k a * f k b + w k b * f k a)) * P t a b) ^ 2 ≤ (4 * ∑ k, ∑ a, f k a ^ 2) * ∑ t, ∑ k, (∑ a, w k a * U t a) ^ 2
  · refine le_trans (le_of_eq ?_) ((F.bos w f ψ _ fun _ _ => rfl).trans_eq ?_)
    --> ⊢ … = ∑ a, ∑ b, ∑ c, ∑ d, ((∑ n, (w n a * f n b + w n b * f n a)) * ∑ n, (w n c * f n d + w n d * f n c)) * F.g2 ψ a b c d
    · obtain ⟨x, hx⟩ : ∃ x : Fin n → Fin n → ℝ, ∀ a b, ∑ k, (w k a * f k b + w k b * f k a) = x a b := ⟨_, fun _ _ => rfl⟩
      simp only [hx, ← hP, sq, sum_mul]; /-> ⊢ ∑ x_1, ∑ x_2, ∑ i, x x_2 i * P x_1 x_2 i * ∑ x_3, ∑ x_4, x x_3 x_4 * P x_1 x_3 x_4 = ∑ x_1, ∑ x_2, ∑ x_3, ∑ x_4, x x_1 x_2 * x x_3 x_4 * ∑ t, P t x_1 x_2 * P t x_3 x_4 -/ simp only [mul_sum, sum_comm (γ := Fin nb) (α := Fin n), mul_mul_mul_comm (x _ _) (P _ _ _)]
    --> ⊢ (4 * ∑ n_1, ∑ a, f n_1 a ^ 2) * ∑ n_1, ∑ a, ∑ b, w n_1 a * w n_1 b * F.g1 ψ a b = …
    · simp only [sq_sum, sum_comm (γ := Fin na) (α := Fin n), sum_comm (γ := Fin na) (α := Fin k), ← mul_sum, hU]
  --> B : Bil
  --> ⊢ ∑ t, (B ({ n := n, na := na, nb := nb, e := e, he := he, U := U, P := P, sg := sg, sg2 := s2, par := par, tr := ⋯, con := ⋯, gsq := ⋯, bos := ⋯ }.u t)) ({ n := n, na := na, nb := nb, e := e, he := he, U := U, P := P, sg := sg, sg2 := s2, par := par, tr := ⋯, con := ⋯, gsq := ⋯, bos := ⋯ }.u t) = X1 F e ψ fun x1 x2 => (B x1) x2
  · rw [St.av]; /-> ⊢ ∑ a, ∑ b, (B (….e a)) (….e b) * ∑ t, { n := n, na := na, nb := nb, e := e, he := he, U := U, P := P, sg := sg, sg2 := s2, par := par, tr := ⋯, con := ⋯, gsq := ⋯, bos := ⋯ }.U t a * { n := n, na := na, nb := nb, e := e, he := he, U := U, P := P, sg := sg, sg2 := s2, par := par, tr := ⋯, con := ⋯, gsq := ⋯, bos := ⋯ }.U t b = X1 F e ψ fun x1 x2 => (B x1) x2 -/ simp only [hU, X1]
  --> w : Fn → Fn → Fn → Fn → ℝ
  --> ⊢ { n := n, na := na, nb := nb, e := e, he := he, U := U, P := P, sg := sg, sg2 := s2, par := par, tr := ⋯, con := ⋯, gsq := ⋯, bos := ⋯ }.X w = X2 F e ψ w
  · simp only [St.X, hP, X2]
lemma lower_st (E l : ℝ) (M : ℕ) (φ : Fin M → Fn) (hφ : Bes univ φ)
    (h : ∀ S : St, (∀ p, φ p ∈ Submodule.span ℝ (Set.range S.e)) → S.Pos → PQG (fun p q => S.g (φ p) (φ q)) (fun p q r s => S.G (φ p) (φ q) (φ r) (φ s)) → E ≤ S.En + l * S.Ko) :
    ∀ ψ, Mol.IsState ψ → E ≤ Mol.energy ψ + l * momentumCorrelation ψ := by
  refine lower_of E l M _ (Set.finite_range φ) fun n F e he sp' ψ hψ h1 => ?_
  --> n : ℕ;  F : CAR ((Fin n ⊕ Fin M) × Bool) (Fock n M);  e : Fin n → Fn;  he : ON e
  --> sp' : Set.range φ ⊆ ↑(Submodule.span ℝ (Set.range e));  ψ : Fock n M;  hψ : ψ ∈ F.res.sec sp
  --> h1 : ⟪ψ, ψ⟫ = 1  ⊢ E ≤ En F.res e ψ + l * Ko F.res e ψ
  obtain ⟨S, s0, s1, s2⟩ := st_ex F.res e he hψ h1
  --> S : St;  s0 : Set.range S.e = Set.range e
  --> s1 : ∀ (B : Bil), ∑ t, (B (S.u t)) (S.u t) = X1 F.res e ψ fun x1 x2 => (B x1) x2
  --> s2 : ∀ (w : Fn → Fn → Fn → Fn → ℝ), S.X w = X2 F.res e ψ w
  refine (h S (fun p => s0 ▸ sp' ⟨p, rfl⟩) (fun V K c hV hK p => ?_) ?_).trans_eq (by simp only [St.En, St.Ko, St.W, s1, s2, En, Ko])
  --> V : Space → ℝ;  K : Space → Space → ℝ;  c : ℝ;  hV : Adm V;  hK : Adm2 K
  --> p : ∀ (x : Cf), 0 ≤ ∑ i, ∑ j ∈ univ.erase i, K (x i) (x j) + ∑ i, V (x i) + c
  --> ⊢ 0 ≤ S.W K + ∑ t, ((wip V) (S.u t)) (S.u t) + c
  · have := ((wf2 F.res he hψ hK).add (wf1 F.res he hψ hV)).add ((wf0 F.res he hψ).mul c)
    --> this : HI (fun x => (∑ i, ∑ j ∈ univ.erase i, K (x i) (x j)) * wf F.res e ψ x ^ 2 + (∑ i, V (x i)) * wf F.res e ψ x ^ 2 + c * wf F.res e ψ x ^ 2) (((ord sp * X2 F.res e ψ fun a b c d => ((w2 K) ((mulF a) c)) ((mulF b) d)) + ord sp * X1 F.res e ψ fun x1 x2 => ((wip V) x1) x2) + c * (ord sp * ⟪ψ, ψ⟫))
    have := (integral_nonneg fun x => (mul_nonneg (p x) (sq_nonneg (wf F.res e ψ x))).trans_eq (by ring)).trans_eq this.2
    --> this : 0 ≤ … + c * (ord sp * ⟪ψ, ψ⟫)
    rw [St.W, s1, s2]; rw [h1] at this; /-> this : 0 ≤ … + c * (ord sp * 1)  ⊢ 0 ≤ ((X2 F.res e ψ fun a b c d => ((w2 K) ((mulF a) c)) ((mulF b) d)) + X1 F.res e ψ fun x1 x2 => ((wip V) x1) x2) + c -/ exact nonneg_of_mul_nonneg_right (by linarith) (ord_pos sp)
  --> ⊢ PQG (fun p q => S.g (φ p) (φ q)) fun p q r s => S.G (φ p) (φ q) (φ r) (φ s)
  obtain ⟨R, hR⟩ := ps_fac (fun p q => kd p q - ∑ a, ip (e a) (φ p) * ip (e a) (φ q)) (fun x => by
    --> x : Fin M → ℝ
    --> ⊢ 0 ≤ ∑ a, ∑ b, (fun p q => kd p q - ∑ a, (ip (e a)) (φ p) * (ip (e a)) (φ q)) a b * (x a * x b)
    have := (he.bes.le _).trans (hφ x)
    --> this : ∑ a, (ip (e a)) (∑ a, x a • φ a) ^ 2 ≤ ∑ a, x a ^ 2
    simp only [bil_r, sq_sum] at this
    --> this : ∑ x_1, ∑ a, ∑ b, x a * x b * ((ip (e x_1)) (φ a) * (ip (e x_1)) (φ b)) ≤ ∑ a, x a ^ 2
    simp only [sub_mul, sum_sub_distrib, sub_nonneg, sum_mul]
    --> ⊢ ∑ x_1, ∑ x_2, ∑ i, (ip (e i)) (φ x_1) * (ip (e i)) (φ x_2) * (x x_1 * x x_2) ≤ ∑ x_1, ∑ x_2, kd x_1 x_2 * (x x_1 * x x_2)
    refine le_trans (le_of_eq ?_) (this.trans_eq (by simp [kd, sq]))
    --> ⊢ … = ∑ x_1, ∑ a, ∑ b, x a * x b * ((ip (e x_1)) (φ a) * (ip (e x_1)) (φ b))
    simp only [sum_comm (γ := Fin n) (α := Fin M), mul_comm]) fun p q => by simp only [kd_comm, mul_comm]
  --> R : Matrix (Fin M) (Fin M) ℝ
  --> hR : ∀ (i j : Fin M), kd i j - ∑ a, (ip (e a)) (φ i) * (ip (e a)) (φ j) = ∑ n, R n i * R n j
  let F' := F.sub (fun p => Sum.elim (fun a => ip (e a) (φ p)) fun r => R r p) fun p q => by simp [← hR]
  have z : ∀ r s, F.a (.inr r, s) ψ = 0 := fun r s => by
    --> r : Fin M;  s : Bool  ⊢ (F.a (Sum.inr r, s)) ψ = 0
    refine (Submodule.span_le (p := LinearMap.ker (F.a (.inr r, s)))).2 ?_ hψ
    --> ⊢ Set.range (F.res.v sp) ⊆ ↑(F.a (Sum.inr r, s)).ker
    rintro _ ⟨I, rfl⟩
    --> I : Fin 10 → Fin n  ⊢ F.res.v sp I ∈ ↑(F.a (Sum.inr r, s)).ker
    have : ∀ k (J : Fin k → Fin n × Bool), F.a (.inr r, s) (F.res.cre J) = 0 := fun k J => by
      --> k : ℕ;  J : Fin k → Fin n × Bool  ⊢ (F.a (Sum.inr r, s)) (F.res.cre J) = 0
      induction k with
      --> J : Fin 0 → Fin n × Bool
      | zero => exact F.ao _
      --> ih : ∀ (J : Fin k → Fin n × Bool), (F.a (Sum.inr r, s)) (F.res.cre J) = 0
      --> J : Fin (k + 1) → Fin n × Bool
      | succ k ih => change F.a _ (F.c _ _) = 0; rw [F.ac, ih]; /-> ⊢ (kd (Sum.inr r, s) (Sum.inl (J 0).1, (J 0).2) • F.res.cre fun i => J i.succ) - (F.c (Sum.inl (J 0).1, (J 0).2)) 0 = 0 -/ simp [kd]
    exact this _ _
  have a1 : ∀ p s x, (∀ r s, F.a (.inr r, s) x = 0) → F'.a (p,s) x = ∑ a, ip (e a) (φ p) • F.res.a (a,s) x := fun p s x h => by
    --> p : Fin M;  s : Bool;  x : Fock n M;  h : ∀ (r : Fin M) (s : Bool), (F.a (Sum.inr r, s)) x = 0
    --> ⊢ (F'.a (p, s)) x = ∑ a, (ip (e a)) (φ p) • (F.res.a (a, s)) x
    simp [F', CAR.sub, CAR.res, h]
  have z2 : ∀ y r s, F.a (.inr r, s) (F.res.a y ψ) = 0 := fun y r s => by change F.a _ (F.a _ _) = 0; rw [F.aa, z]; /-> y : Fin n × Bool;  r : Fin M;  s : Bool  ⊢ -(F.a (Sum.inl y.1, y.2)) 0 = 0 -/ simp
  clear_value F'
  convert F'.pqg ψ h1 using 1
  --> ⊢ (fun p q => S.g (φ p) (φ q)) = F'.g1 ψ
  · ext p q
    --> p q : Fin M  ⊢ S.g (φ p) (φ q) = F'.g1 ψ p q
    refine (s1 ((ip (φ p)).smulRight (ip (φ q)))).trans ?_
    --> ⊢ (X1 F.res e ψ fun x1 x2 => (((ip (φ p)).smulRight (ip (φ q))) x1) x2) = F'.g1 ψ p q
    simp only [X1, CAR.g1, a1 _ _ _ z, sum_inner, real_inner_smul_left]
    --> ⊢ ∑ a, ∑ b, (((ip (φ p)).smulRight (ip (φ q))) (e a)) (e b) * ∑ s, ⟪(F.res.a (a, s)) ψ, (F.res.a (b, s)) ψ⟫ = ∑ x, ∑ x_1, (ip (e x_1)) (φ p) * ⟪(F.res.a (x_1, x)) ψ, ∑ a, (ip (e a)) (φ q) • (F.res.a (a, x)) ψ⟫
    simp only [inner_sum, inner_smul_right, mul_sum, sum_comm (γ := Bool) (α := Fin n), LinearMap.smulRight_apply, LinearMap.smul_apply, smul_eq_mul, mul_assoc, ip_comm (φ _) (e _)]
  --> ⊢ (fun p q r s => S.G (φ p) (φ q) (φ r) (φ s)) = F'.g2 ψ
  · ext p q r s
    --> p q r s : Fin M  ⊢ S.G (φ p) (φ q) (φ r) (φ s) = F'.g2 ψ p q r s
    simp only [St.G_eq, s2, X2, CAR.g2, a1 _ _ _ z, map_sum, map_smul, a1 _ _ _ (z2 _), sum_inner, real_inner_smul_left]
    --> ⊢ ∑ a, ∑ b, ∑ c, ∑ d, (ip (e a)) (φ p) * (ip (e b)) (φ q) * ((ip (e c)) (φ r) * (ip (e d)) (φ s)) * ∑ σ, ∑ τ, ⟪(F.res.a (b, τ)) ((F.res.a (a, σ)) ψ), (F.res.a (d, τ)) ((F.res.a (c, σ)) ψ)⟫ = ∑ x, ∑ x_1, ∑ x_2, (ip (e x_2)) (φ p) * ∑ x_3, (ip (e x_3)) (φ q) * ⟪(F.res.a (x_3, x_1)) ((F.res.a (x_2, x)) ψ), ∑ x_4, (ip (e x_4)) (φ r) • ∑ a, (ip (e a)) (φ s) • (F.res.a (a, x_1)) ((F.res.a (x_4, x)) ψ)⟫
    simp only [inner_sum, inner_smul_right, mul_sum, sum_comm (γ := Bool) (α := Fin n), mul_assoc]

abbrev Op := Module.End ℝ Fn
def Sy (s : ℝ) (A : Op) : Prop := ∀ f g, ip (A f) g = s * ip f (A g)
lemma Sy.add {s A B} (h : Sy s A) (k : Sy s B) : Sy s (A + B) := fun f g => by simp [h f, k f, mul_add]
lemma Sy.smul {s A} (h : Sy s A) (c : ℝ) : Sy s (c • A) := fun f g => by simp [h f]; /-> ⊢ c * (s * (ip f) (A g)) = s * (c * (ip f) (A g)) -/ ring
lemma sy_D (k) : Sy (-1) (Dk k) := fun f g => by simp [ip_D]
abbrev F2 := Fn ⊗[ℝ] Fn
def ev (z : Space × Space) : F2 →ₗ[ℝ] ℝ := TensorProduct.lift (LinearMap.mk₂ ℝ (fun f g : Fn => f z.1 * g z.2) (fun _ _ _ => add_mul _ _ _) (fun _ _ _ => mul_assoc _ _ _) (fun _ _ _ => mul_add _ _ _) (fun _ _ _ => mul_left_comm _ _ _))
@[simp] lemma ev_t (z f g) : ev z (f ⊗ₜ g) = f z.1 * g z.2 := rfl
lemma ev_int {K} (h : Adm2 K) (T U : F2) : Integrable fun z => K z.1 z.2 * (ev z T * ev z U) := by
  induction T using TensorProduct.induction_on with
  --> ⊢ Integrable (fun z => K z.1 z.2 * ((ev z) 0 * (ev z) U)) volume
  | zero => simp
  --> x✝ y✝ : Fn ⊗[ℝ] Fn;  a : Integrable (fun z => K z.1 z.2 * ((ev z) x✝ * (ev z) U)) volume
  --> b : Integrable (fun z => K z.1 z.2 * ((ev z) y✝ * (ev z) U)) volume
  --> ⊢ Integrable (fun z => K z.1 z.2 * ((ev z) (x✝ + y✝) * (ev z) U)) volume
  | add _ _ a b => simp only [map_add, add_mul, mul_add]; /-> ⊢ Integrable (fun z => K z.1 z.2 * ((ev z) x✝ * (ev z) U) + K z.1 z.2 * ((ev z) y✝ * (ev z) U)) volume -/ exact a.add b
  --> f g : Fn  ⊢ Integrable (fun z => K z.1 z.2 * ((ev z) (f ⊗ₜ[ℝ] g) * (ev z) U)) volume
  | tmul f g => induction U using TensorProduct.induction_on with
    --> ⊢ Integrable (fun z => K z.1 z.2 * ((ev z) (f ⊗ₜ[ℝ] g) * (ev z) 0)) volume
    | zero => simp
    --> x✝ y✝ : Fn ⊗[ℝ] Fn;  a : Integrable (fun z => K z.1 z.2 * ((ev z) (f ⊗ₜ[ℝ] g) * (ev z) x✝)) volume
    --> b : Integrable (fun z => K z.1 z.2 * ((ev z) (f ⊗ₜ[ℝ] g) * (ev z) y✝)) volume
    --> ⊢ Integrable (fun z => K z.1 z.2 * ((ev z) (f ⊗ₜ[ℝ] g) * (ev z) (x✝ + y✝))) volume
    | add _ _ a b => simp only [map_add, mul_add]; /-> ⊢ Integrable (fun z => K z.1 z.2 * ((ev z) (f ⊗ₜ[ℝ] g) * (ev z) x✝) + K z.1 z.2 * ((ev z) (f ⊗ₜ[ℝ] g) * (ev z) y✝)) volume -/ exact a.add b
    --> f' g' : Fn  ⊢ Integrable (fun z => K z.1 z.2 * ((ev z) (f ⊗ₜ[ℝ] g) * (ev z) (f' ⊗ₜ[ℝ] g'))) volume
    | tmul f' g' => exact (h _ _ (bi (mulF f f')) (bi (mulF g g'))).congr (ae_of_all _ fun z => by simp only [ev_t, mulF_apply]; /-> z : Space × Space  ⊢ K z.1 z.2 * (f z.1 * f' z.1 * (g z.2 * g' z.2)) = K z.1 z.2 * (f z.1 * g z.2 * (f' z.1 * g' z.2)) -/ ring)
def W2 {K} (h : Adm2 K) : F2 →ₗ[ℝ] F2 →ₗ[ℝ] ℝ := LinearMap.mk₂ ℝ (fun T U => ∫ z, K z.1 z.2 * (ev z T * ev z U))
  (fun f g k => by rw [← integral_add (ev_int h _ _) (ev_int h _ _)]; /-> ⊢ ∫ (z : Space × Space), K z.1 z.2 * ((ev z) (f + g) * (ev z) k) = ∫ (a : Space × Space), K a.1 a.2 * ((ev a) f * (ev a) k) + K a.1 a.2 * ((ev a) g * (ev a) k) -/ simp [mul_add, add_mul])
  (fun c f g => by rw [← integral_smul]; congr 1; ext z; simp; /-> z : Space × Space  ⊢ K z.1 z.2 * (c * (ev z) f * (ev z) g) = c * (K z.1 z.2 * ((ev z) f * (ev z) g)) -/ ring)
  (fun f g k => by rw [← integral_add (ev_int h _ _) (ev_int h _ _)]; /-> ⊢ ∫ (z : Space × Space), K z.1 z.2 * ((ev z) f * (ev z) (g + k)) = ∫ (a : Space × Space), K a.1 a.2 * ((ev a) f * (ev a) g) + K a.1 a.2 * ((ev a) f * (ev a) k) -/ simp [mul_add, add_mul])
  (fun c f g => by rw [← integral_smul]; congr 1; ext z; simp; /-> z : Space × Space  ⊢ K z.1 z.2 * ((ev z) f * (c * (ev z) g)) = c * (K z.1 z.2 * ((ev z) f * (ev z) g)) -/ ring)
lemma W2_eq {K} (h : Adm2 K) (T U) : W2 h T U = ∫ z, K z.1 z.2 * (ev z T * ev z U) := rfl
lemma W2_comm {K} (h : Adm2 K) (T U) : W2 h T U = W2 h U T := by simp only [W2_eq, mul_comm (ev _ T)]
lemma W2_t {K} (h : Adm2 K) (a b c d) : W2 h (a ⊗ₜ b) (c ⊗ₜ d) = w2 K (mulF a c) (mulF b d) := by
  rw [W2_eq, w2_eq h]; congr 1; ext z; simp only [ev_t, mulF_apply]; /-> z : Space × Space  ⊢ K z.1 z.2 * (a z.1 * b z.2 * (c z.1 * d z.2)) = K z.1 z.2 * (a z.1 * c z.1 * (b z.2 * d z.2)) -/ ring
namespace St
variable (S : St)
lemma X_add (v w) : S.X (fun a b c d => v a b c d + w a b c d) = S.X v + S.X w := by simp only [X, add_mul, sum_add_distrib]
lemma X_mul (r : ℝ) (w) : S.X (fun a b c d => r * w a b c d) = r * S.X w := by simp only [X, mul_assoc, ← mul_sum]
lemma X_sum (m : ℕ) (w : ℕ → Fn → Fn → Fn → Fn → ℝ) : S.X (fun a b c d => ∑ i ∈ range m, w i a b c d) = ∑ i ∈ range m, S.X (w i) := by
  induction m with
  --> ⊢ (S.X fun a b c d => ∑ i ∈ range 0, w i a b c d) = ∑ i ∈ range 0, S.X (w i)
  | zero => simp [X]
  --> ih : (S.X fun a b c d => ∑ i ∈ range m, w i a b c d) = ∑ i ∈ range m, S.X (w i)
  --> ⊢ (S.X fun a b c d => ∑ i ∈ range (m + 1), w i a b c d) = ∑ i ∈ range (m + 1), S.X (w i)
  | succ m ih => simp only [sum_range_succ, X_add, ih]
lemma X_comm (w) : S.X w = S.X fun a b c d => w c d a b := by
  change S4 _ = S4 _; rw [s23, s12, s34, s23]; /-> ⊢ (S4 fun a b c d => w (S.e c) (S.e d) (S.e a) (S.e b) * ∑ t, S.P t c d * S.P t a b) = S4 fun a b c d => (fun a b c d => w c d a b) (S.e a) (S.e b) (S.e c) (S.e d) * ∑ t, S.P t a b * S.P t c d -/ exact s4c fun _ _ _ _ => by simp only [mul_comm]
lemma X_swap (w) : S.X w = S.X fun a b c d => w b a d c := by
  change S4 _ = S4 _; rw [s12, s34]; refine s4c fun a b c d => congrArg _ (sum_congr rfl fun t _ => ?_)
  --> a b c d : Fin S.n;  t : Fin S.nb;  x✝ : t ∈ univ  ⊢ S.P t b a * S.P t d c = S.P t a b * S.P t c d
  rw [S.par t a b, S.par t c d, mul_mul_mul_comm, sgn_sq, one_mul]
def G2 (A B : Op) : ℝ := S.X fun a b c d => ip a (A c) * ip b (B d)
lemma G2_comm (A B) : S.G2 A B = S.G2 B A := by rw [G2, X_swap]; /-> ⊢ (S.X fun a b c d => (ip b) (A d) * (ip a) (B c)) = S.G2 B A -/ simp only [G2, mul_comm]
lemma G2_exp (A B : Op) (r : ℝ) : S.G2 (A + r • B) (A + r • B) = S.G2 A A + 2 * r * S.G2 A B + r^2 * S.G2 B B := by
  trans S.G2 A A + r * S.G2 A B + r * S.G2 B A + r^2 * S.G2 B B
  --> ⊢ S.G2 (A + r • B) (A + r • B) = S.G2 A A + r * S.G2 A B + r * S.G2 B A + r ^ 2 * S.G2 B B
  · simp only [G2, ← X_mul, ← X_add]; congr; ext; simp; /-> x✝³ x✝² x✝¹ x✝ : Fn  ⊢ ((ip x✝³) (A x✝¹) + r * (ip x✝³) (B x✝¹)) * ((ip x✝²) (A x✝) + r * (ip x✝²) (B x✝)) = (ip x✝³) (A x✝¹) * (ip x✝²) (A x✝) + r * ((ip x✝³) (A x✝¹) * (ip x✝²) (B x✝)) + r * ((ip x✝³) (B x✝¹) * (ip x✝²) (A x✝)) + r ^ 2 * ((ip x✝³) (B x✝¹) * (ip x✝²) (B x✝)) -/ ring
  --> ⊢ S.G2 A A + r * S.G2 A B + r * S.G2 B A + r ^ 2 * S.G2 B B = S.G2 A A + 2 * r * S.G2 A B + r ^ 2 * S.G2 B B
  · rw [S.G2_comm B A]; /-> ⊢ S.G2 A A + r * S.G2 A B + r * S.G2 A B + r ^ 2 * S.G2 B B = S.G2 A A + 2 * r * S.G2 A B + r ^ 2 * S.G2 B B -/ ring
lemma XX {A B} (a : Sy (-1) A) (b : Sy 1 B) : S.X (fun a b c d => ip c ((A + B) a) * ip b ((A + B) d)) = S.G2 B B - S.G2 A A := by
  trans S.G2 B B + S.G2 B A + -1 * S.G2 A B + -1 * S.G2 A A
  --> ⊢ … = S.G2 B B + S.G2 B A + -1 * S.G2 A B + -1 * S.G2 A A
  · simp only [G2, ← X_mul, ← X_add]; congr; ext f _ c; simp [ip_comm c, a f, b f]; /-> f x✝¹ c x✝ : Fn  ⊢ (-(ip f) (A c) + (ip f) (B c)) * ((ip x✝¹) (A x✝) + (ip x✝¹) (B x✝)) = (ip f) (B c) * (ip x✝¹) (B x✝) + (ip f) (B c) * (ip x✝¹) (A x✝) + -((ip f) (A c) * (ip x✝¹) (B x✝)) + -((ip f) (A c) * (ip x✝¹) (A x✝)) -/ ring
  --> ⊢ S.G2 B B + S.G2 B A + -1 * S.G2 A B + -1 * S.G2 A A = S.G2 B B - S.G2 A A
  · rw [S.G2_comm B A]; /-> ⊢ S.G2 B B + S.G2 A B + -1 * S.G2 A B + -1 * S.G2 A A = S.G2 B B - S.G2 A A -/ ring
lemma bes_op (A : Op) : ∑ t, ∑ p, (∑ q, ip (S.e p) (A (S.e q)) * S.U t q)^2 ≤ ∑ t, ip (A (S.u t)) (A (S.u t)) :=
  sum_le_sum fun t _ => le_trans (by simp [u, mul_comm]) (S.he.bes.le _)
lemma gtype {A B} (a : Sy (-1) A) (b : Sy 1 B) : S.G2 A A - S.G2 B B ≤ ∑ t, ip ((A + B) (S.u t)) ((A + B) (S.u t)) := by
  have := S.XX a b; unfold X at this
  --> this : ∑ a, ∑ b, ∑ c, ∑ d, (fun a b c d => (ip c) ((A + B) a) * (ip b) ((A + B) d)) (S.e a) (S.e b) (S.e c) (S.e d) * ∑ t, S.P t a b * S.P t c d = S.G2 B B - S.G2 A A
  linarith [S.gsq fun p q => ip (S.e p) ((A + B) (S.e q)), S.bes_op (A + B)]
lemma con2 (x : Fin S.n → ℝ) : ∑ t, ∑ b, (∑ a, x a * S.P t a b)^2 = 9 * ∑ t, (∑ a, x a * S.U t a)^2 := by
  simp only [sq_sum, sum_comm (γ := Fin S.nb) (α := Fin S.n), sum_comm (γ := Fin S.na) (α := Fin S.n), ← mul_sum]
  --> ⊢ ∑ x_1, ∑ x_2, ∑ x_3, x x_2 * x x_3 * ∑ i, S.P i x_2 x_1 * S.P i x_3 x_1 = 9 * ∑ x_1, ∑ x_2, x x_1 * x x_2 * ∑ i, S.U i x_1 * S.U i x_2
  rw [sum_comm, mul_sum]; refine sum_congr rfl fun a _ => ?_
  --> a : Fin S.n;  x✝ : a ∈ univ
  --> ⊢ ∑ x_1, ∑ x_2, x a * x x_2 * ∑ i, S.P i a x_1 * S.P i x_2 x_1 = 9 * ∑ x_1, x a * x x_1 * ∑ i, S.U i a * S.U i x_1
  rw [sum_comm, mul_sum]; refine sum_congr rfl fun c _ => ?_
  --> c : Fin S.n;  x✝ : c ∈ univ
  --> ⊢ ∑ x_1, x a * x c * ∑ i, S.P i a x_1 * S.P i c x_1 = 9 * (x a * x c * ∑ i, S.U i a * S.U i c)
  rw [← mul_sum, S.con]; /-> ⊢ x a * x c * (9 * ∑ t, S.U t a * S.U t c) = 9 * (x a * x c * ∑ i, S.U i a * S.U i c) -/ ring
def col (t : Fin S.nb) (g : Fn) : Fn := ∑ b, ip (S.e b) g • ∑ a, S.P t a b • S.e a
lemma col_ip (t f g) : ip f (S.col t g) = S.Pf t f g := by
  rw [Pf_eq, sum_comm]; simp only [col, bil_r, mul_sum]; /-> ⊢ ∑ x, ∑ i, (ip (S.e x)) g * (S.P t i x * (ip f) (S.e i)) = ∑ y, ∑ x, (ip (S.e x)) f * (ip (S.e y)) g * S.P t x y -/ exact sum_congr rfl fun _ _ => sum_congr rfl fun _ _ => by rw [ip_comm f]; /-> x✝³ : Fin S.n;  x✝² : x✝³ ∈ univ;  x✝¹ : Fin S.n;  x✝ : x✝¹ ∈ univ  ⊢ (ip (S.e x✝³)) g * (S.P t x✝¹ x✝³ * (ip (S.e x✝¹)) f) = (ip (S.e x✝¹)) f * (ip (S.e x✝³)) g * S.P t x✝¹ x✝³ -/ ring
lemma ptype {M} {φ : Fin M → Fn} (h : Bes univ φ) (sp : ∀ p, φ p ∈ Submodule.span ℝ (Set.range S.e)) {A B} (a : Sy (-1) A) (b : Sy 1 B) :
    S.G2 B B - S.G2 A A + 1/2 * ∑ t, ∑ p, ∑ q, (ip (φ p) ((A + B) (S.col t (φ q))) - sgn (S.sg t) * ip (φ q) ((A + B) (S.col t (φ p))))^2 ≤ 9 * ∑ t, ip ((A + B) (S.u t)) ((A + B) (S.u t)) := by
  rw [← S.XX a b]; refine le_trans ?_ (mul_le_mul_of_nonneg_left (S.bes_op (A + B)) (by norm_num))
  --> ⊢ (S.X fun a b c d => (ip c) ((A + B) a) * (ip b) ((A + B) d)) + … ≤ 9 * ∑ t, ∑ p, (∑ q, (ip (S.e p)) ((A + B) (S.e q)) * S.U t q) ^ 2
  generalize A + B = C
  --> C : Op
  --> ⊢ (S.X fun a b c d => (ip c) (C a) * (ip b) (C d)) + 1 / 2 * ∑ t, ∑ p, ∑ q, ((ip (φ p)) (C (S.col t (φ q))) - sgn (S.sg t) * (ip (φ q)) (C (S.col t (φ p)))) ^ 2 ≤ 9 * ∑ t, ∑ p, (∑ q, (ip (S.e p)) (C (S.e q)) * S.U t q) ^ 2
  obtain ⟨x, hx⟩ : ∃ x : Fin S.n → Fin S.n → ℝ, ∀ p q, ip (S.e p) (C (S.e q)) = x p q := ⟨_, fun _ _ => rfl⟩
  obtain ⟨y, hy⟩ : ∃ y : Fin S.nb → Fin S.n → Fin S.n → ℝ, ∀ t c b, ∑ a, x c a * S.P t a b = y t c b := ⟨_, fun _ _ _ => rfl⟩
  have e1 : S.X (fun a b c d => ip c (C a) * ip b (C d)) = ∑ t, ∑ c, ∑ b, y t c b * (sgn (S.sg t) * y t b c) := by
    simp only [X, hx, ← hy, sum_mul]; simp only [mul_sum, sum_comm (γ := Fin S.nb) (α := Fin S.n)]
    --> ⊢ ∑ x_1, ∑ x_2, ∑ x_3, ∑ x_4, ∑ i, x x_3 x_1 * x x_2 x_4 * (S.P i x_1 x_2 * S.P i x_3 x_4) = ∑ x_1, ∑ x_2, ∑ x_3, ∑ y, ∑ x_4, x x_1 x_3 * S.P x_4 x_3 x_2 * (sgn (S.sg x_4) * (x x_2 y * S.P x_4 y x_1))
    change S4 _ = S4 _; rw [s12, s23, s12]; /-> ⊢ (S4 fun a b c d => ∑ i, x a c * x b d * (S.P i c b * S.P i a d)) = S4 fun a b c d => ∑ x_1, x a c * S.P x_1 c b * (sgn (S.sg x_1) * (x b d * S.P x_1 d a)) -/ exact s4c fun c b a d => sum_congr rfl fun t _ => by rw [S.par t d c]; /-> c b a d : Fin S.n;  t : Fin S.nb;  x✝ : t ∈ univ  ⊢ x c a * x b d * (S.P t a b * (sgn (S.sg t) * S.P t d c)) = x c a * S.P t a b * (sgn (S.sg t) * (x b d * S.P t d c)) -/ ring
  have pa : ∀ p v, ip (φ p) v = ∑ c, ip (φ p) (S.e c) * ip (S.e c) v := fun p v => by
    --> p : Fin M;  v : Fn  ⊢ (ip (φ p)) v = ∑ c, (ip (φ p)) (S.e c) * (ip (S.e c)) v
    obtain ⟨c, hc⟩ := (Submodule.mem_span_range_iff_exists_fun ℝ).1 (sp p); /-> c : Fin S.n → ℝ;  hc : ∑ i, c i • S.e i = φ p -/ simp [← hc, S.he _ _, kd]
  have e2 : ∀ t p q, ip (φ p) (C (S.col t (φ q))) = ∑ b, (∑ c, y t c b * ip (φ p) (S.e c)) * ip (φ q) (S.e b) := fun t p q => by
    --> t : Fin S.nb;  p q : Fin M
    --> ⊢ (ip (φ p)) (C (S.col t (φ q))) = ∑ b, (∑ c, y t c b * (ip (φ p)) (S.e c)) * (ip (φ q)) (S.e b)
    rw [pa]; simp only [col, map_sum, map_smul, hx, ← hy, sum_mul, mul_sum, smul_eq_mul]; rw [sum_comm]
    --> ⊢ ∑ y, ∑ x_1, ∑ i, (ip (φ p)) (S.e x_1) * ((ip (S.e y)) (φ q) * (S.P t i y * x x_1 i)) = ∑ x_1, ∑ x_2, ∑ i, x x_2 i * S.P t i x_1 * (ip (φ p)) (S.e x_2) * (ip (φ q)) (S.e x_1)
    exact sum_congr rfl fun _ _ => sum_congr rfl fun _ _ => sum_congr rfl fun _ _ => by rw [ip_comm (φ q)]; /-> x✝⁵ : Fin S.n;  x✝⁴ : x✝⁵ ∈ univ;  x✝³ : Fin S.n;  x✝² : x✝³ ∈ univ;  x✝¹ : Fin S.n;  x✝ : x✝¹ ∈ univ  ⊢ (ip (φ p)) (S.e x✝³) * ((ip (S.e x✝⁵)) (φ q) * (S.P t x✝¹ x✝⁵ * x x✝³ x✝¹)) = x x✝³ x✝¹ * S.P t x✝¹ x✝⁵ * (ip (φ p)) (S.e x✝³) * (ip (S.e x✝⁵)) (φ q) -/ ring
  have be : ∀ v : Fin S.n → ℝ, ∑ p, (∑ c, v c * ip (φ p) (S.e c))^2 ≤ ∑ c, v c ^ 2 := fun v => by simpa only [bil_r] using (h.le _).trans (S.he.bes v)
  rw [e1, sum_comm (γ := Fin S.na), mul_sum, mul_sum]; simp only [hx, ← con2, hy]
  --> ⊢ ∑ t, ∑ c, ∑ b, y t c b * (sgn (S.sg t) * y t b c) + ∑ i, 1 / 2 * ∑ p, ∑ q, ((ip (φ p)) (C (S.col i (φ q))) - sgn (S.sg i) * (ip (φ q)) (C (S.col i (φ p)))) ^ 2 ≤ ∑ x, ∑ x_1, ∑ x_2, y x_1 x x_2 ^ 2
  rw [sum_comm (γ := Fin S.n) (α := Fin S.nb), ← sum_add_distrib]; refine sum_le_sum fun t _ => ?_
  --> t : Fin S.nb;  x✝ : t ∈ univ
  --> ⊢ … + 1 / 2 * ∑ p, ∑ q, ((ip (φ p)) (C (S.col t (φ q))) - sgn (S.sg t) * (ip (φ q)) (C (S.col t (φ p)))) ^ 2 ≤ ∑ x, ∑ x_1, y t x x_1 ^ 2
  have l : ∑ p, ∑ q, (ip (φ p) (C (S.col t (φ q))) - sgn (S.sg t) * ip (φ q) (C (S.col t (φ p))))^2 ≤ ∑ b, ∑ c, (y t c b - sgn (S.sg t) * y t b c)^2 := by
    refine le_trans ?_ (sum_le_sum fun b _ => be _); rw [sum_comm (γ := Fin S.n)]
    --> ⊢ … ≤ ∑ y_1, ∑ x, (∑ c, (y t c x - sgn (S.sg t) * y t x c) * (ip (φ y_1)) (S.e c)) ^ 2
    refine sum_le_sum fun p _ => le_trans (le_of_eq (sum_congr rfl fun q _ => congrArg (· ^ 2) ?_)) (be _)
    --> p : Fin M;  x✝¹ : p ∈ univ;  q : Fin M;  x✝ : q ∈ univ
    --> ⊢ (ip (φ p)) (C (S.col t (φ q))) - … = ∑ c, (∑ c_1, (y t c_1 c - sgn (S.sg t) * y t c c_1) * (ip (φ p)) (S.e c_1)) * (ip (φ q)) (S.e c)
    simp only [e2, sub_mul, sum_sub_distrib]; congr 1; simp only [mul_sum, sum_mul]; rw [sum_comm]
    --> ⊢ ∑ y_1, ∑ x, sgn (S.sg t) * (y t y_1 x * (ip (φ q)) (S.e y_1) * (ip (φ p)) (S.e x)) = ∑ x, ∑ i, sgn (S.sg t) * y t x i * (ip (φ p)) (S.e i) * (ip (φ q)) (S.e x)
    exact sum_congr rfl fun _ _ => sum_congr rfl fun _ _ => by ring
  rw [sum_comm (γ := Fin S.n)] at l
  --> l : … ≤ ∑ y_1, ∑ x, (y t y_1 x - sgn (S.sg t) * y t x y_1) ^ 2
  simp only [fun c b => show (y t c b - sgn (S.sg t) * y t b c)^2 = y t c b ^ 2 + y t b c ^ 2 - 2 * (y t c b * (sgn (S.sg t) * y t b c)) by linear_combination y t b c ^ 2 * sgn_sq (S.sg t), sum_sub_distrib, sum_add_distrib, ← mul_sum] at l
  --> l : … ≤ ∑ x, ∑ x_1, y t x x_1 ^ 2 + ∑ x, ∑ x_1, y t x_1 x ^ 2 - 2 * ∑ i, ∑ i_1, y t i i_1 * (sgn (S.sg t) * y t i_1 i)
  linarith [sum_comm (s := univ) (t := univ) (f := fun c b => y t c b ^ 2)]
lemma contract {M} {φ : Fin M → Fn} (h : Bes univ φ) (f : Fn) : ∑ q, S.G f (φ q) f (φ q) ≤ 9 * S.g f f := by
  have := S.con2 fun a => ip (S.e a) f
  --> this : ∑ t, ∑ b, (∑ a, (ip (S.e a)) f * S.P t a b) ^ 2 = 9 * ∑ t, (∑ a, (ip (S.e a)) f * S.U t a) ^ 2
  unfold G; rw [sum_comm]; refine le_trans (sum_le_sum fun t _ => ?_) (this.le.trans_eq (by simp [g, u, sq, ip_comm f, mul_comm]))
  --> t : Fin S.nb;  x✝ : t ∈ univ
  --> ⊢ ∑ x, ((S.Pf t) f) (φ x) * ((S.Pf t) f) (φ x) ≤ ∑ b, (∑ a, (ip (S.e a)) f * S.P t a b) ^ 2
  refine le_trans (le_of_eq (sum_congr rfl fun q _ => ?_)) ((h.le _).trans (S.he.bes fun b => ∑ a, ip (S.e a) f * S.P t a b))
  --> q : Fin M;  x✝ : q ∈ univ
  --> ⊢ ((S.Pf t) f) (φ q) * ((S.Pf t) f) (φ q) = (ip (φ q)) (∑ a, (∑ a_1, (ip (S.e a_1)) f * S.P t a_1 a) • S.e a) ^ 2
  rw [← sq, bil_r, Pf_eq, sum_comm]; /-> ⊢ (∑ y, ∑ x, (ip (S.e x)) f * (ip (S.e y)) (φ q) * S.P t x y) ^ 2 = (∑ a, … * (ip (φ q)) (S.e a)) ^ 2 -/ simp only [sum_mul, ip_comm (φ q), mul_right_comm]
lemma bazley {K L} (hK : Adm2 K) (hL : Adm2 L) (h : ∀ x y, 0 < ‖y - x‖ → 0 < K x y ∧ 1 ≤ K x y * L x y) (T : Fin S.nb → F2) :
    ∑ t, (2 * TensorProduct.lift (S.Pf t) (T t) - W2 hL (T t) (T t)) ≤ S.W K := by
  let Ψ (t) : F2 := ∑ a, ∑ b, S.P t a b • S.e a ⊗ₜ S.e b
  have o := adm2_const 1
  --> o : Adm2 fun x x_1 => 1
  have e1 : ∀ t, TensorProduct.lift (S.Pf t) = W2 o (Ψ t) := fun t => TensorProduct.ext' fun f g => by
    --> t : Fin S.nb;  f g : Fn  ⊢ (TensorProduct.lift (S.Pf t)) (f ⊗ₜ[ℝ] g) = ((W2 o) (Ψ t)) (f ⊗ₜ[ℝ] g)
    simp only [Ψ, map_sum, map_smul, LinearMap.sum_apply, LinearMap.smul_apply, W2_t, w2_const, mulF_apply, ← ip_eq, TensorProduct.lift.tmul, Pf_eq, one_mul, smul_eq_mul, mul_comm (S.P _ _ _)]
  have e2 : S.W K = ∑ t, W2 hK (Ψ t) (Ψ t) := by
    simp only [Ψ, LinearMap.map_sum₂, LinearMap.map_smul₂]
    --> ⊢ S.W K = ∑ x, ∑ x_1, ∑ x_2, S.P x x_1 x_2 • ((W2 hK) (S.e x_1 ⊗ₜ[ℝ] S.e x_2)) (∑ a, ∑ b, S.P x a b • S.e a ⊗ₜ[ℝ] S.e b)
    simp only [W, X, map_sum, map_smul, W2_t, smul_eq_mul, mul_sum, sum_comm (γ := Fin S.nb) (α := Fin S.n)]
    --> ⊢ ∑ x, ∑ x_1, ∑ x_2, ∑ x_3, ∑ i, ((w2 K) ((mulF (S.e x)) (S.e x_2))) ((mulF (S.e x_1)) (S.e x_3)) * (S.P i x x_1 * S.P i x_2 x_3) = ∑ x, ∑ x_1, ∑ x_2, ∑ y, ∑ x_3, S.P x_3 x x_1 * (S.P x_3 x_2 y * ((w2 K) ((mulF (S.e x)) (S.e x_2))) ((mulF (S.e x_1)) (S.e y)))
    exact s4c fun _ _ _ _ => sum_congr rfl fun _ _ => by ring
  rw [e2]; refine sum_le_sum fun t _ => ?_
  --> t : Fin S.nb;  x✝ : t ∈ univ
  --> ⊢ 2 * (TensorProduct.lift (S.Pf t)) (T t) - ((W2 hL) (T t)) (T t) ≤ ((W2 hK) (Ψ t)) (Ψ t)
  rw [e1, W2_eq, W2_eq, W2_eq, ← integral_const_mul, ← integral_sub ((ev_int o _ _).const_mul 2) (ev_int hL _ _)]
  --> ⊢ ∫ (a : Space × Space), 2 * (1 * ((ev a) (Ψ t) * (ev a) (T t))) - L a.1 a.2 * ((ev a) (T t) * (ev a) (T t)) ≤ ∫ (z : Space × Space), K z.1 z.2 * ((ev z) (Ψ t) * (ev z) (Ψ t))
  refine integral_mono_ae (((ev_int o _ _).const_mul 2).sub (ev_int hL _ _)) (ev_int hK _ _) (ae_diag.mono fun z hz => ?_)
  --> z : Space × Space;  hz : 0 < ‖z.2 - z.1‖  ⊢ (fun a => …) z ≤ (fun z => …) z
  obtain ⟨a, b⟩ := h _ _ hz
  --> a : 0 < K z.1 z.2;  b : 1 ≤ K z.1 z.2 * L z.1 z.2
  refine le_of_mul_le_mul_left ?_ a
  --> ⊢ K z.1 z.2 * … ≤ K z.1 z.2 * …
  nlinarith [sq_nonneg (K z.1 z.2 * ev z (Ψ t) - ev z (T t)), mul_le_mul_of_nonneg_right b (sq_nonneg (ev z (T t)))]
lemma boson {m} (Y : Fin m → Fin m → ℝ) (s : ∀ i j, Y i j = Y j i) (ε : ℝ) (hε : 0 < ε) (hY : ∀ x : Fin m → ℝ, ε * ∑ i, x i ^ 2 ≤ ∑ i, ∑ j, Y i j * (x i * x j))
    (q f : Fin m → Fn) (c : ℝ) (c0 : 0 < c) (hc : c = ∑ i, ∑ j, Y i j * ip (f i) (f j)) :
    ∃ Z : Fin S.na → Fin m → ℝ, (∑ t, (∑ i, (S.Pf t (q i) (f i) + S.Pf t (f i) (q i)))^2) / (4 * c) + ∑ t, (2 * ∑ i, Z t i * ip (q i) (S.u t) + ∑ i, ∑ j, Y i j * (Z t i * Z t j)) ≤ 0 := by
  obtain ⟨L, hL⟩ := ps_fac Y (fun x => le_trans (by positivity) (hY x)) s
  --> L : Matrix (Fin m) (Fin m) ℝ;  hL : ∀ (i j : Fin m), Y i j = ∑ n, L n i * L n j
  have qf : ∀ x : Fin m → ℝ, ∑ i, ∑ j, Y i j * (x i * x j) = ∑ n, (∑ i, L n i * x i)^2 := fun x => by
    --> x : Fin m → ℝ  ⊢ ∑ i, ∑ j, Y i j * (x i * x j) = ∑ n, (∑ i, L n i * x i) ^ 2
    simp only [sq_sum, hL, sum_mul]; symm; rw [sum_comm]; /-> ⊢ ∑ y, ∑ x_1, ∑ b, L x_1 y * L x_1 b * (x y * x b) = ∑ x_1, ∑ x_2, ∑ i, L i x_1 * L i x_2 * (x x_1 * x x_2) -/ exact sum_congr rfl fun _ _ => sum_comm
  have du : IsUnit L.det := isUnit_iff_ne_zero.2 fun h => by
    --> h : L.det = 0  ⊢ False
    obtain ⟨x, x0, hx⟩ := Matrix.exists_mulVec_eq_zero_iff.2 h
    --> x : Fin m → ℝ;  x0 : x ≠ 0;  hx : L.mulVec x = 0
    obtain ⟨i, hi⟩ := Function.ne_iff.1 x0
    --> i : Fin m;  hi : x i ≠ 0 i
    have := hY x; simp only [qf, show ∀ n, ∑ i, L n i * x i = 0 from congrFun hx] at this
    --> this : ε * ∑ i, x i ^ 2 ≤ ∑ x, 0 ^ 2
    have p : 0 < ∑ i, x i ^ 2 := sum_pos' (fun _ _ => sq_nonneg _) ⟨i, mem_univ _, sq_pos_iff.2 hi⟩
    simp at this; /-> this : ε * ∑ i, x i ^ 2 ≤ 0 -/ nlinarith
  have i1 : ∀ i j, ∑ n, L⁻¹ i n * L n j = kd i j := fun i j => congrFun (congrFun (L.nonsing_inv_mul du) i) j
  have i2 : ∀ i j, ∑ n, L i n * L⁻¹ n j = kd i j := fun i j => congrFun (congrFun (L.mul_nonsing_inv du) i) j
  generalize L⁻¹ = N at i1 i2
  --> N : Matrix (Fin m) (Fin m) ℝ;  i1 : ∀ (i j : Fin m), ∑ n, N i n * L n j = kd i j
  --> i2 : ∀ (i j : Fin m), ∑ n, L i n * N n j = kd i j
  obtain ⟨w, hw⟩ : ∃ w : Fin m → Fn, ∀ n, w n = ∑ i, N i n • q i := ⟨_, fun _ => rfl⟩
  obtain ⟨h, hh⟩ : ∃ h : Fin m → Fn, ∀ n, h n = ∑ i, L n i • f i := ⟨_, fun _ => rfl⟩
  have e1 : ∀ B : Bil, ∑ i, B (q i) (f i) = ∑ n, B (w n) (h n) := fun B => by
    --> B : Bil  ⊢ ∑ i, (B (q i)) (f i) = ∑ n, (B (w n)) (h n)
    simp only [hw, bil_l]; simp only [hh, bil_r, mul_sum]; rw [sum_comm]; refine sum_congr rfl fun i _ => ?_
    --> i : Fin m;  x✝ : i ∈ univ  ⊢ (B (q i)) (f i) = ∑ x, ∑ i_1, N i x * (L x i_1 * (B (q i)) (f i_1))
    rw [sum_comm]; /-> ⊢ (B (q i)) (f i) = ∑ y, ∑ x, N i x * (L x y * (B (q i)) (f y)) -/ simp [← mul_assoc, ← sum_mul, i1, kd]
  have e2 : c = ∑ n, ip (h n) (h n) := by
    simp only [hh, bil_l]; simp only [hc, hL, bil_r, sum_mul, mul_sum, mul_assoc]; symm; rw [sum_comm]; /-> ⊢ ∑ y, ∑ x, ∑ i, L x y * (L x i * (ip (f y)) (f i)) = ∑ x, ∑ x_1, ∑ x_2, L x_2 x * (L x_2 x_1 * (ip (f x)) (f x_1)) -/ exact sum_congr rfl fun _ _ => sum_comm
  refine ⟨fun t i => -∑ n, N i n * ip (w n) (S.u t), ?_⟩
  --> ⊢ … + ∑ t, (2 * ∑ i, (fun t i => -∑ n, N i n * (ip (w n)) (S.u t)) t i * (ip (q i)) (S.u t) + ∑ i, ∑ j, Y i j * ((fun t i => -∑ n, N i n * (ip (w n)) (S.u t)) t i * (fun t i => -∑ n, N i n * (ip (w n)) (S.u t)) t j)) ≤ 0
  have e3 : ∀ u, ∑ i, (∑ n, N i n * ip (w n) u) * ip (q i) u = ∑ n, ip (w n) u ^ 2 := fun u => by
    --> u : Fn  ⊢ ∑ i, (∑ n, N i n * (ip (w n)) u) * (ip (q i)) u = ∑ n, (ip (w n)) u ^ 2
    simp only [sum_mul]; rw [sum_comm]; refine sum_congr rfl fun n _ => ?_
    --> n : Fin m;  x✝ : n ∈ univ  ⊢ ∑ x, N x n * (ip (w n)) u * (ip (q x)) u = (ip (w n)) u ^ 2
    simp only [mul_right_comm _ (ip (w n) u), ← sum_mul, ← bil_l, ← hw, sq]
  have e4 : ∀ n u, ∑ i, L n i * ∑ k, N i k * ip (w k) u = ip (w n) u := fun n u => by
    --> n : Fin m;  u : Fn  ⊢ ∑ i, L n i * ∑ k, N i k * (ip (w k)) u = (ip (w n)) u
    simp only [mul_sum]; rw [sum_comm]; /-> ⊢ ∑ y, ∑ x, L n x * (N x y * (ip (w y)) u) = (ip (w n)) u -/ simp [← mul_assoc, ← sum_mul, i2, kd]
  simp only [qf]; simp only [neg_mul, mul_neg, sum_neg_distrib, e3, e4, neg_sq, sum_add_distrib (f := fun t => -(2 * ∑ n, ip (w n) (S.u t) ^ 2)), ← mul_sum]
  --> ⊢ … + (-(2 * ∑ i, ∑ n, (ip (w n)) (S.u i) ^ 2) + ∑ i, ∑ n, (ip (w n)) (S.u i) ^ 2) ≤ 0
  suffices (∑ t, (∑ i, (S.Pf t (q i) (f i) + S.Pf t (f i) (q i)))^2) / (4 * c) ≤ ∑ t, ∑ n, ip (w n) (S.u t) ^ 2 by linarith
  rw [div_le_iff₀' (by positivity)]
  --> ⊢ ∑ t, (∑ i, (((S.Pf t) (q i)) (f i) + ((S.Pf t) (f i)) (q i))) ^ 2 ≤ 4 * c * ∑ t, ∑ n, (ip (w n)) (S.u t) ^ 2
  refine le_trans (le_of_eq (sum_congr rfl fun t _ => congrArg (· ^ 2) ?_)) ((S.bos m (fun k a => ip (S.e a) (w k)) fun k a => ip (S.e a) (h k)).trans ?_)
  --> t : Fin S.nb;  x✝ : t ∈ univ
  --> ⊢ ∑ i, … = ∑ a, ∑ b, (∑ k, ((ip (S.e a)) (w k) * (ip (S.e b)) (h k) + (ip (S.e b)) (w k) * (ip (S.e a)) (h k))) * S.P t a b
  · refine (e1 (S.Pf t + (S.Pf t).flip)).trans ?_
    --> ⊢ ∑ n, ((S.Pf t + LinearMap.flip (S.Pf t)) (w n)) (h n) = …
    simp only [LinearMap.add_apply, LinearMap.flip_apply, Pf_eq, ← sum_add_distrib, sum_mul, sum_comm (γ := Fin m) (α := Fin S.n)]
    --> ⊢ ∑ x, ∑ y, ∑ x_1, ((ip (S.e x)) (w x_1) * (ip (S.e y)) (h x_1) * S.P t x y + (ip (S.e x)) (h x_1) * (ip (S.e y)) (w x_1) * S.P t x y) = ∑ x, ∑ x_1, ∑ i, ((ip (S.e x)) (w i) * (ip (S.e x_1)) (h i) + (ip (S.e x_1)) (w i) * (ip (S.e x)) (h i)) * S.P t x x_1
    exact sum_congr rfl fun _ _ => sum_congr rfl fun _ _ => sum_congr rfl fun _ _ => by ring
  --> ⊢ (4 * ∑ k, ∑ a, (ip (S.e a)) (h k) ^ 2) * ∑ t, ∑ k, (∑ a, (ip (S.e a)) (w k) * S.U t a) ^ 2 ≤ …
  · refine mul_le_mul ?_ (by simp [u, ip_comm (w _), mul_comm]) (by positivity) (by positivity)
    --> ⊢ 4 * ∑ k, ∑ a, (ip (S.e a)) (h k) ^ 2 ≤ 4 * c
    rw [e2]; gcongr with k; /-> k : Fin m;  a✝ : k ∈ univ  ⊢ ∑ a, (ip (S.e a)) (h k) ^ 2 ≤ (ip (h k)) (h k) -/ exact S.he.bes.le _
end St

section
variable {ι : Type} [Fintype ι] [DecidableEq ι] (Z0 Z1 ZQ : ι → ι → ι → ι → ℝ) (X Zh m : ι → ι → ℝ)
lemma sdp {g G} (h : PQG (ι := ι) g G) (p0 : PS fun x y : ι × ι => Z0 x.1 x.2 y.1 y.2) (p1 : PS fun x y : ι × ι => Z1 x.1 x.2 y.1 y.2)
    (pq : PS fun x y : ι × ι => ZQ x.1 x.2 y.1 y.2) (ph : PS Zh) (px : ∑ a, ∑ c, X a c * ∑ b, G a b c b ≤ 9 * ∑ a, ∑ c, X a c * g a c) :
    0 ≤ S4 (fun a b c d => (Z0 c a b d - (Z1 c a b d + 2 * Z1 d a b c) / 3 + ZQ a b c d - kd b d * X a c) * G a b c d) +
      ∑ q, ∑ s, (∑ p, ∑ r, (kd p r * (Z0 p q r s + Z1 p q r s - 2 * ZQ p q r s - 2 * ZQ q p s r + ZQ p q s r + ZQ q p r s) - m p r * (Z0 p r q s + Z0 q s p r)) + 9 * X q s - Zh q s) * g q s +
      (S4 (fun p q r s => Z0 p q r s * (m p q * m r s)) + ∑ p, ∑ q, (4 * ZQ p q p q - 2 * ZQ p q q p) + 2 * ∑ p, Zh p p) := by
  have a0 := h.sing m _ p0; have a1 := h.trip _ p1; have aq := h.q _ pq; have ah := h.hole _ ph
  --> a0 : 0 ≤ ∑ a, ∑ b, Z0 a.1 a.2 b.1 b.2 * (fun x y => kd x.1 y.1 * g x.2 y.2 + G x.2 y.1 x.1 y.2 - m x.1 x.2 * g y.1 y.2 - m y.1 y.2 * g x.1 x.2 + m x.1 x.2 * m y.1 y.2) a b
  --> a1 : 0 ≤ ∑ a, ∑ b, Z1 a.1 a.2 b.1 b.2 * (fun x y => kd x.1 y.1 * g x.2 y.2 - 1 / 3 * G x.2 y.1 x.1 y.2 - 2 / 3 * G x.2 y.1 y.2 x.1) a b
  --> aq : 0 ≤ ∑ a, ∑ b, ZQ a.1 a.2 b.1 b.2 * (fun x y => G x.1 x.2 y.1 y.2 + 4 * (kd x.1 y.1 * kd x.2 y.2) - 2 * (kd x.1 y.2 * kd x.2 y.1) - 2 * (kd x.1 y.1 * g x.2 y.2) - 2 * (kd x.2 y.2 * g x.1 y.1) + kd x.1 y.2 * g x.2 y.1 + kd x.2 y.1 * g x.1 y.2) a b
  --> ah : 0 ≤ ∑ a, ∑ b, Zh a b * (fun p q => 2 * kd p q - g p q) a b
  simp only [Fintype.sum_prod_type] at a0 a1 aq
  --> a0 : 0 ≤ ∑ x, ∑ x_1, ∑ x_2, ∑ x_3, Z0 x x_1 x_2 x_3 * (kd x x_2 * g x_1 x_3 + G x_1 x_2 x x_3 - m x x_1 * g x_2 x_3 - m x_2 x_3 * g x x_1 + m x x_1 * m x_2 x_3)
  --> a1 : 0 ≤ ∑ x, ∑ x_1, ∑ x_2, ∑ x_3, Z1 x x_1 x_2 x_3 * (kd x x_2 * g x_1 x_3 - 1 / 3 * G x_1 x_2 x x_3 - 2 / 3 * G x_1 x_2 x_3 x)
  --> aq : 0 ≤ ∑ x, ∑ x_1, ∑ x_2, ∑ x_3, ZQ x x_1 x_2 x_3 * (G x x_1 x_2 x_3 + 4 * (kd x x_2 * kd x_1 x_3) - 2 * (kd x x_3 * kd x_1 x_2) - 2 * (kd x x_2 * g x_1 x_3) - 2 * (kd x_1 x_3 * g x x_2) + kd x x_3 * g x_1 x_2 + kd x_1 x_2 * g x x_3)
  change 0 ≤ S4 _ at a0 a1 aq
  --> a0 : 0 ≤ S4 fun a b c d => Z0 a b c d * (kd a c * g b d + G b c a d - m a b * g c d - m c d * g a b + m a b * m c d)
  --> a1 : 0 ≤ S4 fun a b c d => Z1 a b c d * (kd a c * g b d - 1 / 3 * G b c a d - 2 / 3 * G b c d a)
  --> aq : 0 ≤ S4 fun a b c d => ZQ a b c d * (G a b c d + 4 * (kd a c * kd b d) - 2 * (kd a d * kd b c) - 2 * (kd a c * g b d) - 2 * (kd b d * g a c) + kd a d * g b c + kd b c * g a d)
  have e1 : S4 (fun p q r s => (Z0 p q r s - Z1 p q r s / 3) * G q r p s) = S4 fun a b c d => (Z0 c a b d - Z1 c a b d / 3) * G a b c d := by rw [s12, s23]
  have e2 : S4 (fun p q r s => -2/3 * Z1 p q r s * G q r s p) = S4 fun a b c d => -2/3 * Z1 d a b c * G a b c d := by rw [s12, s23, s34]
  have e3 : S4 (fun p q r s => kd p r * (Z0 p q r s + Z1 p q r s - 2 * ZQ p q r s) * g q s) = S4 fun q s p r => kd p r * (Z0 p q r s + Z1 p q r s - 2 * ZQ p q r s) * g q s := by rw [s12, s34, s23]
  have e4 : S4 (fun q p s r => -2 * kd p r * ZQ q p s r * g q s) = S4 fun q s p r => -2 * kd p r * ZQ q p s r * g q s := by rw [s23]
  have e5 : S4 (fun p q s r => kd p r * ZQ p q s r * g q s) = S4 fun q s p r => kd p r * ZQ p q s r * g q s := by rw [s12, s23]
  have e6 : S4 (fun q p r s => kd p r * ZQ q p r s * g q s) = S4 fun q s p r => kd p r * ZQ q p r s * g q s := by rw [s34, s23]
  have e7 : S4 (fun p r q s => -m p r * Z0 p r q s * g q s) = S4 fun q s p r => -m p r * Z0 p r q s * g q s := by rw [s23, s12, s34, s23]
  have e8 : S4 (fun p q r s => ZQ p q r s * (4 * (kd p r * kd q s) - 2 * (kd p s * kd q r))) = ∑ p, ∑ q, (4 * ZQ p q p q - 2 * ZQ p q q p) := by
    simp [S4, kd, mul_sub, mul_comm]
  have e9 : S4 (fun a b c d => kd b d * X a c * G a b c d) = ∑ a, ∑ c, X a c * ∑ b, G a b c b := by rw [s23]; /-> ⊢ (S4 fun a b c d => kd c d * X a b * G a c b d) = ∑ a, ∑ c, X a c * ∑ b, G a b c b -/ simp [S4, kd, mul_sum]
  have eh : ∑ a, ∑ b, Zh a b * (2 * kd a b - g a b) = 2 * ∑ p, Zh p p - ∑ a, ∑ b, Zh a b * g a b := by simp [mul_sub, kd, mul_sum, mul_comm]
  have et : ∀ T : ι → ι → ι → ι → ℝ, ∑ q, ∑ s, (∑ p, ∑ r, T q s p r + 9 * X q s - Zh q s) * g q s = S4 (fun q s p r => T q s p r * g q s) + 9 * ∑ a, ∑ c, X a c * g a c - ∑ a, ∑ b, Zh a b * g a b := fun T => by
    --> T : ι → ι → ι → ι → ℝ
    --> ⊢ ∑ q, ∑ s, (∑ p, ∑ r, T q s p r + 9 * X q s - Zh q s) * g q s = (S4 fun q s p r => T q s p r * g q s) + 9 * ∑ a, ∑ c, X a c * g a c - ∑ a, ∑ b, Zh a b * g a b
    simp only [S4, sub_mul, add_mul, sum_mul, mul_sum, sum_add_distrib, sum_sub_distrib, mul_assoc]
  rw [et, ← e8]; rw [← e9] at px; rw [eh] at ah
  --> px : (S4 fun a b c d => kd b d * X a c * G a b c d) ≤ 9 * ∑ a, ∑ c, X a c * g a c
  --> ah : 0 ≤ 2 * ∑ p, Zh p p - ∑ a, ∑ b, Zh a b * g a b
  --> ⊢ 0 ≤ … + ((S4 fun q s p r => … * g q s) + 9 * ∑ a, ∑ c, X a c * g a c - ∑ a, ∑ b, Zh a b * g a b) + ((… + S4 fun p q r s => ZQ p q r s * (4 * (kd p r * kd q s) - 2 * (kd p s * kd q r))) + 2 * ∑ p, Zh p p)
  have k := add_le_add (add_nonneg (add_nonneg a0 a1) aq) (le_of_eq congr($e1 + $e2 + $e3 + $e4 + $e5 + $e6 + $e7))
  have fin : ∀ A B C D E F x y z : ℝ, 0 + E ≤ F → D ≤ x → 0 ≤ y - z → F = A + B + C + D + E → 0 ≤ A + (B + x - z) + (C + y) := by intros; /-> A✝ B✝ C✝ D✝ E✝ F✝ x✝ y✝ z✝ : ℝ;  a✝³ : 0 + E✝ ≤ F✝;  a✝² : D✝ ≤ x✝;  a✝¹ : 0 ≤ y✝ - z✝;  a✝ : F✝ = A✝ + B✝ + C✝ + D✝ + E✝  ⊢ 0 ≤ A✝ + (B✝ + x✝ - z✝) + (C✝ + y✝) -/ linarith
  refine fin _ _ _ _ _ _ _ _ _ k px ah ?_
  simp only [s4add]; exact s4c fun _ _ _ _ => by ring
end
lemma psd_map {n Z} (h : Numerics.psd n Z) {α} [Fintype α] (ix : α → ℕ) (w : α → ℝ) :
    PS fun a b => w a * w b * if ix a < n ∧ ix b < n then Z (ix a) (ix b) else 0 := fun x => by
  --> ⊢ 0 ≤ ∑ a, ∑ b, (fun a b => w a * w b * if ix a < n ∧ ix b < n then Z (ix a) (ix b) else 0) a b * (x a * x b)
  refine (h fun i => ∑ a, if ix a = i then w a * x a else 0).trans_eq ?_
  --> ⊢ (∑ i ∈ range n, ∑ j ∈ range n, (∑ a, if ix a = i then w a * x a else 0) * Z i j * ∑ a, if ix a = j then w a * x a else 0) = …
  simp only [sum_mul]; simp only [mul_sum, sum_comm (s := range n) (t := (univ : Finset α))]
  --> ⊢ (∑ x_1, ∑ y, ∑ x_2 ∈ range n, ∑ x_3 ∈ range n, (if ix x_1 = x_2 then w x_1 * x x_1 else 0) * Z x_2 x_3 * if ix y = x_3 then w y * x y else 0) = ∑ x_1, ∑ x_2, (w x_1 * w x_2 * if ix x_1 < n ∧ ix x_2 < n then Z (ix x_1) (ix x_2) else 0) * (x x_1 * x x_2)
  refine sum_congr rfl fun a _ => sum_congr rfl fun b _ => ?_
  --> a : α;  x✝¹ : a ∈ univ;  b : α;  x✝ : b ∈ univ
  --> ⊢ (∑ x_1 ∈ range n, ∑ x_2 ∈ range n, (if ix a = x_1 then w a * x a else 0) * Z x_1 x_2 * if ix b = x_2 then w b * x b else 0) = (w a * w b * if ix a < n ∧ ix b < n then Z (ix a) (ix b) else 0) * (x a * x b)
  by_cases ha : ix a < n <;> by_cases hb : ix b < n <;> simp [ha, hb]; /-> ha : ix a < n;  hb : ix b < n  ⊢ w a * x a * Z (ix a) (ix b) * (w b * x b) = w a * w b * Z (ix a) (ix b) * (x a * x b) -/ ring
lemma psd_fin {n Z} (h : Numerics.psd n Z) : PS fun a b : Fin n => Z a b := by simpa using psd_map h (Fin.val (n := n)) 1

end QC
end

/-! ## The potentials and the long-range part of the repulsion -/
noncomputable section
namespace QC
open Finset MeasureTheory Real Numerics

lemma n_p32 : Numerics.p32 = p32 := rfl
lemma n_gk : Numerics.gk = gk := rfl
lemma n_hw : Numerics.hw = hw := rfl
lemma n_kd : Numerics.kd = kd := rfl
lemma n_sgn : Numerics.sgn = sgn := rfl
lemma n_cb : Numerics.cb = cb := rfl
lemma rcongr {X} [AddCommMonoid X] {n} {f g : ℕ → X} (h : ∀ i < n, f i = g i) : ∑ i ∈ range n, f i = ∑ i ∈ range n, g i := sum_congr rfl fun i k => h i (mem_range.1 k)
lemma rcut {X} [AddCommMonoid X] {m n} (h : m ≤ n) (f : ℕ → X) : ∑ i ∈ range n, (if i < m then f i else 0) = ∑ i ∈ range m, f i := by
  rw [← sum_filter]; congr 1; ext; simp; omega
lemma kd_sum {n i} (h : i < n) (f : ℕ → ℝ) : ∑ j ∈ range n, kd i j * f j = f i := by simp [kd, h]
lemma symtab {f g : ℕ → ℕ → ℝ} (h : ∀ a b, f a b = g a b) (s : ∀ a b, g a b = g b a) (a b : ℕ) : (if min a b ≤ max a b then f (max a b) (min a b) else 0) = g a b := by
  rw [if_pos min_le_max, h]; /-> ⊢ g (max a b) (min a b) = g a b -/ rcases le_total a b with k | k <;> simp [k, s]
def LC' (n : ℕ) (c : ℕ → ℝ) (f : ℕ → Fn) : Fn := ∑ a ∈ range n, c a • f a
lemma lc_l (B : Bil) (n c f g) : B (LC' n c f) g = ∑ a ∈ range n, c a * B (f a) g := bil_l ..
lemma lc_r (B : Fn →ₗ[ℝ] ℝ) (n c f) : B (LC' n c f) = ∑ a ∈ range n, c a * B (f a) := by simp [LC']
lemma lc_op (A : Op) (n c f) : A (LC' n c f) = LC' n c fun a => A (f a) := by simp [LC']
def QF (n : ℕ) (K : ℕ → ℕ → ℝ) : (ℕ → ℝ) →ₗ[ℝ] (ℕ → ℝ) →ₗ[ℝ] ℝ := LinearMap.mk₂ ℝ (fun x y => ∑ i ∈ range n, ∑ j ∈ range n, x i * K i j * y j)
  (by simp [add_mul, sum_add_distrib]) (by simp [mul_sum, mul_assoc]) (by simp [mul_add, sum_add_distrib]) (fun c _ _ => by simp [mul_sum, mul_left_comm _ c])
lemma QF_eq (n K x y) : QF n K x y = ∑ i ∈ range n, ∑ j ∈ range n, x i * K i j * y j := rfl
lemma QF_eq' (n K x y) : QF n K x y = ∑ i ∈ range n, x i * ∑ j ∈ range n, y j * K i j := by simp only [QF_eq, mul_sum, mul_assoc, mul_comm (K _ _)]
lemma QF_add (n) (K L : ℕ → ℕ → ℝ) (x y) : QF n (fun i j => K i j + L i j) x y = QF n K x y + QF n L x y := by simp only [QF_eq, mul_add, add_mul, sum_add_distrib]
lemma QF_sub (n) (K L : ℕ → ℕ → ℝ) (x y) : QF n (fun i j => K i j - L i j) x y = QF n K x y - QF n L x y := by simp only [QF_eq, mul_sub, sub_mul, sum_sub_distrib]
lemma QF_mul (n) (c : ℝ) (K : ℕ → ℕ → ℝ) (x y) : QF n (fun i j => c * K i j) x y = c * QF n K x y := by simp only [QF_eq, mul_sum, mul_left_comm _ c, mul_assoc]
lemma QF_sum (n m) (K : ℕ → ℕ → ℕ → ℝ) (x y) : QF n (fun i j => ∑ k ∈ range m, K k i j) x y = ∑ k ∈ range m, QF n (K k) x y := by
  induction m with
  --> ⊢ ((QF n fun i j => ∑ k ∈ range 0, K k i j) x) y = ∑ k ∈ range 0, ((QF n (K k)) x) y
  | zero => simp [QF_eq]
  --> ih : ((QF n fun i j => ∑ k ∈ range m, K k i j) x) y = ∑ k ∈ range m, ((QF n (K k)) x) y
  --> ⊢ ((QF n fun i j => ∑ k ∈ range (m + 1), K k i j) x) y = ∑ k ∈ range (m + 1), ((QF n (K k)) x) y
  | succ m ih => simp only [sum_range_succ, QF_add, ih]
lemma QF_kd (n x) : QF n (fun i j => kd i j) x x = ∑ i ∈ range n, x i ^ 2 := by rw [QF_eq]; /-> ⊢ ∑ i ∈ range n, ∑ j ∈ range n, x i * kd i j * x j = ∑ i ∈ range n, x i ^ 2 -/ exact rcongr fun i h => by simp [kd, h, sq]
lemma QF_one (n) (a b x y : ℕ → ℝ) : QF n (fun i j => a i * b j) x y = (∑ i ∈ range n, a i * x i) * ∑ i ∈ range n, b i * y i := by
  rw [QF_eq, sum_mul_sum]; /-> ⊢ ∑ i ∈ range n, ∑ j ∈ range n, x i * (a i * b j) * y j = ∑ i ∈ range n, ∑ j ∈ range n, a i * x i * (b j * y j) -/ exact rcongr fun _ _ => rcongr fun _ _ => by ring
lemma QF_bil (B : Bil) (n) (f g : ℕ → Fn) (x y) : QF n (fun i j => B (f i) (g j)) x y = B (LC' n x f) (LC' n y g) := by rw [QF_eq']; /-> ⊢ ∑ i ∈ range n, x i * ∑ j ∈ range n, y j * (B (f i)) (g j) = (B (LC' n x f)) (LC' n y g) -/ exact (bil_sum ..).symm
lemma QF_congr {n} {K L : ℕ → ℕ → ℝ} (h : ∀ i < n, ∀ j < n, K i j = L i j) (x y) : QF n K x y = QF n L x y := by
  rw [QF_eq, QF_eq]; /-> ⊢ ∑ i ∈ range n, ∑ j ∈ range n, x i * K i j * y j = ∑ i ∈ range n, ∑ j ∈ range n, x i * L i j * y j -/ exact rcongr fun i a => rcongr fun j b => by rw [h i a j b]
lemma QF_comm {K : ℕ → ℕ → ℝ} (h : ∀ i j, K i j = K j i) (n x y) : QF n K x y = QF n K y x := by
  rw [QF_eq, QF_eq, sum_comm]; /-> ⊢ ∑ y_1 ∈ range n, ∑ x_1 ∈ range n, x x_1 * K x_1 y_1 * y y_1 = ∑ i ∈ range n, ∑ j ∈ range n, y i * K i j * x j -/ exact rcongr fun _ _ => rcongr fun _ _ => by rw [h]; /-> x✝² : x✝³ < n;  x✝ : x✝¹ < n  ⊢ x x✝¹ * K x✝³ x✝¹ * y x✝³ = y x✝³ * K x✝³ x✝¹ * x x✝¹ -/ ring
lemma psd_QF {n K} (h : psd n K) (x) : 0 ≤ QF n K x x := h x
lemma psd_le {n} {K : ℕ → ℕ → ℝ} (h : psd n fun i j => kd i j - K i j) (x) : QF n K x x ≤ ∑ i ∈ range n, x i ^ 2 := by
  simpa only [QF_sub, QF_kd, sub_nonneg] using psd_QF h x

def PT (i : ℕ) : Space := pt (px i)
def RN (A : ℕ) : Space := pt (nucR A)
lemma ex_pos (i) : 0 < ex i := by unfold ex; split_ifs with h; /-> h : 0 < al i  ⊢ 0 < al i -/ exacts [h, one_pos]
def prim (i : ℕ) : Fn := ga (ex i) (PT i)
lemma prim_apply (i x) : prim i x = gf (ex i) (PT i) x := ga_apply (ex_pos i) _ _
lemma dd_eq (i j) : dd i j = ‖PT i - PT j‖^2 := (pt_d2 _ _).symm
lemma PQ_eq (i j) : PQ i j = ip (prim i) (prim j) := by rw [PQ, dd_eq]; /-> ⊢ Numerics.p32 (π / ex i) * Numerics.p32 (1 / ex j) * Numerics.gk (1 / ex i + 1 / ex j) (‖PT i - PT j‖ ^ 2) = (ip (prim i)) (prim j) -/ exact (ga_ov (ex_pos i) (ex_pos j) _ _).symm
lemma prim_mul (i j) : mulF (prim i) (prim j) = (PQ i j / p32 (π / (ex i + ex j))) • ga (ex i + ex j) (pt (PP i j)) := by
  have a := ex_pos i; have b := ex_pos j
  --> a : 0 < ex i;  b : 0 < ex j
  rw [PQ_eq, ip_eq]; simp only [prim_apply, gf_mul a b, integral_const_mul, gf_int (add_pos a b)]
  --> ⊢ (mulF (prim i)) (prim j) = (rexp (-‖PT i - PT j‖ ^ 2 / (1 / ex i + 1 / ex j)) * p32 (π / (ex i + ex j)) / p32 (π / (ex i + ex j))) • ga (ex i + ex j) (pt (PP i j))
  rw [mul_div_cancel_right₀ _ (p32_pos (by positivity)).ne', prim, prim, ga_mul a b, PT, PT, mid_pt]; /-> ⊢ rexp (-‖pt (px i) - pt (px j)‖ ^ 2 / (1 / ex i + 1 / ex j)) • ga (ex i + ex j) (pt fun k => (ex i * px i k + ex j * px j k) / (ex i + ex j)) = rexp (-‖pt (px i) - pt (px j)‖ ^ 2 / (1 / ex i + 1 / ex j)) • ga (ex i + ex j) (pt (PP i j)) -/ rfl
lemma prim_ga (i j) {a} (ha : 0 < a) (A) : ip (mulF (prim i) (prim j)) (ga a A) = PQ i j * gk (1 + PV i j * a) (a * ‖pt (PP i j) - A‖^2) := by
  have p := add_pos (ex_pos i) (ex_pos j)
  --> p : 0 < ex i + ex j
  rw [prim_mul, LinearMap.map_smul₂, ga_ov p ha, PV, smul_eq_mul]
  --> ⊢ PQ i j / p32 (π / (ex i + ex j)) * (p32 (π / (ex i + ex j)) * p32 (1 / a) * gk (1 / (ex i + ex j) + 1 / a) (‖pt (PP i j) - A‖ ^ 2)) = PQ i j * gk (1 + 1 / (ex i + ex j) * a) (a * ‖pt (PP i j) - A‖ ^ 2)
  generalize ex i + ex j = q at *
  --> q : ℝ;  p : 0 < q
  --> ⊢ PQ i j / p32 (π / q) * (p32 (π / q) * p32 (1 / a) * gk (1 / q + 1 / a) (‖pt (PP i j) - A‖ ^ 2)) = PQ i j * gk (1 + 1 / q * a) (a * ‖pt (PP i j) - A‖ ^ 2)
  have := p32_pos (show 0 < π / q by positivity)
  --> this : 0 < p32 (π / q)
  have := p32_pos (show 0 < 1 / a by positivity)
  --> this : 0 < p32 (1 / a)
  rw [gk, gk, show 1/q + 1/a = 1/a * (1 + 1/q * a) by field_simp; ring, ← p32_mul (show 0 ≤ 1 / a by positivity)]; /-> ⊢ PQ i j / p32 (π / q) * (p32 (π / q) * p32 (1 / a) * (rexp (-‖pt (PP i j) - A‖ ^ 2 / (1 / a * (1 + 1 / q * a))) / (p32 (1 / a) * p32 (1 + 1 / q * a)))) = PQ i j * (rexp (-(a * ‖pt (PP i j) - A‖ ^ 2) / (1 + 1 / q * a)) / p32 (1 + 1 / q * a)) -/ field_simp
lemma prim3 (i j t) : ip (mulF (prim t) (prim j)) (prim i) = PQ i j * gk (1 + PV i j * ex t) (ex t * Pd i j t) := by
  rw [mulF_comm, ip_mul, ip_comm, mulF_comm]; /-> ⊢ (ip ((mulF (prim i)) (prim j))) (prim t) = PQ i j * gk (1 + PV i j * ex t) (ex t * Pd i j t) -/ exact (prim_ga i j (ex_pos t) _).trans (by rw [PT, pt_d2]; /-> ⊢ PQ i j * gk (1 + PV i j * ex t) (ex t * d2 (PP i j) (px t)) = … -/ rfl)
lemma prim4 (i j t u) : ip (mulF (prim t) (prim i)) (mulF (prim u) (prim j)) =
    PQ i j * gk (1 + PV i j * (ex t + ex u)) (ex t * Pd i j t + ex u * Pd i j u + PV i j * (ex t * ex u * dd t u)) := by
  have a := ex_pos t; have b := ex_pos u
  --> a : 0 < ex t;  b : 0 < ex u
  have v : 0 < PV i j := one_div_pos.2 (add_pos (ex_pos i) (ex_pos j))
  trans ip (mulF (prim i) (prim j)) (mulF (ga (ex t) (PT t)) (ga (ex u) (PT u)))
  --> ⊢ … = (ip ((mulF (prim i)) (prim j))) ((mulF (ga (ex t) (PT t))) (ga (ex u) (PT u)))
  · simp only [ip_eq, mulF_apply, prim]; congr 1; ext; /-> x✝ : Space  ⊢ (ga (ex t) (PT t)) x✝ * (ga (ex i) (PT i)) x✝ * ((ga (ex u) (PT u)) x✝ * (ga (ex j) (PT j)) x✝) = (ga (ex i) (PT i)) x✝ * (ga (ex j) (PT j)) x✝ * ((ga (ex t) (PT t)) x✝ * (ga (ex u) (PT u)) x✝) -/ ring
  --> ⊢ (ip ((mulF (prim i)) (prim j))) ((mulF (ga (ex t) (PT t))) (ga (ex u) (PT u))) = …
  rw [ga_mul a b, map_smul, prim_ga i j (add_pos a b), smul_eq_mul, mul_left_comm, gk, gk, ← mul_div_assoc, ← exp_add]; congr 3
  --> ⊢ -‖PT t - PT u‖ ^ 2 / (1 / ex t + 1 / ex u) + -((ex t + ex u) * ‖pt (PP i j) - mid (ex t) (ex u) (PT t) (PT u)‖ ^ 2) / (1 + PV i j * (ex t + ex u)) = -… / (1 + PV i j * (ex t + ex u))
  simp only [PT, mid_pt, pt_d2, d2, Pd, dd, sq3]; field_simp; ring
def Tk : Op := (-1/2 : ℝ) • ∑ k ∈ range 3, Dk k * Dk k
lemma ip_Tk (f g) : ip (Tk f) g = kin f g := by simp [Tk, kin_eq, ip_D]; /-> ⊢ -1 / 2 * ∑ c ∈ range 3, (ip ((Dk c) ((Dk c) f))) g = -(2⁻¹ * ∑ c ∈ range 3, (ip ((Dk c) ((Dk c) f))) g) -/ ring
def Gen (t i : ℕ) : Fn := if t = 0 then prim i else if t < 4 then Dk (t-1) (prim i) else Tk (prim i)
def Rs (w : ℕ) : Bil := resv (rn w) (rc w) (rg w)
lemma Rs_eq (w f g) : Rs w f g = ∑ k ∈ range (rn w), rc w k * heat (rg w k) f g := by simp [Rs, resv]
lemma Rs_comm (w f g) : Rs w f g = Rs w g f := by simp only [Rs_eq, heat_comm _ f]
lemma heat_gen {τ} (hτ : 0 ≤ τ) (t i u j) : heat τ (Gen t i) (Gen u j) = nrm i * p32 (1 / ex j) * (gk (1 / ex i + 1 / ex j + 4 * τ) (dd i j) *
    fac t u (1 / (1 / ex i + 1 / ex j + 4 * τ)) (px i ((t-1)%3) - px j ((t-1)%3)) (px i ((u-1)%3) - px j ((u-1)%3)) (dd i j)) := by
  have H : ∀ n m, heat τ (Dn n (prim i)) (Dn m (prim j)) = _ * (nrm i * _) * (gk _ (dd i j) * _) := heat_ga (ex_pos i) (ex_pos j) hτ (px i) (px j)
  --> H : ∀ (n m : ℕ → ℕ), ((heat τ) (Dn n (prim i))) (Dn m (prim j)) = (-1) ^ (n 0 + n 1 + n 2) * (nrm i * p32 (1 / ex j)) * (gk (1 / ex i + 1 / ex j + 4 * τ) (dd i j) * ∏ k ∈ range 3, herm (1 / (1 / ex i + 1 / ex j + 4 * τ)) (px i k - px j k) (n k + m k))
  have g : ∀ t i, Gen t i = if t = 0 then Dn (fun _ => 0) (prim i) else if t < 4 then Dn (fun k => if k + 1 = t then 1 else 0) (prim i) else (-1/2:ℝ) • ∑ l ∈ range 3, Dn (fun k => if k = l then 2 else 0) (prim i) := by
    rintro (_|_|_|_|t) i <;> simp +arith [Gen, Dn, Tk, sum3, pow_two]
  --> g : ∀ (t i : ℕ), Gen t i = if t = 0 then Dn (fun x => 0) (prim i) else if t < 4 then Dn (fun k => if k + 1 = t then 1 else 0) (prim i) else (-1 / 2) • ∑ l ∈ range 3, Dn (fun k => if k = l then 2 else 0) (prim i)
  generalize nrm i * p32 (1 / ex j) = c at H ⊢
  --> c : ℝ;  H : ∀ (n m : ℕ → ℕ), … = (-1) ^ (n 0 + n 1 + n 2) * c * …
  --> ⊢ ((heat τ) (Gen t i)) (Gen u j) = c * …
  generalize gk (1 / ex i + 1 / ex j + 4 * τ) (dd i j) = e at H ⊢
  --> e : ℝ;  H : ∀ (n m : ℕ → ℕ), … = (-1) ^ (n 0 + n 1 + n 2) * c * (e * …)
  --> ⊢ ((heat τ) (Gen t i)) (Gen u j) = c * (e * …)
  generalize 1 / (1 / ex i + 1 / ex j + 4 * τ) = m at H ⊢
  --> m : ℝ
  --> H : ∀ (n m_1 : ℕ → ℕ), ((heat τ) (Dn n (prim i))) (Dn m_1 (prim j)) = (-1) ^ (n 0 + n 1 + n 2) * c * (e * ∏ k ∈ range 3, herm m (px i k - px j k) (n k + m_1 k))
  --> ⊢ ((heat τ) (Gen t i)) (Gen u j) = c * (e * fac t u m … … (dd i j))
  have k : ∀ t : ℕ, t = 0 ∨ t = 1 ∨ t = 2 ∨ t = 3 ∨ (t ≠ 0 ∧ ¬ t < 4) := by omega
  rw [g, g, fac, dd, sq3]
  rcases k t with a | a | a | a | a <;> rcases k u with b | b | b | b | b <;>
    simp only [a, b, Numerics.kd, reduceIte, Nat.reduceEqDiff, Nat.reduceLT, one_ne_zero, sum3, map_add, map_smul, LinearMap.add_apply, LinearMap.smul_apply, H, prod3, Nat.reduceAdd, Nat.reduceSub, Nat.reduceMod, herm, smul_eq_mul] <;> push_cast <;> ring
def gB (a : ℕ) : Fn := prim (b0 + a)
def phi (p : ℕ) : Fn := LC' nb (ph p) gB
def VF : Fn := LC' nV Vc prim
def wl (x y : Space) : ℝ := ∑ k ∈ range (rn 7), rc 7 k * gf (rg 7 k) x y
def Sk (x y : Space) : ℝ := s0 + ∑ k ∈ range (rn 8), rc 8 k * gf (rg 8 k) x y
def Ks (x y : Space) : ℝ := cou x y + -1 * wl x y + De
def Vb (A : ℕ) (x : Space) : ℝ := ∑ k ∈ range (rn A), rc A k * gf (rg A k) (RN A) x + wl (RN A) x + e0
def sec (j : ℕ) : Fn := prim (vo 7 + j)
def gbar (m : ℕ) : ℝ := ∑ j ∈ range nJ, Lm m j * Gn j + QF nJ Km (Lm m) qm
def gfun (m : ℕ) (x : Space) : ℝ := LC' nJ (Lm m) sec x + -(gbar m / 10)
def gop (m : ℕ) : Op := mulF (LC' nJ (Lm m) sec) - (gbar m / 10) • 1
lemma gop_apply (m f x) : gop m f x = gfun m x * f x := by simp [gop, gfun]; /-> ⊢ (LC' nJ (Lm m) sec) x * f x - gbar m / 10 * f x = ((LC' nJ (Lm m) sec) x + -(gbar m / 10)) * f x -/ ring
lemma lc_apply (n c f x) : LC' n c f x = ∑ a ∈ range n, c a * f a x := by simp [LC']
lemma Vn_eq : Vn = fun x => ∑ A ∈ range 7, nucZ A * cou (RN A) x := by
  ext x; simp [Vn, nuclei, sum_range_succ, nucZ, cou, RN, pt, nucR, pick]; /-> x : Space  ⊢ (long) -/ ring
lemma Enuc_eq : nuclearRepulsion nuclei = Enuc := by
  have : ∀ A B, √(nucD A B) = ‖RN A - RN B‖ := fun A B => by rw [← sqrt_sq (norm_nonneg (RN A - RN B)), RN, RN, pt_d2]; /-> A B : ℕ  ⊢ √(nucD A B) = √(d2 (nucR A) (nucR B)) -/ rfl
  have e : nuclei = (List.range 7).map fun A => (nucZ A, RN A) := by simp [nuclei, List.range_succ, nucZ, RN, pt, nucR, pick]
  simp [e, Enuc, this, List.range_succ, nuclearRepulsion, sum_range_succ]; ring

variable (h : Facts)
include h
lemma rg_le {w} (hw : w < 11) : ∀ k < rn w, 0 ≤ rg w k := fun k hk => (h.rg0 w hw k hk).1
lemma rg_lt {w} (hw : w < 9) : ∀ k < rn w, 0 < rg w k := fun k hk => (h.rg0 w (by omega) k hk).2.resolve_left (by omega)
lemma dev_le (w) (hw : w < 11) {a b s} (h1 : a ≤ s) (h2 : s ≤ b) : F0 w a - dev w a b ≤ F0 w s ∧ F0 w s ≤ F0 w a + dev w a b := by
  have t : |F0 w s - F0 w a + F1 w a * (s - a)| ≤ Numerics.F2 w a * (b - a)^2 := R0_taylor _ _ _ (rg_le h hw) a b s 0 h1 h2
  have u : |F1 w a * (s - a)| ≤ |F1 w a| * (b - a) := by rw [abs_mul, abs_of_nonneg (sub_nonneg.2 h1)]; /-> ⊢ |F1 w a| * (s - a) ≤ |F1 w a| * (b - a) -/ gcongr
  rw [abs_le] at t u; unfold dev; /-> t : -(Numerics.F2 w a * (b - a) ^ 2) ≤ F0 w s - F0 w a + F1 w a * (s - a) ∧ F0 w s - F0 w a + F1 w a * (s - a) ≤ Numerics.F2 w a * (b - a) ^ 2;  u : -(|F1 w a| * (b - a)) ≤ F1 w a * (s - a) ∧ F1 w a * (s - a) ≤ |F1 w a| * (b - a)  ⊢ F0 w a - (|F1 w a| * (b - a) + Numerics.F2 w a * (b - a) ^ 2) ≤ F0 w s ∧ F0 w s ≤ F0 w a + (|F1 w a| * (b - a) + Numerics.F2 w a * (b - a) ^ 2) -/ constructor <;> linarith
lemma tail_le (w) (hw : w < 11) {a s} (h1 : a ≤ s) : -FA w a ≤ F0 w s ∧ F0 w s ≤ FA w a := abs_le.1 (R0_tail _ _ _ (rg_le h hw) a s h1)
omit h in
lemma both_le {x y a b} (k : 0 < both x y) (h1 : x ≤ a) (h2 : y ≤ b) : 0 < a ∧ 1 ≤ a * b := by
  obtain ⟨p, q⟩ := lt_min_iff.1 k
  have : 0 < y := by nlinarith
  constructor <;> nlinarith
lemma short_ok (x y : Space) (r : 0 < ‖y - x‖) : 0 < Ks x y ∧ 1 ≤ Ks x y * Sk x y := by
  obtain ⟨a, b, c⟩ := h.short
  --> a : grid 8 0 ≤ 0;  b : 0 < both (De - FA 7 (grid 8 (ngrid 8))) (s0 - FA 8 (grid 8 (ngrid 8)))
  --> c : ∀ i < ngrid 8, 0 < both (1 / √(grid 8 (i + 1)) + De - F0 7 (grid 8 i) - dev 7 (grid 8 i) (grid 8 (i + 1))) (s0 + F0 8 (grid 8 i) - dev 8 (grid 8 i) (grid 8 (i + 1)))
  have e1 : Ks x y = 1 / ‖y - x‖ + -1 * F0 7 (‖y - x‖^2) + De := rfl
  have e2 : Sk x y = s0 + F0 8 (‖y - x‖^2) := rfl
  rcases cover (grid 8) (‖y - x‖^2) (a.trans (sq_nonneg _)) (ngrid 8) with k | ⟨i, hi, k, l⟩
  --> k : grid 8 (ngrid 8) ≤ ‖y - x‖ ^ 2
  · exact both_le b (by linarith [tail_le h 7 (by omega) k, one_div_pos.2 r]) (by linarith [tail_le h 8 (by omega) k])
  --> i : ℕ;  hi : i < ngrid 8;  k : grid 8 i ≤ ‖y - x‖ ^ 2;  l : ‖y - x‖ ^ 2 ≤ grid 8 (i + 1)
  · exact both_le (c i hi) (by linarith [dev_le h 7 (by omega) k l, one_div_le_one_div_of_le r (le_sqrt_of_sq_le l)]) (by linarith [dev_le h 8 (by omega) k l])
lemma res_ok (f v : Fn) : 0 ≤ kin v v + c2 * ip v v + 2 * ip f v + Rs 9 f f := by
  obtain ⟨a, b, c⟩ := h.resolvent
  --> a : grid 9 0 ≤ 0;  b : 0 < both (grid 9 (ngrid 9) / 2 + c2) (rc 9 0)
  --> c : ∀ i < ngrid 9, 0 < both (grid 9 i / 2 + c2) (F0 9 (grid 9 i) - dev 9 (grid 9 i) (grid 9 (i + 1)))
  obtain ⟨-, p, n0, g0, c0⟩ := h.rc0
  --> p : ∀ k < rn 9, 0 < rc 9 k;  n0 : 0 < rn 9;  g0 : rg 9 0 = 0;  c0 : 0 < c2
  refine resv_ineq _ _ _ _ c0 (rg_le h (by omega)) (fun s hs => ?_) f v
  --> s : ℝ;  hs : s ≥ 0  ⊢ 1 ≤ (s / 2 + c2) * ∑ j ∈ range (rn 9), rc 9 j * rexp (-rg 9 j * s)
  rcases cover (grid 9) s (a.trans hs) (ngrid 9) with k | ⟨i, hi, k, l⟩
  --> k : grid 9 (ngrid 9) ≤ s
  · exact (both_le b (by linarith) (le_trans (by simp [g0]) (single_le_sum (f := fun j => rc 9 j * exp (-rg 9 j * s)) (fun j hj => (mul_pos (p j (mem_range.1 hj)) (exp_pos _)).le) (mem_range.2 n0)))).2
  --> i : ℕ;  hi : i < ngrid 9;  k : grid 9 i ≤ s;  l : s ≤ grid 9 (i + 1)
  · exact (both_le (c i hi) (by linarith) (dev_le h 9 (by omega) k l).1).2
lemma adm_R (w) (hw : w < 11) (C) : Adm fun x => ∑ k ∈ range (rn w), rc w k * gf (rg w k) C x := Adm.sum _ fun k hk => (adm_gf (rg_le h hw k (mem_range.1 hk)) C).mul _
lemma adm2_R (w) (hw : w < 11) : Adm2 fun x y => ∑ k ∈ range (rn w), rc w k * gf (rg w k) x y := Adm2.sum _ fun k hk => (adm2_gf (rg_le h hw k (mem_range.1 hk))).mul _
lemma adm_Vb {A} (hA : A < 7) : Adm (Vb A) := ((adm_R h A (by omega) _).add (adm_R h 7 (by omega) _)).add (adm_const _)
lemma adm_Sk : Adm2 Sk := (adm2_const _).add (adm2_R h 8 (by omega))
lemma adm_Ks : Adm2 Ks := (adm2_cou.add ((adm2_R h 7 (by omega)).mul _)).add (adm2_const _)
lemma nuc_ok {A} (hA : A < 7) (u : Fn) : wip (cou (RN A)) u u ≤ wip (Vb A) u u + 8 * eH * kin u u := by
  obtain ⟨p, a, b, c, d, e⟩ := h.nuc A hA
  --> p : 0 < eH;  a : grid A 0 < eH
  --> b : dev A 0 (grid A 0 ^ 2) + dev 7 0 (grid A 0 ^ 2) < F0 A 0 + F0 7 0 + e0;  c : 0 < grid A (ngrid A)
  --> d : 1 / grid A (ngrid A) + FA A (grid A (ngrid A) ^ 2) + FA 7 (grid A (ngrid A) ^ 2) < e0
  --> e : ∀ i < ngrid A, 0 < grid A i ∧ 0 < nucGap A (grid A i) (grid A (i + 1))
  refine cou_le _ (adm_Vb h hA) _ p.le (fun x hx => ?_) u
  --> x : Space;  hx : x ≠ RN A  ⊢ cou (RN A) x ≤ Vb A x + eH / ‖x - RN A‖ ^ 2
  have r0 := norm_pos_iff.2 (sub_ne_zero.2 hx)
  --> r0 : 0 < ‖x - RN A‖
  change 1 / ‖x - RN A‖ ≤ F0 A (‖x - RN A‖^2) + F0 7 (‖x - RN A‖^2) + e0 + _
  --> ⊢ 1 / ‖x - RN A‖ ≤ F0 A (‖x - RN A‖ ^ 2) + F0 7 (‖x - RN A‖ ^ 2) + e0 + eH / ‖x - RN A‖ ^ 2
  generalize ‖x - RN A‖ = r at *
  --> r : ℝ;  r0 : 0 < r  ⊢ 1 / r ≤ F0 A (r ^ 2) + F0 7 (r ^ 2) + e0 + eH / r ^ 2
  rcases le_total r (grid A 0) with k | k
  --> k : r ≤ grid A 0
  · have l := pow_le_pow_left₀ r0.le k 2
    --> l : r ^ 2 ≤ grid A 0 ^ 2
    have : 1 / r ≤ eH / r^2 := by rw [div_le_div_iff₀ r0 (by positivity)]; /-> ⊢ 1 * r ^ 2 ≤ eH * r -/ nlinarith only [r0, k, a]
    linarith [dev_le h A (by omega) (sq_nonneg r) l, dev_le h 7 (by omega) (sq_nonneg r) l]
  --> k : grid A 0 ≤ r
  rcases cover (grid A) r k (ngrid A) with k | ⟨i, hi, k, l⟩
  --> k : grid A (ngrid A) ≤ r
  · have l := pow_le_pow_left₀ c.le k 2
    --> l : grid A (ngrid A) ^ 2 ≤ r ^ 2
    linarith [tail_le h A (by omega) l, tail_le h 7 (by omega) l, one_div_le_one_div_of_le c k, show 0 < eH / r^2 by positivity]
  --> i : ℕ;  hi : i < ngrid A;  k : grid A i ≤ r;  l : r ≤ grid A (i + 1)
  obtain ⟨a0, g⟩ := e i hi
  --> a0 : 0 < grid A i;  g : 0 < nucGap A (grid A i) (grid A (i + 1))
  generalize grid A i = a at a0 g k
  --> a : ℝ;  a0 : 0 < a;  g : 0 < nucGap A a (grid A (i + 1));  k : a ≤ r
  generalize grid A (i+1) = b at g l
  --> b : ℝ;  g : 0 < nucGap A a b;  l : r ≤ b
  have k2 := pow_le_pow_left₀ a0.le k 2; have l2 := pow_le_pow_left₀ r0.le l 2
  --> k2 : a ^ 2 ≤ r ^ 2;  l2 : r ^ 2 ≤ b ^ 2
  have t : ∀ w < 11, |F0 w (r^2) - F0 w (a^2) + F1 w (a^2) * (r^2 - a^2)| ≤ Numerics.F2 w (a^2) * (b^2 - a^2)^2 := fun w hw => R0_taylor _ _ _ (rg_le h hw) _ _ _ 0 k2 l2
  have u : ∀ s : ℝ, -s * (r^2 - a^2) ≤ |s| * (b^2 - a^2) := fun s => mul_le_mul (neg_le_abs s) (by linarith) (by linarith) (abs_nonneg _)
  have v : eH / b^2 ≤ eH / r^2 := by gcongr
  have ab := k.trans l; have b0 := r0.trans_le l
  --> ab : a ≤ b;  b0 : 0 < b
  have w : 1 / (2 * b^3) * (r^2 - a^2) ≤ 1 / a - 1 / r := calc
    _ = (r^2 - a^2) / (b * b * (b + b)) := by ring
    _ ≤ (r^2 - a^2) / (r * a * (r + a)) := div_le_div_of_nonneg_left (by linarith) (by positivity) (by gcongr)
    _ = _ := by field_simp; /-> ⊢ r ^ 2 - a ^ 2 = (r + a) * (r - a) -/ ring
  unfold nucGap at g
  --> g : 0 < F0 A (a ^ 2) + F0 7 (a ^ 2) + e0 + eH / b ^ 2 - 1 / a - |1 / (2 * b ^ 3) - F1 A (a ^ 2) - F1 7 (a ^ 2)| * (b ^ 2 - a ^ 2) - (Numerics.F2 A (a ^ 2) + Numerics.F2 7 (a ^ 2)) * (b ^ 2 - a ^ 2) ^ 2
  linarith [abs_le.1 (t A (by omega)), abs_le.1 (t 7 (by omega)), u (1 / (2 * b^3) - F1 A (a^2) - F1 7 (a^2))]
lemma box_ok {w} (hw : w < 2) (x : Space) : ∑ t ∈ range nG, cf w t * prim t x ≤ top w := by
  simp only [prim_apply]
  --> ⊢ ∑ x_1 ∈ range nG, cf w x_1 * gf (ex x_1) (PT x_1) x ≤ top w
  have T : ∀ n, n < root w + 1 → (∀ k < 3, blo w n k ≤ x (f3 k) ∧ x (f3 k) ≤ bhi w n k) → ∑ t ∈ range nG, cf w t * gf (ex t) (PT t) x ≤ top w := by
    intro n; induction n using Nat.strong_induction_on with | _ n ih => ?_
    --> n : ℕ
    --> ih : ∀ m < n, m < root w + 1 → (∀ k < 3, blo w m k ≤ x.ofLp (f3 k) ∧ x.ofLp (f3 k) ≤ bhi w m k) → ∑ t ∈ range nG, cf w t * gf (ex t) (PT t) x ≤ top w
    --> ⊢ n < root w + 1 → …
    intro hn hx
    --> hn : n < root w + 1;  hx : ∀ k < 3, blo w n k ≤ x.ofLp (f3 k) ∧ x.ofLp (f3 k) ≤ bhi w n k
    rcases h.tree w hw n hn with l | ⟨c0, c1, a, b⟩
    --> l : n < nleaf w
    · obtain ⟨a, b, c⟩ := h.leaf w hw n l
      --> a : ∀ k < 3, 0 < binfo w n k ∧ blo w n k < bhi w n k;  b : ∀ i < binfo w n 3, lst w n i < nG
      --> c : leafBad w n = 0
      have g := grid_le (binfo w n 3) (fun t => cf w (lst w n t)) (fun t => ex (lst w n t)) (fun t => px (lst w n t)) (fun _ _ => (ex_pos _).le) (blo w n) (bhi w n) (binfo w n) a (top w - far w n) _ (fun _ _ _ => rfl) (fun i hi j hj l hl => by
        --> i : ℕ;  hi : i < binfo w n 0 + 1;  j : ℕ;  hj : j < binfo w n 1 + 1;  l : ℕ;  hl : l < binfo w n 2 + 1
        --> ⊢ (long)
        have := sum_eq_zero_iff.1 (sum_eq_zero_iff.1 (sum_eq_zero_iff.1 c i (mem_range.2 hi)) j (mem_range.2 hj)) l (mem_range.2 hl)
        by_contra k; exact one_ne_zero ((if_neg k).symm.trans this)) x hx
      --> g : ∑ t ∈ range (binfo w n 3), cf w (lst w n t) * gf (ex (lst w n t)) (pt (px (lst w n t))) x ≤ top w - far w n
      have f : ∑ t ∈ range nG, cf w t * (1 - (∑ i ∈ range (binfo w n 3), if lst w n i = t then 1 else 0 : ℕ)) * gf (ex t) (PT t) x ≤ far w n := sum_le_sum fun t _ => far_le (ex_pos t).le _ (px t) _ _ x hx
      refine le_trans (le_of_eq ?_) ((add_le_add g f).trans_eq (sub_add_cancel _ _))
      --> ⊢ … = ∑ t ∈ range (binfo w n 3), cf w (lst w n t) * gf (ex (lst w n t)) (pt (px (lst w n t))) x + ∑ t ∈ range nG, cf w t * (1 - ↑(∑ i ∈ range (binfo w n 3), if lst w n i = t then 1 else 0)) * gf (ex t) (PT t) x
      push_cast; simp only [mul_sub, sub_mul, sum_sub_distrib, mul_one, mul_sum, sum_mul]
      --> ⊢ … = … + (∑ x_1 ∈ range nG, cf w x_1 * gf (ex x_1) (PT x_1) x - ∑ x_1 ∈ range nG, ∑ i ∈ range (binfo w n 3), (cf w x_1 * if lst w n i = x_1 then 1 else 0) * gf (ex x_1) (PT x_1) x)
      rw [sum_comm, ← sub_eq_iff_eq_add']; congr 1; /-> ⊢ … = ∑ y ∈ range (binfo w n 3), ∑ x_1 ∈ range nG, (cf w x_1 * if lst w n y = x_1 then 1 else 0) * gf (ex x_1) (PT x_1) x -/ exact rcongr fun i hi => by simp [b i hi, PT]
    --> c0 : binfo w n 0 < n;  c1 : binfo w n 1 < n
    --> a : blo w (binfo w n 1) (binfo w n 2) ≤ bhi w (binfo w n 0) (binfo w n 2)
    --> b : ∀ k < 3, blo w (binfo w n 0) k ≤ blo w n k ∧ bhi w n k ≤ bhi w (binfo w n 1) k ∧ (k = binfo w n 2 ∨ bhi w n k ≤ bhi w (binfo w n 0) k ∧ blo w (binfo w n 1) k ≤ blo w n k)
    rcases le_total (x (f3 (binfo w n 2))) (bhi w (binfo w n 0) (binfo w n 2)) with s | s
    --> s : x.ofLp (f3 (binfo w n 2)) ≤ bhi w (binfo w n 0) (binfo w n 2)
    · exact ih _ c0 (by omega) fun k hk => ⟨(b k hk).1.trans (hx k hk).1, (b k hk).2.2.elim (fun e => e ▸ s) fun e => (hx k hk).2.trans e.1⟩
    --> s : bhi w (binfo w n 0) (binfo w n 2) ≤ x.ofLp (f3 (binfo w n 2))
    · exact ih _ c1 (by omega) fun k hk => ⟨(b k hk).2.2.elim (fun e => e ▸ a.trans s) fun e => e.2.trans (hx k hk).1, (hx k hk).2.trans (b k hk).2.1⟩
  by_cases hx : ∀ k < 3, blo w (root w) k ≤ x (f3 k) ∧ x (f3 k) ≤ bhi w (root w) k
  --> hx : ∀ k < 3, blo w (root w) k ≤ x.ofLp (f3 k) ∧ x.ofLp (f3 k) ≤ bhi w (root w) k
  · exact T _ (by omega) hx
  --> hx : ¬∀ k < 3, blo w (root w) k ≤ x.ofLp (f3 k) ∧ x.ofLp (f3 k) ≤ bhi w (root w) k
  simp only [not_forall, not_and_or, not_le] at hx
  --> hx : ∃ x_1, ∃ (_ : x_1 < 3), x.ofLp (f3 x_1) < blo w (root w) x_1 ∨ bhi w (root w) x_1 < x.ofLp (f3 x_1)
  obtain ⟨k, hk, hx⟩ := hx; obtain ⟨a, b⟩ := h.outside w hw
  --> k : ℕ;  hk : k < 3;  hx : x.ofLp (f3 k) < blo w (root w) k ∨ bhi w (root w) k < x.ofLp (f3 k)
  --> a : ∑ t ∈ range nG, |cf w t| * rexp (-ex t * ↑(1000 ^ 2)) < top w
  --> b : ∀ t < nG, ∀ k < 3, blo w (root w) k + 1000 < px t k ∧ px t k + 1000 < bhi w (root w) k
  refine le_trans (sum_le_sum fun t ht => mul_le_mul (le_abs_self _) (exp_le_exp.2 (mul_le_mul_of_nonpos_left ?_ (neg_nonpos.2 (ex_pos t).le))) (gf_pos _ _ _).le (abs_nonneg _)) a.le
  --> t : ℕ;  ht : t ∈ range nG  ⊢ ↑(1000 ^ 2) ≤ ‖x - PT t‖ ^ 2
  have b := b t (mem_range.1 ht) k hk
  --> b : blo w (root w) k + 1000 < px t k ∧ px t k + 1000 < bhi w (root w) k
  have e : PT t (f3 k) = px t k := by interval_cases k <;> rfl
  have := abs_le.1 (PiLp.norm_apply_le (x - PT t) (f3 k))
  --> this : -‖x - PT t‖ ≤ (x - PT t).ofLp (f3 k) ∧ (x - PT t).ofLp (f3 k) ≤ ‖x - PT t‖
  simp only [PiLp.sub_apply, e] at this
  --> this : -‖x - PT t‖ ≤ x.ofLp (f3 k) - px t k ∧ x.ofLp (f3 k) - px t k ≤ ‖x - PT t‖
  push_cast; /-> ⊢ 1000000 ≤ ‖x - PT t‖ ^ 2 -/ nlinarith only [show 1000 ≤ ‖x - PT t‖ by rcases hx with hx | hx <;> linarith]
lemma coerce (v : Fn) : 0 ≤ ip (mulF VF v) v + top 0 * ip v v + top 1 * kin v v + ∑ k ∈ range nP, (pc k * ip (prim (pidx k)) v)^2 := by
  have a : ∀ w < 2, ∀ f, ∑ t ∈ range nG, cf w t * ip (mulF (prim t) f) f ≤ top w * ip f f := fun w hw f => by
    --> w : ℕ;  hw : w < 2;  f : Fn  ⊢ ∑ t ∈ range nG, cf w t * (ip ((mulF (prim t)) f)) f ≤ top w * (ip f) f
    refine le_trans (b := ip (mulF (LC' nG (cf w) prim) f) f) (by simp [LC']) ?_
    --> ⊢ (ip ((mulF (LC' nG (cf w) prim)) f)) f ≤ top w * (ip f) f
    rw [ip_eq, ip_eq, ← integral_const_mul]; refine integral_mono (intg _ _) ((intg _ _).const_mul _) fun x => ?_
    --> x : Space  ⊢ ((mulF (LC' nG (cf w) prim)) f) x * f x ≤ top w * (f x * f x)
    simp only [mulF_apply, lc_apply, mul_assoc]; /-> ⊢ (∑ a ∈ range nG, cf w a * (prim a) x) * (f x * f x) ≤ top w * (f x * f x) -/ exact mul_le_mul_of_nonneg_right (box_ok h hw x) (mul_self_nonneg _)
  have b : ∀ x : ℕ → ℝ, ∑ t ∈ range nG, (∑ k ∈ range nP, if pidx k = t then pv k else 0) * x t = ∑ k ∈ range nP, pv k * x (pidx k) := fun x => by
    --> x : ℕ → ℝ
    --> ⊢ ∑ t ∈ range nG, (∑ k ∈ range nP, if pidx k = t then pv k else 0) * x t = ∑ k ∈ range nP, pv k * x (pidx k)
    simp only [sum_mul]; rw [sum_comm]; /-> ⊢ ∑ y ∈ range nP, ∑ x_1 ∈ range nG, (if pidx y = x_1 then pv y else 0) * x x_1 = ∑ k ∈ range nP, pv k * x (pidx k) -/ exact rcongr fun k hk => by simp [h.pidx k hk]
  have a0 := a 0 (by omega) v
  --> a0 : ∑ t ∈ range nG, cf 0 t * (ip ((mulF (prim t)) v)) v ≤ top 0 * (ip v) v
  have a1 := fun k => a 1 (by omega) (Dk k v)
  --> a1 : ∀ (k : ℕ), ∑ t ∈ range nG, cf 1 t * (ip ((mulF (prim t)) ((Dk k) v))) ((Dk k) v) ≤ top 1 * (ip ((Dk k) v)) ((Dk k) v)
  simp only [cf, if_true, sub_mul, sum_sub_distrib, b, neg_mul, sum_neg_distrib, ite_mul, zero_mul, rcut h.sizes.2.1] at a0
  --> a0 : -∑ i ∈ range nV, Vc i * (ip ((mulF (prim i)) v)) v - ∑ k ∈ range nP, pv k * (ip ((mulF (prim (pidx k))) v)) v ≤ top 0 * (ip v) v
  simp only [cf, one_ne_zero, if_false, div_eq_mul_inv, mul_assoc, b] at a1
  --> a1 : ∀ (k : ℕ), ∑ k_1 ∈ range nP, pv k_1 * ((ex (pidx k_1))⁻¹ * (ip ((mulF (prim (pidx k_1))) ((Dk k) v))) ((Dk k) v)) ≤ top 1 * (ip ((Dk k) v)) ((Dk k) v)
  have e : ip (mulF VF v) v = ∑ t ∈ range nV, Vc t * ip (mulF (prim t) v) v := by simp [VF, LC']
  have p : ∑ k ∈ range nP, pv k * ip (mulF (prim (pidx k)) v) v ≤ ∑ k ∈ range nP, (pc k * ip (prim (pidx k)) v)^2 + 1/2 * ∑ j ∈ range 3, ∑ k ∈ range nP, pv k * ((ex (pidx k))⁻¹ * ip (mulF (prim (pidx k)) (Dk j v)) (Dk j v)) := by
    rw [sum_comm, mul_sum, ← sum_add_distrib]; refine sum_le_sum fun k _ => ?_
    --> k : ℕ;  x✝ : k ∈ range nP
    --> ⊢ … ≤ (pc k * (ip (prim (pidx k))) v) ^ 2 + 1 / 2 * ∑ x ∈ range 3, pv k * ((ex (pidx k))⁻¹ * (ip ((mulF (prim (pidx k))) ((Dk x) v))) ((Dk x) v))
    have e := ex_pos (pidx k); have q := p32_pos (div_pos pi_pos e)
    --> e : 0 < ex (pidx k);  q : 0 < p32 (π / ex (pidx k))
    refine (mul_le_mul_of_nonneg_left (poincare e (PT (pidx k)) v) (mul_nonneg (sq_nonneg (pc k)) q.le)).trans_eq ?_
    --> ⊢ pc k ^ 2 * p32 (π / ex (pidx k)) * ((ip (ga (ex (pidx k)) (PT (pidx k)))) v ^ 2 / p32 (π / ex (pidx k)) + ∑ k_1 ∈ range 3, (ip ((mulF (ga (ex (pidx k)) (PT (pidx k)))) ((Dk k_1) v))) ((Dk k_1) v) / (2 * ex (pidx k))) = …
    simp only [sum3, pv, n_p32, prim]; field_simp
  rw [sum3] at p; rw [kin_eq, sum3]; linarith [a1 0, a1 1, a1 2]
lemma cg_eq {w} (hw : w < 11) (t i u j) : cg w t i u j = Rs w (Gen t i) (Gen u j) := by
  simp only [cg, Rs_eq, mul_sum, n_p32, n_gk]; refine rcongr fun k hk => ?_
  --> k : ℕ;  hk : k < rn w
  --> ⊢ nrm i * p32 (1 / ex j) * (rc w k * if t + u = 0 then gk (1 / ex i + 1 / ex j + 4 * rg w k) (dd i j) else gk (1 / ex i + 1 / ex j + 4 * rg w k) (dd i j) * fac t u (1 / (1 / ex i + 1 / ex j + 4 * rg w k)) (px i ((t - 1) % 3) - px j ((t - 1) % 3)) (px i ((u - 1) % 3) - px j ((u - 1) % 3)) (dd i j)) = rc w k * ((heat (rg w k)) (Gen t i)) (Gen u j)
  rw [heat_gen (rg_le h hw k hk)]; split_ifs with z
  --> z : t + u = 0  ⊢ nrm i * p32 (1 / ex j) * (rc w k * …) = rc w k * (nrm i * p32 (1 / ex j) * (… * …))
  · obtain ⟨rfl, rfl⟩ := Nat.add_eq_zero_iff.1 z; simp only [fac, if_true]; /-> z : 0 + 0 = 0  ⊢ … = rc w k * (nrm i * p32 (1 / ex j) * (… * 1)) -/ ring
  --> z : ¬t + u = 0
  --> ⊢ nrm i * p32 (1 / ex j) * (rc w k * (… * …)) = rc w k * (nrm i * p32 (1 / ex j) * (gk (1 / ex i + 1 / ex j + 4 * rg w k) (dd i j) * fac t u (1 / (1 / ex i + 1 / ex j + 4 * rg w k)) (px i ((t - 1) % 3) - px j ((t - 1) % 3)) (px i ((u - 1) % 3) - px j ((u - 1) % 3)) (dd i j)))
  · ring
lemma cg10 (t i j) : cg 10 t i 0 j = ip (Gen t i) (prim j) := by rw [cg_eq h (by omega), Rs_eq]; simp [h.r10, heat_zero]; /-> ⊢ (ip (Gen t i)) (Gen 0 j) = (ip (Gen t i)) (prim j) -/ rfl
lemma Sb_eq (t a b) : Sb t a b = ip (Gen t (b0 + a)) (gB b) := cg10 h ..
lemma Sb0 (a b) : Sb 0 a b = ip (gB a) (gB b) := cg10 h ..
lemma phS_eq (p b) : phS p b = ip (phi p) (gB b) := by simp only [phS, phi, lc_l, Sb0 h]
lemma phi_bes : Bes (range M1) phi := fun c => by
  --> ⊢ (ip (∑ a ∈ range M1, c a • phi a)) (∑ a ∈ range M1, c a • phi a) ≤ ∑ a ∈ range M1, c a ^ 2
  have := psd_le h.bessel c
  --> this : ((QF M1 fun i j => ∑ b ∈ range nb, ph j b * phS i b) c) c ≤ ∑ i ∈ range M1, c i ^ 2
  simp only [phS_eq h, ← lc_r] at this; rw [QF_bil] at this; /-> this : (ip (LC' M1 c phi)) (LC' M1 c fun j => LC' nb (ph j) gB) ≤ ∑ i ∈ range M1, c i ^ 2 -/ exact this
lemma phi_bes' : Bes univ fun p : Fin M => phi p := fun c => by
  --> ⊢ (ip (∑ a, c a • (fun p => phi ↑p) a)) (∑ a, c a • (fun p => phi ↑p) a) ≤ ∑ a, c a ^ 2
  obtain ⟨d, hd⟩ : ∃ d : ℕ → ℝ, ∀ p, c p = d p := ⟨fun p => if h : p < M then c ⟨p, h⟩ else 0, by simp⟩
  have := phi_bes h fun p => if p < M then d p else 0
  --> this : (ip (∑ a ∈ range M1, (if a < M then d a else 0) • phi a)) (∑ a ∈ range M1, (if a < M then d a else 0) • phi a) ≤ ∑ a ∈ range M1, (if a < M then d a else 0) ^ 2
  simp only [ite_smul, zero_smul, ite_pow, zero_pow two_ne_zero, rcut h.sizes.2.2.1] at this
  --> this : (ip (∑ i ∈ range M, d i • phi i)) (∑ i ∈ range M, d i • phi i) ≤ ∑ i ∈ range M, d i ^ 2
  simpa only [sum_range, hd] using this
lemma long1 {ι} [Fintype ι] (c : ι → ℝ) (X : ι → Space) (t : ℕ → ℝ) :
    2 * ∑ j ∈ range nJ, t j * ∑ i, c i * sec j (X i) - QF nJ Km t t ≤ ∑ i, ∑ l, c i * c l * wl (X i) (X l) := by
  have p := sum_nonneg fun k (hk : k ∈ range (rn 7)) => mul_nonneg (h.rc0.1 k (mem_range.1 hk)).le
    (gf_psd (rg_lt h (by omega) k (mem_range.1 hk)) (univ.disjSum (range nJ)) (Sum.elim c fun j => -(kd (sk j) k * t j / rc 7 (sk j))) (Sum.elim X fun j => PT (vo 7 + j)))
  --> p : 0 ≤ ∑ i ∈ range (rn 7), rc 7 i * ∑ i_1 ∈ univ.disjSum (range nJ), ∑ j ∈ univ.disjSum (range nJ), Sum.elim c (fun j => -(kd (sk j) i * t j / rc 7 (sk j))) i_1 * Sum.elim c (fun j => -(kd (sk j) i * t j / rc 7 (sk j))) j * gf (rg 7 i) (Sum.elim X (fun j => PT (vo 7 + j)) i_1) (Sum.elim X (fun j => PT (vo 7 + j)) j)
  simp only [mul_sum, sum_comm (s := range (rn 7)) (t := univ.disjSum (range nJ))] at p
  --> p : 0 ≤ ∑ x ∈ univ.disjSum (range nJ), ∑ y ∈ univ.disjSum (range nJ), ∑ x_1 ∈ range (rn 7), rc 7 x_1 * (Sum.elim c (fun j => -(kd (sk j) x_1 * t j / rc 7 (sk j))) x * Sum.elim c (fun j => -(kd (sk j) x_1 * t j / rc 7 (sk j))) y * gf (rg 7 x_1) (Sum.elim X (fun j => PT (vo 7 + j)) x) (Sum.elim X (fun j => PT (vo 7 + j)) y))
  simp only [sum_disjSum, Sum.elim_inl, Sum.elim_inr, sum_add_distrib] at p
  have fin : ∀ A B C D a b d : ℝ, 0 ≤ A + B + (C + D) → A = a → B = -b → C = -b → D = d → 2 * b - d ≤ a := by intros; /-> A✝ B✝ C✝ D✝ a✝⁵ b✝ d✝ : ℝ;  a✝⁴ : 0 ≤ A✝ + B✝ + (C✝ + D✝);  a✝³ : A✝ = a✝⁵;  a✝² : B✝ = -b✝;  a✝¹ : C✝ = -b✝;  a✝ : D✝ = d✝  ⊢ 2 * b✝ - d✝ ≤ a✝⁵ -/ linarith
  have s := fun j hj => And.intro (h.sect j hj) (h.rc0.1 _ (h.sect j hj).1)
  --> s : ∀ j < nJ, (sk j < rn 7 ∧ ex (vo 7 + j) = rg 7 (sk j)) ∧ 0 < rc 7 (sk j)
  refine fin _ _ _ _ _ _ _ p (by simp only [wl, mul_sum, mul_left_comm]) ?_ ?_ ?_
  --> ⊢ ∑ x ∈ range nJ, ∑ x_1, ∑ x_2 ∈ range (rn 7), rc 7 x_2 * (-(kd (sk x) x_2 * t x / rc 7 (sk x)) * c x_1 * gf (rg 7 x_2) (PT (vo 7 + x)) (X x_1)) = -…
  iterate 2
    simp only [sum_comm (s := (univ : Finset ι)) (t := range nJ), mul_sum, ← sum_neg_distrib]
    refine rcongr fun j hj => sum_congr rfl fun i _ => ?_
    obtain ⟨⟨a, b⟩, d⟩ := s j hj
    rw [sum_eq_single_of_mem _ (mem_range.2 a) fun k _ n => by simp [kd, n.symm]]
    simp only [kd_self, sec, prim_apply, b, gf_comm _ (X i)]; field_simp
  --> ⊢ ∑ x ∈ range nJ, ∑ x_1 ∈ range nJ, ∑ x_2 ∈ range (rn 7), rc 7 x_2 * (-(kd (sk x) x_2 * t x / rc 7 (sk x)) * -(kd (sk x_1) x_2 * t x_1 / rc 7 (sk x_1)) * gf (rg 7 x_2) (PT (vo 7 + x)) (PT (vo 7 + x_1))) = ((QF nJ Km) t) t
  rw [QF_eq]; refine rcongr fun j hj => rcongr fun i _ => ?_
  --> j : ℕ;  hj : j < nJ;  i : ℕ;  x✝ : i < nJ
  --> ⊢ ∑ x ∈ range (rn 7), rc 7 x * (-(kd (sk j) x * t j / rc 7 (sk j)) * -(kd (sk i) x * t i / rc 7 (sk i)) * gf (rg 7 x) (PT (vo 7 + j)) (PT (vo 7 + i))) = t j * Km j i * t i
  obtain ⟨⟨a, b⟩, d⟩ := s j hj
  --> d : 0 < rc 7 (sk j);  a : sk j < rn 7;  b : ex (vo 7 + j) = rg 7 (sk j)
  rw [sum_eq_single_of_mem _ (mem_range.2 a) fun k _ n => by simp [kd, n.symm], Km, n_kd, dd_eq, gf]
  --> ⊢ rc 7 (sk j) * (-(kd (sk j) (sk j) * t j / rc 7 (sk j)) * -(kd (sk i) (sk j) * t i / rc 7 (sk i)) * rexp (-rg 7 (sk j) * ‖PT (vo 7 + i) - PT (vo 7 + j)‖ ^ 2)) = t j * (kd (sk j) (sk i) * rexp (-rg 7 (sk j) * ‖PT (vo 7 + i) - PT (vo 7 + j)‖ ^ 2) / rc 7 (sk j)) * t i
  by_cases e : sk i = sk j
  --> e : sk i = sk j
  · simp only [e, kd_self]; /-> ⊢ rc 7 (sk j) * (-(1 * t j / rc 7 (sk j)) * -(1 * t i / rc 7 (sk j)) * …) = t j * (1 * … / rc 7 (sk j)) * t i -/ field_simp
  --> e : ¬sk i = sk j
  · simp [kd, e, Ne.symm e]
lemma long2 (x : Cf) : 0 ≤ ∑ i, ∑ j ∈ univ.erase i, wl (x i) (x j) - 2 * ∑ i, (∑ A ∈ range 7, nucZ A * wl (RN A) (x i) + ∑ j ∈ range nJ, qm j * sec j (x i)) - ∑ m ∈ range nm, (∑ i, gfun m (x i))^2 + Elong := by
  obtain ⟨y, hy⟩ : ∃ y : ℕ → ℝ, ∀ m, ∑ i, gfun m (x i) = y m := ⟨_, fun _ => rfl⟩
  have sK : ∀ i j, Km i j = Km j i := fun i j => by
    --> i j : ℕ  ⊢ Km i j = Km j i
    by_cases e : sk i = sk j; simp only [Km, e, dd_eq, norm_sub_rev]; /-> e : ¬sk i = sk j -/ simp [Km, Numerics.kd, e, Ne.symm e]
  have sw : ∀ x y, wl x y = wl y x := fun x y => by simp only [wl, gf_comm _ x]
  let L : (ℕ → ℝ) →ₗ[ℝ] ℝ := ∑ j ∈ range nJ, (∑ i, sec j (x i) - Gn j) • LinearMap.proj j
  have La : ∀ t, L t = ∑ j ∈ range nJ, t j * (∑ i, sec j (x i) - Gn j) := fun t => by simp [L, mul_comm]
  have Lb : ∀ t, L t = ∑ i, ∑ j ∈ range nJ, t j * sec j (x i) - ∑ j ∈ range nJ, t j * Gn j := fun t => by rw [La, sum_comm]; /-> t : ℕ → ℝ  ⊢ ∑ j ∈ range nJ, t j * (∑ i, (sec j) (x i) - Gn j) = ∑ y ∈ range nJ, ∑ x_1, t y * (sec y) (x x_1) - ∑ j ∈ range nJ, t j * Gn j -/ simp only [mul_sub, sum_sub_distrib, mul_sum]
  clear_value L
  have g : ∀ j, Gn j = ∑ A : Fin 7, nucZ A * sec j (RN A) := fun j => by simp only [Gn, sum_range, sec, prim_apply, gf, RN, PT, pt_d2]; /-> j : ℕ  ⊢ ∑ i, nucZ ↑i * rexp (-ex (vo 7 + j) * sq3 (nucR (↑i) 0 - px (vo 7 + j) 0) (nucR (↑i) 1 - px (vo 7 + j) 1) (nucR (↑i) 2 - px (vo 7 + j) 2)) = ∑ x, nucZ ↑x * rexp (-ex (vo 7 + j) * d2 (nucR ↑x) (px (vo 7 + j))) -/ rfl
  have a := long1 h (Sum.elim (fun _ : Fin 10 => 1) fun A : Fin 7 => -nucZ A) (Sum.elim x fun A : Fin 7 => RN A) (qm + ∑ m ∈ range nm, y m • Lm m)
  --> a : 2 * ∑ j ∈ range nJ, (qm + ∑ m ∈ range nm, y m • Lm m) j * ∑ i, Sum.elim (fun x => 1) (fun A => -nucZ ↑A) i * (sec j) (Sum.elim x (fun A => RN ↑A) i) - ((QF nJ Km) (qm + ∑ m ∈ range nm, y m • Lm m)) (qm + ∑ m ∈ range nm, y m • Lm m) ≤ ∑ i, ∑ l, Sum.elim (fun x => 1) (fun A => -nucZ ↑A) i * Sum.elim (fun x => 1) (fun A => -nucZ ↑A) l * wl (Sum.elim x (fun A => RN ↑A) i) (Sum.elim x (fun A => RN ↑A) l)
  have b : QF nJ Km (∑ m ∈ range nm, y m • Lm m) (∑ m ∈ range nm, y m • Lm m) ≤ ∑ m ∈ range nm, y m ^ 2 := by
    refine le_trans (le_of_eq ?_) (psd_le h.modes y)
    --> ⊢ … = ((QF nm fun i j => ∑ i_1 ∈ range nJ, ∑ j_1 ∈ range nJ, Lm i i_1 * Km i_1 j_1 * Lm j j_1) y) y
    rw [QF_eq' nm, LinearMap.map_sum₂]; simp only [LinearMap.map_smul₂]; simp only [map_sum, map_smul]; /-> ⊢ ∑ x ∈ range nm, y x • ∑ x_1 ∈ range nm, y x_1 • ((QF nJ Km) (Lm x)) (Lm x_1) = ∑ i ∈ range nm, y i * ∑ j ∈ range nm, y j * … -/ rfl
  have c : L (∑ m ∈ range nm, y m • Lm m) - QF nJ Km (∑ m ∈ range nm, y m • Lm m) qm = ∑ m ∈ range nm, y m ^ 2 := by
    rw [map_sum, LinearMap.map_sum₂, ← sum_sub_distrib]; refine rcongr fun m _ => ?_
    --> m : ℕ;  x✝ : m < nm  ⊢ L (y m • Lm m) - ((QF nJ Km) (y m • Lm m)) qm = y m ^ 2
    have := hy m; simp only [gfun, lc_apply, sum_add_distrib, sum_const, card_univ, Fintype.card_fin, gbar] at this
    --> this : ∑ x_1, ∑ a ∈ range nJ, Lm m a * (sec a) (x x_1) + 10 • -((∑ j ∈ range nJ, Lm m j * Gn j + ((QF nJ Km) (Lm m)) qm) / 10) = y m
    simp only [map_smul, LinearMap.smul_apply, smul_eq_mul]; rw [Lb]; /-> ⊢ y m * (∑ i, ∑ j ∈ range nJ, Lm m j * (sec j) (x i) - ∑ j ∈ range nJ, Lm m j * Gn j) - y m * ((QF nJ Km) (Lm m)) qm = y m ^ 2 -/ linear_combination y m * this
  generalize ∑ m ∈ range nm, y m • Lm m = z at a b c
  --> z : ℕ → ℝ;  a : 2 * ∑ j ∈ range nJ, (qm + z) j * … - ((QF nJ Km) (qm + z)) (qm + z) ≤ …
  --> b : ((QF nJ Km) z) z ≤ ∑ m ∈ range nm, y m ^ 2;  c : L z - ((QF nJ Km) z) qm = ∑ m ∈ range nm, y m ^ 2
  simp only [Fintype.sum_sum_type, Sum.elim_inl, Sum.elim_inr, one_mul, mul_one, neg_mul, mul_neg, neg_neg, sum_neg_distrib, ← g, ← sub_eq_add_neg, ← La] at a
  --> a : 2 * L (qm + z) - ((QF nJ Km) (qm + z)) (qm + z) ≤ ∑ x_1, (∑ a₁, wl (x x_1) (x a₁) - ∑ x_2, nucZ ↑x_2 * wl (x x_1) (RN ↑x_2)) + ∑ x_1, (-∑ x_2, nucZ ↑x_1 * wl (RN ↑x_1) (x x_2) - -∑ x, nucZ ↑x_1 * nucZ ↑x * wl (RN ↑x_1) (RN ↑x))
  simp only [map_add, LinearMap.add_apply, sum_add_distrib, sum_sub_distrib, sum_neg_distrib, QF_comm sK nJ qm z, sw (x _) (RN _), sum_comm (γ := Fin 7) (α := Fin 10), Lb qm] at a
  --> a : 2 * (∑ i, ∑ j ∈ range nJ, qm j * (sec j) (x i) - ∑ j ∈ range nJ, qm j * Gn j + L z) - (((QF nJ Km) qm) qm + ((QF nJ Km) z) qm + (((QF nJ Km) z) qm + ((QF nJ Km) z) z)) ≤ ∑ x_1, ∑ a₁, wl (x x_1) (x a₁) - ∑ x_1, ∑ x_2, nucZ ↑x_2 * wl (RN ↑x_2) (x x_1) + (-∑ x_1, ∑ x_2, nucZ ↑x_2 * wl (RN ↑x_2) (x x_1) - -∑ x, ∑ x_1, nucZ ↑x * nucZ ↑x_1 * wl (RN ↑x) (RN ↑x_1))
  have d : ∀ i, wl (x i) (x i) = F0 7 0 := by simp [wl, F0, gf]
  have n : ∀ A B, F0 7 (nucD B A) = wl (RN A) (RN B) := fun A B => by simp only [wl, gf, RN, pt_d2]; /-> A B : ℕ  ⊢ F0 7 (nucD B A) = ∑ x ∈ range (rn 7), rc 7 x * rexp (-rg 7 x * d2 (nucR B) (nucR A)) -/ rfl
  simp only [hy, Elong, n, sum_erase_eq_sub (mem_univ _), d, sum_sub_distrib, sum_add_distrib, sum_const, card_univ, Fintype.card_fin, ← QF_eq nJ, sum_range (n := 7), nsmul_eq_mul]
  --> ⊢ 0 ≤ ∑ x_1, ∑ j, wl (x x_1) (x j) - ↑10 * F0 7 0 - 2 * (∑ x_1, ∑ i, nucZ ↑i * wl (RN ↑i) (x x_1) + ∑ x_1, ∑ j ∈ range nJ, qm j * (sec j) (x x_1)) - ∑ x ∈ range nm, y x ^ 2 + (∑ i, ∑ i_1, nucZ ↑i * nucZ ↑i_1 * wl (RN ↑i) (RN ↑i_1) + 10 * F0 7 0 + 2 * ∑ j ∈ range nJ, qm j * Gn j + ((QF nJ Km) qm) qm)
  push_cast; /-> ⊢ 0 ≤ ∑ x_1, ∑ j, wl (x x_1) (x j) - 10 * F0 7 0 - … - ∑ x ∈ range nm, y x ^ 2 + … -/ linarith
lemma VF_eq (x) : ∑ A ∈ range 7, nucZ A * Vb A x + VF x - 10 * e0 = ∑ A ∈ range 7, nucZ A * wl (RN A) x + ∑ j ∈ range nJ, qm j * sec j x := by
  have a : ∀ n ≤ 7, ∑ t ∈ range (vo n), Vc t * prim t x = -∑ A ∈ range n, nucZ A * ∑ k ∈ range (rn A), rc A k * gf (rg A k) (RN A) x := fun n hn => by
    --> n : ℕ;  hn : n ≤ 7
    --> ⊢ ∑ t ∈ range (vo n), Vc t * (prim t) x = -∑ A ∈ range n, nucZ A * ∑ k ∈ range (rn A), rc A k * gf (rg A k) (RN A) x
    induction n with
    --> hn : 0 ≤ 7  ⊢ ∑ t ∈ range (vo 0), Vc t * (prim t) x = -∑ A ∈ range 0, …
    | zero => simp [h.terms.1]
    | succ n ih =>
      --> ih : n ≤ 7 → ∑ t ∈ range (vo n), Vc t * (prim t) x = -∑ A ∈ range n, nucZ A * ∑ k ∈ range (rn A), rc A k * gf (rg A k) (RN A) x
      --> hn : n + 1 ≤ 7  ⊢ ∑ t ∈ range (vo (n + 1)), Vc t * (prim t) x = -∑ A ∈ range (n + 1), …
      obtain ⟨a, b⟩ := h.terms.2 n hn
      --> a : vo (n + 1) = vo n + rn n
      --> b : ∀ k < rn n, ex (vo n + k) = rg n k ∧ cen (vo n + k) = n ∧ Vc (vo n + k) = -nucZ n * rc n k
      rw [a, sum_range_add, ih (by omega), sum_range_succ, neg_add, mul_sum]; congr 1; rw [← sum_neg_distrib]
      --> ⊢ ∑ x_1 ∈ range (rn n), Vc (vo n + x_1) * (prim (vo n + x_1)) x = ∑ x_1 ∈ range (rn n), -(nucZ n * (rc n x_1 * gf (rg n x_1) (RN n) x))
      refine rcongr fun k hk => ?_
      --> k : ℕ;  hk : k < rn n
      --> ⊢ Vc (vo n + k) * (prim (vo n + k)) x = -(nucZ n * (rc n k * gf (rg n k) (RN n) x))
      obtain ⟨b, c, d⟩ := b k hk
      --> b : ex (vo n + k) = rg n k;  c : cen (vo n + k) = n;  d : Vc (vo n + k) = -nucZ n * rc n k
      have : px (vo n + k) = nucR n := by ext; /-> ⊢ px (vo n + k) x✝ = nucR n x✝ -/ simp [px, c, show n < 7 from hn]
      rw [prim_apply, b, d, PT, this, RN]; /-> ⊢ -nucZ n * rc n k * gf (rg n k) (pt (nucR n)) x = -(nucZ n * (rc n k * gf (rg n k) (pt (nucR n)) x)) -/ ring
  have z : ∑ A ∈ range 7, nucZ A = 10 := by norm_num [sum_range_succ, nucZ]
  simp only [VF, lc_apply, nV, sum_range_add, a 7 le_rfl, Vb, mul_add, sum_add_distrib, ← sum_mul, z, qm, ite_mul, zero_mul, rcut h.sizes.1, sec]; /-> ⊢ ∑ x_1 ∈ range 7, nucZ x_1 * ∑ k ∈ range (rn x_1), rc x_1 k * gf (rg x_1 k) (RN x_1) x + ∑ x_1 ∈ range 7, nucZ x_1 * wl (RN x_1) x + 10 * e0 + (-∑ x_1 ∈ range 7, nucZ x_1 * ∑ k ∈ range (rn x_1), rc x_1 k * gf (rg x_1 k) (RN x_1) x + ∑ x_1 ∈ range nq, Vc (vo 7 + x_1) * (prim (vo 7 + x_1)) x) - 10 * e0 = ∑ x_1 ∈ range 7, nucZ x_1 * wl (RN x_1) x + ∑ x_1 ∈ range nq, Vc (vo 7 + x_1) * (prim (vo 7 + x_1)) x -/ ring
lemma long3 (S : St) (hS : S.Pos) : ∑ t, ((1 - 80 * eH) * kin (S.u t) (S.u t) + ip (mulF VF (S.u t)) (S.u t)) +
    1/2 * ∑ m ∈ range nm, (S.G2 (gop m) (gop m) + ∑ t, ip (gop m (S.u t)) (gop m (S.u t))) + S.W Ks / 2 + Enuc - 45 * De - Elong / 2 - 100 * e0 ≤ S.En := by
  have ag : ∀ m, Adm (gfun m) := fun m => (adm_fn _).add (adm_const _)
  have ag2 : ∀ m, Adm fun x => gfun m x * gfun m x := fun m => by
    --> m : ℕ  ⊢ Adm fun x => gfun m x * gfun m x
    obtain ⟨C, hC⟩ := (bi (LC' nJ (Lm m) sec)).2
    --> C : ℝ;  hC : ∀ (x : Space), ‖(LC' nJ (Lm m) sec) x‖ ≤ C
    exact adm_bdd (by unfold gfun; fun_prop) _ fun x => norm_mul_le_of_le (norm_add_le_of_le (hC x) le_rfl) (norm_add_le_of_le (hC x) le_rfl)
  have v0 := fun A (hA : A ∈ range 7) => (adm_Vb h (mem_range.1 hA)).mul (nucZ A)
  --> v0 : ∀ A ∈ range 7, Adm fun x => nucZ A * Vb A x
  have v1 := (Adm.sum _ v0).add (adm_fn VF); have v2 := Adm.sum (range nm) fun m _ => ag2 m
  --> v1 : Adm fun x => ∑ i ∈ range 7, nucZ i * Vb i x + VF x
  --> v2 : Adm fun x => ∑ i ∈ range nm, gfun i x * gfun i x
  have k1 := Adm2.sum (range nm) fun m _ => adm2_prod (ag m) (ag m); have k2 := (adm_Ks h).add k1
  --> k1 : Adm2 fun x y => ∑ i ∈ range nm, gfun i x * gfun i y
  --> k2 : Adm2 fun x y => Ks x y + ∑ i ∈ range nm, gfun i x * gfun i y
  have p := hS _ _ (Elong + 90 * De + 200 * e0) ((v1.mul (-2)).add (v2.mul (-1))) (adm2_cou.add (k2.mul (-1))) fun x => by
    --> x : Cf
    --> ⊢ 0 ≤ ∑ i, ∑ j ∈ univ.erase i, (cou (x i) (x j) + -1 * (Ks (x i) (x j) + ∑ i_1 ∈ range nm, gfun i_1 (x i) * gfun i_1 (x j))) + ∑ i, (-2 * (∑ i_1 ∈ range 7, nucZ i_1 * Vb i_1 (x i) + VF (x i)) + -1 * ∑ i_1 ∈ range nm, gfun i_1 (x i) * gfun i_1 (x i)) + (Elong + 90 * De + 200 * e0)
    refine (long2 h x).trans_eq ?_
    --> ⊢ ∑ i, ∑ j ∈ univ.erase i, wl (x i) (x j) - 2 * ∑ i, (∑ A ∈ range 7, nucZ A * wl (RN A) (x i) + ∑ j ∈ range nJ, qm j * (sec j) (x i)) - ∑ m ∈ range nm, (∑ i, gfun m (x i)) ^ 2 + Elong = …
    have : ∑ m ∈ range nm, (∑ i, gfun m (x i))^2 = ∑ i, ∑ j, ∑ m ∈ range nm, gfun m (x i) * gfun m (x j) := by
      simp only [sq, sum_mul_sum, sum_comm (γ := ℕ) (α := Fin 10)]
    simp only [← VF_eq h, this, Ks, sum_erase_eq_sub (mem_univ _)]
    simp only [sum_add_distrib, sum_sub_distrib, ← mul_sum, sum_const, card_univ, Fintype.card_fin]; ring
  --> p : 0 ≤ (S.W fun x y => cou x y + -1 * (Ks x y + ∑ i ∈ range nm, gfun i x * gfun i y)) + ∑ t, ((wip fun x => -2 * (∑ i ∈ range 7, nucZ i * Vb i x + VF x) + -1 * ∑ i ∈ range nm, gfun i x * gfun i x) (S.u t)) (S.u t) + (Elong + 90 * De + 200 * e0)
  have e1 : S.W (fun x y => cou x y + -1 * (Ks x y + ∑ m ∈ range nm, gfun m x * gfun m y)) = S.W cou + -1 * (S.W Ks + ∑ m ∈ range nm, S.G2 (gop m) (gop m)) := by
    have : ∀ m a c, wint (gfun m) (mulF a c) = ip a (gop m c) := fun m a c => by simp only [wint_eq (ag m), ip_eq, gop_apply, mulF_apply, mul_left_comm]
    simp only [St.W, w2_add adm2_cou (k2.mul (-1)), w2_mul k2, w2_add (adm_Ks h) k1, w2_sum (range nm) fun m _ => adm2_prod (ag m) (ag m), w2_prod (ag _) (ag _), this]
    --> ⊢ (S.X fun a b c d => ((w2 cou) ((mulF a) c)) ((mulF b) d) + -1 * (((w2 Ks) ((mulF a) c)) ((mulF b) d) + ∑ x ∈ range nm, (ip a) ((gop x) c) * (ip b) ((gop x) d))) = (S.X fun a b c d => ((w2 cou) ((mulF a) c)) ((mulF b) d)) + -1 * ((S.X fun a b c d => ((w2 Ks) ((mulF a) c)) ((mulF b) d)) + …)
    rw [S.X_add, S.X_mul, S.X_add, S.X_sum]; /-> ⊢ … + -1 * (… + ∑ i ∈ range nm, S.X fun a b c d => (ip a) ((gop i) c) * (ip b) ((gop i) d)) = (S.X fun a b c d => ((w2 cou) ((mulF a) c)) ((mulF b) d)) + -1 * ((S.X fun a b c d => ((w2 Ks) ((mulF a) c)) ((mulF b) d)) + …) -/ rfl
  have e2 : ∀ u, wip (fun x => -2 * (∑ A ∈ range 7, nucZ A * Vb A x + VF x) + -1 * ∑ m ∈ range nm, gfun m x * gfun m x) u u + 2 * ((1 - 80 * eH) * kin u u + ip (mulF VF u) u) + ∑ m ∈ range nm, ip (gop m u) (gop m u) ≤ 2 * (kin u u - wip Vn u u) := fun u => by
    --> u : Fn
    --> ⊢ ((wip fun x => -2 * (∑ A ∈ range 7, nucZ A * Vb A x + VF x) + -1 * ∑ m ∈ range nm, gfun m x * gfun m x) u) u + 2 * ((1 - 80 * eH) * (kin u) u + (ip ((mulF VF) u)) u) + ∑ m ∈ range nm, (ip ((gop m) u)) ((gop m) u) ≤ 2 * ((kin u) u - ((wip Vn) u) u)
    have : ∀ m, wip (fun x => gfun m x * gfun m x) u u = ip (gop m u) (gop m u) := fun m => by simp only [wip_eq (ag2 m), ip_eq, gop_apply, mul_mul_mul_comm]
    rw [wip_add (v1.mul (-2)) (v2.mul (-1)), wip_mul v1, wip_mul v2, wip_add (Adm.sum _ v0) (adm_fn VF), wip_sum _ v0, wip_sum _ fun m _ => ag2 m, wip_fn, Vn_eq, wip_sum _ fun A _ => (adm_cou _).mul _]
    --> ⊢ -2 * (∑ i ∈ range 7, ((wip fun x => nucZ i * Vb i x) u) u + (ip ((mulF VF) u)) u) + -1 * ∑ i ∈ range nm, ((wip fun x => gfun i x * gfun i x) u) u + … + … ≤ 2 * ((kin u) u - ∑ i ∈ range 7, ((wip fun x => nucZ i * cou (RN i) x) u) u)
    have l : ∑ A ∈ range 7, wip (fun x => nucZ A * cou (RN A) x) u u ≤ ∑ A ∈ range 7, (wip (fun x => nucZ A * Vb A x) u u + nucZ A * (8 * eH * kin u u)) := sum_le_sum fun A hA => by
      --> A : ℕ;  hA : A ∈ range 7
      --> ⊢ ((wip fun x => nucZ A * cou (RN A) x) u) u ≤ ((wip fun x => nucZ A * Vb A x) u) u + nucZ A * (8 * eH * (kin u) u)
      rw [mem_range] at hA; rw [wip_mul (adm_cou _), wip_mul (adm_Vb h hA), ← mul_add]
      --> hA : A < 7  ⊢ nucZ A * ((wip (cou (RN A))) u) u ≤ nucZ A * (((wip (Vb A)) u) u + 8 * eH * (kin u) u)
      exact mul_le_mul_of_nonneg_left (nuc_ok h hA u) (by unfold nucZ; /-> ⊢ 0 ≤ if A = 4 then 4 else 1 -/ positivity)
    have z : ∑ A ∈ range 7, nucZ A = 10 := by norm_num [sum_range_succ, nucZ]
    rw [sum_add_distrib, ← sum_mul, z] at l; simp only [this]; /-> l : … ≤ ∑ x ∈ range 7, ((wip fun x_1 => nucZ x * Vb x x_1) u) u + 10 * (8 * eH * (kin u) u)  ⊢ … + -1 * ∑ x ∈ range nm, (ip ((gop x) u)) ((gop x) u) + … + ∑ x ∈ range nm, (ip ((gop x) u)) ((gop x) u) ≤ … -/ linarith
  have q := sum_le_sum fun t (_ : t ∈ univ) => e2 (S.u t)
  --> q : ∑ i, (((wip fun x => -2 * (∑ A ∈ range 7, nucZ A * Vb A x + VF x) + -1 * ∑ m ∈ range nm, gfun m x * gfun m x) (S.u i)) (S.u i) + 2 * ((1 - 80 * eH) * (kin (S.u i)) (S.u i) + (ip ((mulF VF) (S.u i))) (S.u i)) + ∑ m ∈ range nm, (ip ((gop m) (S.u i))) ((gop m) (S.u i))) ≤ ∑ i, 2 * ((kin (S.u i)) (S.u i) - ((wip Vn) (S.u i)) (S.u i))
  rw [sum_add_distrib, sum_add_distrib, ← mul_sum, ← mul_sum, sum_sub_distrib, sum_comm] at q
  --> q : ∑ x, (… (S.u x)) (S.u x) + 2 * ∑ i, … + ∑ y ∈ range nm, ∑ x, (ip ((gop y) (S.u x))) ((gop y) (S.u x)) ≤ 2 * (∑ x, (kin (S.u x)) (S.u x) - ∑ x, ((wip Vn) (S.u x)) (S.u x))
  rw [St.En, Enuc_eq, sum_add_distrib (s := range nm)]; /-> ⊢ … + 1 / 2 * (∑ x ∈ range nm, S.G2 (gop x) (gop x) + ∑ x ∈ range nm, ∑ t, (ip ((gop x) (S.u t))) ((gop x) (S.u t))) + S.W Ks / 2 + Enuc - 45 * De - Elong / 2 - 100 * e0 ≤ ∑ t, (kin (S.u t)) (S.u t) - ∑ t, ((wip Vn) (S.u t)) (S.u t) + 1 / 2 * S.W cou + Enuc -/ linarith

end QC
end

/-! ## The one-body inequality and the squares that handle the momenta -/
noncomputable section
namespace QC
open Finset Real Numerics

def Vop : Op := mulF VF
def XF (j u : ℕ) : Fn := mulF (sec j) (LC' nb (Xc j · u) gB)
def rho (p : ℕ) : Fn := ∑ j ∈ range nJ, LC' 10 (Xw j · p) (XF j)
def fpF (p : ℕ) : Fn := LC' nb (fp p) gB
def bF (w p : ℕ) : Fn := LC' nb (bc w p) gB
def fF (w p : ℕ) : Fn := LC' nf (fc w p) fun i => prim (fi i)
def LF (w p : ℕ) : Fn := ∑ k ∈ range 3, LC' nb (lc w p k) fun a => Gen (k+1) (b0 + a)
def RR (w p : ℕ) : Fn := fF w p + ∑ t ∈ range 5, LC' nb (rb w p t) fun a => Gen t (b0 + a)
def EF (e : ℕ) : Fn := LC' nb (gC e) fun a => Gen (gdir e + 1) (b0 + a)
def SF (j : ℕ) : Fn := if j < nz + nP then prim (si j) else EF (j - nz - nP)
def RF (w j : ℕ) : Fn := if j < M1 then RR w j else sc w (j - M1) • SF (j - M1)
def lk (w k p : ℕ) : Fn := LC' M1 (gD w k p) phi - Dk k (phi p)
def leak (w e : ℕ) : Fn := LC' M (gN e) (lk w (gdir e))
def gen (n : ℕ) : Fn := Gen (gt n) (gi n)
def xs (u : Fn) (p : ℕ) : ℝ := ip (phi p) u
def aF (w z : ℕ) : Fn := LC' M (zoff w z) phi
lemma lc_add (n c) (f g : ℕ → Fn) : LC' n c (fun a => f a + g a) = LC' n c f + LC' n c g := by simp only [LC', smul_add, sum_add_distrib]
lemma lc_sub (n c) (f g : ℕ → Fn) : LC' n c (fun a => f a - g a) = LC' n c f - LC' n c g := by simp only [LC', smul_sub, sum_sub_distrib]
lemma lc_smul (n c) (r : ℝ) (f : ℕ → Fn) : LC' n c (fun a => r • f a) = r • LC' n c f := by simp only [LC', smul_sum, smul_comm _ r]
lemma lc_lc (n m) (c : ℕ → ℝ) (d : ℕ → ℕ → ℝ) (f) : LC' m (fun a => ∑ r ∈ range n, c r * d r a) f = LC' n c fun r => LC' m (d r) f := by
  simp only [LC', sum_smul, smul_sum, mul_smul]; /-> ⊢ ∑ x ∈ range m, ∑ x_1 ∈ range n, c x_1 • d x_1 x • f x = ∑ a ∈ range n, ∑ x ∈ range m, c a • d a x • f x -/ exact sum_comm
lemma lc_kd {n i} (h : i < n) (f) : LC' n (fun r => kd i r) f = f i := by simp [LC', kd, h]
lemma rhoB_eq (p b) : rhoB p b = ip (rho p) (gB b) := by
  have : ∀ j a, Gm j b a = ip (mulF (sec j) (gB a)) (gB b) := fun j a => by rw [ip_mul, ip_comm]; /-> j a : ℕ  ⊢ Gm j b a = (ip ((mulF (sec j)) (gB b))) (gB a) -/ exact (prim3 ..).symm
  simp only [rhoB, GX, this, rho, LinearMap.map_sum₂, lc_l, XF, lc_op]
lemma rhoTr_eq (h : Facts) : rhoTr = ∑ p ∈ range M1, om p * ip (rho p - fpF p) (rho p - fpF p) := by
  have a : ∀ i j, rhoPair i j = ∑ p ∈ range M1, om p * ip (LC' 10 (Xw i · p) (XF i)) (LC' 10 (Xw j · p) (XF j)) := fun i j => by
    --> i j : ℕ
    --> ⊢ rhoPair i j = ∑ p ∈ range M1, om p * (ip (LC' 10 (fun x => Xw i x p) (XF i))) (LC' 10 (fun x => Xw j x p) (XF j))
    have := symtab (f := fun a b => bq a b * Numerics.gk (1 + bv a b * (ex (vo 7 + i) + ex (vo 7 + j))) (be i a b + be j a b + bv a b * (ex (vo 7 + i) * ex (vo 7 + j) * dd (vo 7 + i) (vo 7 + j))))
      (g := fun a b => ip (mulF (sec i) (gB a)) (mulF (sec j) (gB b))) (fun a b => (prim4 ..).symm) fun a b => by simp only [ip_eq, mulF_apply]; congr 1; ext; /-> a b : ℕ;  x✝ : Space  ⊢ (sec i) x✝ * (gB a) x✝ * ((sec j) x✝ * (gB b) x✝) = (sec i) x✝ * (gB b) x✝ * ((sec j) x✝ * (gB a) x✝) -/ ring
    --> this : ∀ (a b : ℕ), (if min a b ≤ max a b then bq (max a b) (min a b) * Numerics.gk (1 + bv (max a b) (min a b) * (ex (vo 7 + i) + ex (vo 7 + j))) (be i (max a b) (min a b) + be j (max a b) (min a b) + bv (max a b) (min a b) * (ex (vo 7 + i) * ex (vo 7 + j) * dd (vo 7 + i) (vo 7 + j))) else 0) = (ip ((mulF (sec i)) (gB a))) ((mulF (sec j)) (gB b))
    simp only [rhoPair, this]; simp only [lc_l]; simp only [lc_r]; simp only [XF, lc_op, lc_l]; /-> ⊢ ∑ x ∈ range M1, om x * ∑ x_1 ∈ range 10, Xw i x_1 x * ∑ x_2 ∈ range 10, Xw j x_2 x * ∑ x ∈ range nb, Xc i x x_1 * ∑ x_3 ∈ range nb, Xc j x_3 x_2 * (ip ((mulF (sec i)) (gB x))) ((mulF (sec j)) (gB x_3)) = ∑ x ∈ range M1, om x * ∑ x_1 ∈ range 10, Xw i x_1 x * ∑ x_2 ∈ range 10, Xw j x_2 x * ∑ a ∈ range nb, Xc i a x_1 * (ip ((mulF (sec i)) (gB a))) (LC' nb (fun x => Xc j x x_2) fun a => (mulF (sec j)) (gB a)) -/ simp only [lc_r]
  have b := symtab a fun i j => by simp only [ip_comm]
  --> b : ∀ (a b : ℕ), (if min a b ≤ max a b then rhoPair (max a b) (min a b) else 0) = ∑ p ∈ range M1, om p * (ip (LC' 10 (fun x => Xw a x p) (XF a))) (LC' 10 (fun x => Xw b x p) (XF b))
  simp only [rhoTr, rhoT, b]
  --> ⊢ ∑ x ∈ range nJ, ∑ j ∈ range nJ, ∑ p ∈ range M1, om p * (ip (LC' 10 (fun x_1 => Xw x x_1 p) (XF x))) (LC' 10 (fun x => Xw j x p) (XF j)) + ∑ p ∈ range M1, om p * (∑ a ∈ range nb, fp p a * ∑ b ∈ range nb, fp p b * Sb 0 a b - 2 * ∑ b ∈ range nb, fp p b * rhoB p b) = …
  rw [sum_comm_cycle, ← sum_add_distrib]; refine rcongr fun p _ => ?_
  --> p : ℕ;  x✝ : p < M1
  --> ⊢ ∑ x ∈ range nJ, ∑ y ∈ range nJ, om p * … (LC' 10 (fun x => Xw y x p) (XF y)) + … = …
  simp only [← mul_sum, ← map_sum, ← LinearMap.map_sum₂, rhoB_eq, Sb0 h, ← lc_r, ← lc_l]
  --> ⊢ om p * (ip (∑ x ∈ range nJ, LC' 10 (fun x_1 => Xw x x_1 p) (XF x))) (∑ x ∈ range nJ, LC' 10 (fun x_1 => Xw x x_1 p) (XF x)) + om p * ((ip (LC' nb (fp p) gB)) (LC' nb (fp p) gB) - 2 * (ip (rho p)) (LC' nb (fp p) gB)) = …
  change om p * ip (rho p) (rho p) + om p * (ip (fpF p) (fpF p) - 2 * ip (rho p) (fpF p)) = _
  --> ⊢ om p * (ip (rho p)) (rho p) + om p * ((ip (fpF p)) (fpF p) - 2 * (ip (rho p)) (fpF p)) = …
  simp only [map_sub, LinearMap.sub_apply, ip_comm (fpF p) (rho p)]; /-> ⊢ … = om p * ((ip (rho p)) (rho p) - (ip (rho p)) (fpF p) - ((ip (rho p)) (fpF p) - (ip (fpF p)) (fpF p))) -/ ring
lemma trace_le (n) (f : ℕ → Fn) (o x : ℕ → ℝ) (h : ∀ p < n, 0 < o p) :
    ip (LC' n x f) (LC' n x f) ≤ (∑ p ∈ range n, o p * ip (f p) (f p)) * QF n (fun p q => kd p q / o p) x x := by
  rw [show QF n (fun p q => kd p q / o p) x x = ∑ p ∈ range n, x p ^ 2 / o p from rcongr fun p k => by simp [kd, ite_div, k]; /-> p : ℕ;  k : p < n  ⊢ x p * (o p)⁻¹ * x p = x p ^ 2 / o p -/ ring]
  --> ⊢ (ip (LC' n x f)) (LC' n x f) ≤ (∑ p ∈ range n, o p * (ip (f p)) (f p)) * ∑ p ∈ range n, x p ^ 2 / o p
  have := sum_nonneg fun p (hp : p ∈ range n) => sum_nonneg fun q (hq : q ∈ range n) =>
    show 0 ≤ o p * ip (f p) (f p) * (x q ^ 2 / o q) + x p ^ 2 / o p * (o q * ip (f q) (f q)) - 2 * (x p * ip (f p) (f q) * x q) by
      have a := h p (mem_range.1 hp); have b := h q (mem_range.1 hq)
      --> a : 0 < o p;  b : 0 < o q
      refine (div_nonneg (ip_nonneg ((o p * x q) • f p - (o q * x p) • f q)) (mul_pos a b).le).trans_eq ?_
      --> ⊢ (ip ((o p * x q) • f p - (o q * x p) • f q)) ((o p * x q) • f p - (o q * x p) • f q) / (o p * o q) = …
      simp [ip_comm (f q) (f p)]; field_simp; /-> ⊢ o p * x q * (o p * x q * (ip (f p)) (f p) - o q * x p * (ip (f p)) (f q)) - o q * x p * (o p * x q * (ip (f p)) (f q) - o q * x p * (ip (f q)) (f q)) = o p ^ 2 * x q ^ 2 * (ip (f p)) (f p) + o q ^ 2 * x p ^ 2 * (ip (f q)) (f q) - o p * x q * o q * x p * (ip (f p)) (f q) * 2 -/ ring
  simp only [sum_sub_distrib, sum_add_distrib, ← mul_sum, ← sum_mul] at this
  --> this : 0 ≤ (∑ i ∈ range n, o i * (ip (f i)) (f i)) * ∑ i ∈ range n, x i ^ 2 / o i + (∑ i ∈ range n, x i ^ 2 / o i) * ∑ i ∈ range n, o i * (ip (f i)) (f i) - 2 * ∑ i ∈ range n, ∑ i_1 ∈ range n, x i * (ip (f i)) (f i_1) * x i_1
  rw [← QF_bil, QF_eq]; /-> ⊢ ∑ i ∈ range n, ∑ j ∈ range n, x i * (ip (f i)) (f j) * x j ≤ … -/ linarith
lemma young (f v : Fn) {e : ℝ} (h : 0 < e) : 0 ≤ e * ip v v + 2 * ip f v + 1 / e * ip f f := by
  refine (div_nonneg (ip_nonneg (e • v + f)) h.le).trans_eq ?_; simp [ip_comm v f]; field_simp; /-> ⊢ e * (e * (ip v) v + (ip f) v) + (e * (ip f) v + (ip f) f) = e * (e * (ip v) v + (ip f) v * 2) + (ip f) f -/ ring
lemma Vm_eq (i a) : Vm i a = ip (Vop (gB a)) (prim (fi i)) := by
  simp only [Vop, VF, LC', map_sum, map_smul, LinearMap.sum_apply, LinearMap.smul_apply, gB, prim3, Vm, mul_sum, smul_eq_mul]
  --> ⊢ ∑ i_1 ∈ range nV, PQ (fi i) (b0 + a) * (Vc i_1 * Numerics.gk (1 + PV (fi i) (b0 + a) * ex i_1) (ex i_1 * sq3 (PP (fi i) (b0 + a) 0 - px i_1 0) (PP (fi i) (b0 + a) 1 - px i_1 1) (PP (fi i) (b0 + a) 2 - px i_1 2))) = ∑ x ∈ range nV, Vc x * (PQ (fi i) (b0 + a) * gk (1 + PV (fi i) (b0 + a) * ex x) (ex x * Pd (fi i) (b0 + a) x))
  exact rcongr fun t _ => mul_left_comm _ _ _
def VVb : Bil := VVrest • ip + ∑ t ∈ range nV, ∑ u ∈ range (t+1), (if vcl t u < nC then VVc t u else 0) • ip.compl₁₂ (mulF (prim t)) (mulF (prim u))
lemma VVb_eq (f g) : VVb f g = VVrest * ip f g + ∑ t ∈ range nV, ∑ u ∈ range (t+1), (if vcl t u < nC then VVc t u else 0) * ip (mulF (prim t) f) (mulF (prim u) g) := by
  simp only [VVb, LinearMap.add_apply, LinearMap.sum_apply, LinearMap.smul_apply, LinearMap.compl₁₂_apply, smul_eq_mul]
lemma VVb_le (f) : ip (Vop f) (Vop f) ≤ VVb f f := by
  have : Vop f = LC' nV Vc fun t => mulF (prim t) f := by simp [Vop, VF, LC']
  rw [this, ← QF_bil, QF_eq, tri_sum, VVb_eq, VVrest]; simp only [sum_mul, ← sum_add_distrib]
  --> ⊢ ∑ a ∈ range nV, ∑ b ∈ range (a + 1), hw a b * (Vc a * (ip ((mulF (prim a)) f)) ((mulF (prim b)) f) * Vc b + Vc b * (ip ((mulF (prim b)) f)) ((mulF (prim a)) f) * Vc a) ≤ ∑ x ∈ range nV, ∑ x_1 ∈ range (x + 1), ((if vcl x x_1 < nC then 0 else |VVc x x_1| * rexp (-dd x x_1 / (1 / ex x + 1 / ex x_1))) * (ip f) f + (if vcl x x_1 < nC then VVc x x_1 else 0) * (ip ((mulF (prim x)) f)) ((mulF (prim x_1)) f))
  refine sum_le_sum fun t _ => sum_le_sum fun u _ => le_trans (b := VVc t u * ip (mulF (prim t) f) (mulF (prim u) f)) (le_of_eq (by rw [VVc, n_hw, ip_comm (mulF (prim u) f)]; ring)) ?_
  --> t : ℕ;  x✝¹ : t ∈ range nV;  u : ℕ;  x✝ : u ∈ range (t + 1)
  --> ⊢ VVc t u * (ip ((mulF (prim t)) f)) ((mulF (prim u)) f) ≤ (if vcl t u < nC then 0 else |VVc t u| * rexp (-dd t u / (1 / ex t + 1 / ex u))) * (ip f) f + (if vcl t u < nC then VVc t u else 0) * (ip ((mulF (prim t)) f)) ((mulF (prim u)) f)
  split_ifs; /-> h✝ : vcl t u < nC  ⊢ … ≤ 0 * (ip f) f + VVc t u * … -/ simp
  --> h✝ : ¬vcl t u < nC  ⊢ … ≤ … * (ip f) f + 0 * …
  rw [zero_mul, add_zero, ip_eq, ip_eq, ← MeasureTheory.integral_const_mul, ← MeasureTheory.integral_const_mul]
  --> ⊢ ∫ (a : Space), VVc t u * (((mulF (prim t)) f) a * ((mulF (prim u)) f) a) ≤ ∫ (a : Space), … * (f a * f a)
  refine MeasureTheory.integral_mono ((intg _ _).const_mul _) ((intg _ _).const_mul _) fun x => ?_
  --> x : Space  ⊢ VVc t u * (((mulF (prim t)) f) x * ((mulF (prim u)) f) x) ≤ … * (f x * f x)
  simp only [mulF_apply, prim_apply]; rw [mul_mul_mul_comm (gf _ _ _), gf_mul (ex_pos t) (ex_pos u), dd_eq, ← mul_assoc]
  --> ⊢ VVc t u * (rexp (-‖PT t - PT u‖ ^ 2 / (1 / ex t + 1 / ex u)) * gf (ex t + ex u) (mid (ex t) (ex u) (PT t) (PT u)) x) * (f x * f x) ≤ |VVc t u| * rexp (-‖PT t - PT u‖ ^ 2 / (1 / ex t + 1 / ex u)) * (f x * f x)
  exact mul_le_mul_of_nonneg_right (mul_le_mul (le_abs_self _) (mul_le_of_le_one_right (exp_pos _).le (le_of_abs_le (gf_le (add_pos (ex_pos t) (ex_pos u)).le _ _))) (mul_pos (exp_pos _) (gf_pos _ _ _)).le (abs_nonneg _)) (mul_self_nonneg _)
lemma RR_eq (w) : RR w = fun p => fF w p + (param w 2 • bF w p + kap w • Tk (bF w p) + LF w p - (1/2:ℝ) • fpF p) := by
  funext p; simp only [RR, LF, sum3, bF, lc_op, fpF]; congr 1
  --> p : ℕ
  --> ⊢ (∑ t ∈ range 5, LC' nb (rb w p t) fun a => Gen t (b0 + a)) = (param w 2 • LC' nb (bc w p) gB + kap w • LC' nb (bc w p) fun a => Tk (gB a)) + (((LC' nb (lc w p 0) fun a => Gen (0 + 1) (b0 + a)) + LC' nb (lc w p 1) fun a => Gen (1 + 1) (b0 + a)) + LC' nb (lc w p 2) fun a => Gen (2 + 1) (b0 + a)) - (1 / 2) • LC' nb (fp p) gB
  rw [sum_range_succ, sum_range_succ, sum3]; simp only [LC', smul_sum, ← sum_add_distrib, ← sum_sub_distrib]
  --> ⊢ ∑ x ∈ range nb, (rb w p 0 x • Gen 0 (b0 + x) + rb w p 1 x • Gen 1 (b0 + x) + rb w p 2 x • Gen 2 (b0 + x) + rb w p 3 x • Gen 3 (b0 + x) + rb w p 4 x • Gen 4 (b0 + x)) = ∑ x ∈ range nb, (param w 2 • bc w p x • gB x + kap w • bc w p x • Tk (gB x) + (lc w p 0 x • Gen (0 + 1) (b0 + x) + lc w p 1 x • Gen (1 + 1) (b0 + x) + lc w p 2 x • Gen (2 + 1) (b0 + x)) - (1 / 2) • fp p x • gB x)
  refine rcongr fun a _ => ?_; simp [rb, Gen, gB]; /-> a : ℕ;  x✝ : a < nb  ⊢ (long) -/ module
variable (h : Facts)
include h
lemma VV_eq (a b) : VV (max a b) (min a b) = VVb (gB a) (gB b) := by
  refine symtab (f := VVf) (g := fun a b => VVb (gB a) (gB b)) (fun a b => ?_) (fun a b => ?_) a b
  --> ⊢ VVf a b = (VVb (gB a)) (gB b)
  · simp only [VVf, VVb_eq, gB, prim4, mul_add (bq a b), mul_sum]; congr 1; rw [← PQ_eq, mul_comm]; /-> ⊢ VVrest * bq a b = VVrest * PQ (b0 + a) (b0 + b) -/ rfl
    refine rcongr fun t ht => rcongr fun u hu => ?_
    --> t : ℕ;  ht : t < nV;  u : ℕ;  hu : u < t + 1  ⊢ (long)
    split_ifs with k; swap; /-> k : ¬vcl t u < nC  ⊢ bq a b * 0 = 0 * (PQ (b0 + a) (b0 + b) * gk (1 + PV (b0 + a) (b0 + b) * (ex t + ex u)) (ex t * Pd (b0 + a) (b0 + b) t + ex u * Pd (b0 + a) (b0 + b) u + PV (b0 + a) (b0 + b) * (ex t * ex u * dd t u))) -/ simp
    --> k : vcl t u < nC
    --> ⊢ bq a b * (VVc t u * Numerics.p32 (-(-1 / (1 + bv a b * vsum (vcl t u)))) * rexp (-1 / (1 + bv a b * vsum (vcl t u)) * (ex t * Pd (b0 + a) (b0 + b) t + ex u * Pd (b0 + a) (b0 + b) u + bv a b * VVd t u))) = VVc t u * (PQ (b0 + a) (b0 + b) * gk (1 + PV (b0 + a) (b0 + b) * (ex t + ex u)) (ex t * Pd (b0 + a) (b0 + b) t + ex u * Pd (b0 + a) (b0 + b) u + PV (b0 + a) (b0 + b) * (ex t * ex u * dd t u)))
    rw [(h.vcl t ht u hu).resolve_left (not_le.2 k), n_p32, neg_div, neg_neg, ← p32_div zero_le_one, gk]
    --> ⊢ bq a b * (VVc t u * (p32 1 / p32 (1 + bv a b * (ex t + ex u))) * rexp (-(1 / (1 + bv a b * (ex t + ex u))) * …)) = VVc t u * (PQ (b0 + a) (b0 + b) * (rexp (-… / (1 + PV (b0 + a) (b0 + b) * (ex t + ex u))) / p32 (1 + PV (b0 + a) (b0 + b) * (ex t + ex u))))
    simp only [bq, bv, VVd, show p32 1 = 1 by simp [p32]]; ring_nf
  --> ⊢ (VVb (gB a)) (gB b) = (VVb (gB b)) (gB a)
  · simp only [VVb_eq, ip_comm (gB a)]; congr 1; refine rcongr fun _ _ => rcongr fun _ _ => ?_
    --> x✝² : x✝³ < nV;  x✝ : x✝¹ < x✝³ + 1
    --> ⊢ (if vcl x✝³ x✝¹ < nC then VVc x✝³ x✝¹ else 0) * (ip ((mulF (prim x✝³)) (gB a))) ((mulF (prim x✝¹)) (gB b)) = (if vcl x✝³ x✝¹ < nC then VVc x✝³ x✝¹ else 0) * (ip ((mulF (prim x✝³)) (gB b))) ((mulF (prim x✝¹)) (gB a))
    simp only [ip_eq, mulF_apply]; congr 2; ext; /-> x✝³ : x✝⁴ < nV;  x✝¹ : x✝² < x✝⁴ + 1;  x✝ : Space  ⊢ (prim x✝⁴) x✝ * (gB a) x✝ * ((prim x✝²) x✝ * (gB b) x✝) = (prim x✝⁴) x✝ * (gB b) x✝ * ((prim x✝²) x✝ * (gB a) x✝) -/ ring
lemma CX_eq (n m) : CX n m = Rs 9 (gen n) (gen m) :=
  symtab (f := fun n m => cg 9 (gt n) (gi n) (gt m) (gi m)) (g := fun n m => Rs 9 (gen n) (gen m)) (fun _ _ => cg_eq h (by omega) ..) (fun _ _ => Rs_comm ..) n m
lemma gen_B {a} (ha : a < nb) : gen (b0 + a) = gB a := by
  have := h.index.2.2.2 0 (by omega) a ha; simp at this; /-> this : gt (b0 + a) = 0 ∧ gi (b0 + a) = b0 + a -/ simp [gen, this, Gen, gB]
lemma gen_si {j} (hj : j < nz + nP) : gen (si j) = prim (si j) := by simp [gen, h.index.2.2.1 j hj, Gen]
lemma phi_sum (L : Fn →ₗ[ℝ] ℝ) (p) : ∑ a ∈ range nb, ph p a * L (gen (b0 + a)) = L (phi p) := by
  rw [phi, lc_r]; /-> ⊢ ∑ a ∈ range nb, ph p a * L (gen (b0 + a)) = ∑ a ∈ range nb, ph p a * L (gB a) -/ exact rcongr fun a ha => by rw [gen_B h ha]
lemma RR_sum (L : Fn →ₗ[ℝ] ℝ) (w p) : ∑ i ∈ range nf, fc w p i * L (gen (fi i)) + ∑ t ∈ range 5, ∑ a ∈ range nb, rb w p t a * L (gen (b0 + t * nb + a)) = L (RR w p) := by
  simp only [RR, fF, map_add, map_sum, lc_r]; congr 1
  --> ⊢ ∑ i ∈ range nf, fc w p i * L (gen (fi i)) = ∑ a ∈ range nf, fc w p a * L (prim (fi a))
  · exact rcongr fun i hi => by simp [gen, h.index.2.1 i hi, Gen]
  --> ⊢ … = ∑ x ∈ range 5, ∑ a ∈ range nb, rb w p x a * L (Gen x (b0 + a))
  · exact rcongr fun t ht => rcongr fun a ha => by simp only [gen, h.index.2.2.2 t ht a ha]
lemma HP_eq (n p) : HP n p = Rs 9 (phi p) (gen n) := by simp only [HP, CX_eq h, phi_sum h]; /-> ⊢ ((Rs 9) (gen n)) (phi p) = ((Rs 9) (phi p)) (gen n) -/ apply Rs_comm
lemma HR_eq (n w p) : HR n w p = Rs 9 (RR w p) (gen n) := by simp only [HR, CX_eq h, RR_sum h]; /-> ⊢ ((Rs 9) (gen n)) (RR w p) = ((Rs 9) (RR w p)) (gen n) -/ apply Rs_comm
lemma EF_sum (L : Fn →ₗ[ℝ] ℝ) {e} (he : e < nH) : ∑ a ∈ range nb, gC e a * L (gen (gix e a)) = L (EF e) := by
  rw [EF, lc_r]; /-> ⊢ ∑ a ∈ range nb, gC e a * L (gen (gix e a)) = ∑ a ∈ range nb, gC e a * L (Gen (gdir e + 1) (b0 + a)) -/ exact rcongr fun a ha => by simp only [gen, gix, h.index.2.2.2 (gdir e + 1) (by linarith [h.leak.1 e he]) a ha]
lemma SF_sum (f : Fn) (T : ℕ → ℝ) (hT : ∀ n, T n = Rs 9 f (gen n)) {j} (hj : j < nz + (nP + nH)) :
    (if j < nz + nP then T (si j) else ∑ a ∈ range nb, gC (j - nz - nP) a * T (gix (j - nz - nP) a)) = Rs 9 f (SF j) := by
  simp only [hT, SF]; split_ifs with k; rw [gen_si h k]; /-> k : ¬j < nz + nP  ⊢ ∑ x ∈ range nb, gC (j - nz - nP) x * ((Rs 9) f) (gen (gix (j - nz - nP) x)) = ((Rs 9) f) (EF (j - nz - nP)) -/ exact EF_sum h _ (by omega)
lemma Qxx_eq (w) : Qxx w = fun p q => ip (kap w • Tk (bF w p) + Vop (bF w p) + param w 2 • bF w p + (2:ℝ) • LF w p - rho p) (bF w q)
    - 1 / eta w * (VVb (bF w p) (bF w q) - 2 * ip (Vop (bF w p)) (fF w q) + ip (fF w p) (fF w q))
    - rhoTr / (4 * param w 3) * (kd p q / om p) - 1 / 2 * hmid w p q - if p < M ∧ q < M then hl w p q else 0 := by
  ext p q; rw [Qxx]; congr 4
  --> p q : ℕ  ⊢ ∑ a ∈ range nb, bc w q a * Qb w p a = …
  · rw [show bF w q = LC' nb (bc w q) gB from rfl, lc_r]; refine rcongr fun a ha => congrArg _ ?_
    --> a : ℕ;  ha : a < nb
    --> ⊢ Qb w p a = (ip (kap w • Tk (bF w p) + Vop (bF w p) + param w 2 • bF w p + 2 • LF w p - rho p)) (gB a)
    simp only [Qb, Sb_eq h, rhoB_eq, Vm_eq, h.index.1 a ha, LinearMap.map_sub₂, LinearMap.map_add₂, LinearMap.map_smul₂, LF, LinearMap.map_sum₂, bF, lc_op, lc_l]; rfl
  --> p q : ℕ
  --> ⊢ 1 / eta w * (∑ a ∈ range nb, bc w p a * Rb w q a + ∑ i ∈ range nf, fc w p i * Rf i w q) = …
  · congr 2
    --> ⊢ ∑ a ∈ range nb, bc w p a * Rb w q a = (VVb (bF w p)) (bF w q) - 2 * (ip (Vop (bF w p))) (fF w q)
    · simp only [Rb, VV_eq h, Vm_eq, mul_sub, sum_sub_distrib, mul_left_comm _ (2:ℝ), ← mul_sum, bF, lc_op, lc_l]; /-> ⊢ ∑ x ∈ range nb, bc w p x * ∑ x_1 ∈ range nb, bc w q x_1 * (VVb (gB x)) (gB x_1) - 2 * ∑ i ∈ range nb, bc w p i * ∑ x ∈ range nf, fc w q x * (ip (Vop (gB i))) (prim (fi x)) = ∑ a ∈ range nb, bc w p a * (VVb (gB a)) (LC' nb (bc w q) gB) - 2 * ∑ a ∈ range nb, bc w p a * (ip (Vop (gB a))) (fF w q) -/ simp only [fF, lc_r]
    --> ⊢ ∑ i ∈ range nf, fc w p i * Rf i w q = (ip (fF w p)) (fF w q)
    · simp only [Rf, Sf, PQ_eq, fF, lc_l]; /-> ⊢ ∑ x ∈ range nf, fc w p x * ∑ x_1 ∈ range nf, fc w q x_1 * (ip (prim (fi x))) (prim (fi x_1)) = ∑ a ∈ range nf, fc w p a * (ip (prim (fi a))) (LC' nf (fc w q) fun i => prim (fi i)) -/ simp only [lc_r]
lemma lmi_ok {w} (w2 : w < 2) (v : Fn) (ζ : ℕ → ℝ) (hv : ∀ r < M1, ip (phi r) v = ζ r - ip (phi r) (LC' M1 ζ (bF w))) :
    0 ≤ th w * (kin v v + c2 * ip v v) + 2 * ip (LC' nI ζ (RF w)) v + QF nI (Qfull w) ζ ζ := by
  obtain ⟨n, hn⟩ : ∃ n : ℕ → ℝ, ∀ s, ∑ j ∈ range nI, Nm w j s * ζ j = n s := ⟨_, fun _ => rfl⟩
  have a := psd_QF (h.lmi w w2) ζ
  --> a : 0 ≤ ((QF nI fun i j => th w * Qfull w i j + if j ≤ i then 2 * Numerics.hw i j * (∑ s ∈ range M1, Nm w i s * Nm w j s - Cfull w i j) else 0) ζ) ζ
  rw [QF_add, QF_mul] at a
  --> a : 0 ≤ th w * ((QF nI (Qfull w)) ζ) ζ + ((QF nI fun i j => …) ζ) ζ
  have e1 : QF nI (fun i j => if j ≤ i then 2 * Numerics.hw i j * (∑ s ∈ range M1, Nm w i s * Nm w j s - Cfull w i j) else 0) ζ ζ = QF nI (fun i j => ∑ s ∈ range M1, Nm w i s * Nm w j s - Rs 9 (RF w i) (RF w j)) ζ ζ := by
    rw [QF_eq, QF_eq]; symm; rw [tri_sum]; refine rcongr fun i hi => ?_
    --> i : ℕ;  hi : i < nI
    --> ⊢ ∑ b ∈ range (i + 1), hw i b * (ζ i * (∑ s ∈ range M1, Nm w i s * Nm w b s - ((Rs 9) (RF w i)) (RF w b)) * ζ b + ζ b * (∑ s ∈ range M1, Nm w b s * Nm w i s - ((Rs 9) (RF w b)) (RF w i)) * ζ i) = ∑ j ∈ range nI, (ζ i * …) * ζ j
    rw [← rcut (show i + 1 ≤ nI from hi)]; refine rcongr fun j hj => ?_
    --> j : ℕ;  hj : j < nI
    --> ⊢ (if j < i + 1 then hw i j * (ζ i * (∑ s ∈ range M1, Nm w i s * Nm w j s - ((Rs 9) (RF w i)) (RF w j)) * ζ j + ζ j * (∑ s ∈ range M1, Nm w j s * Nm w i s - ((Rs 9) (RF w j)) (RF w i)) * ζ i) else 0) = …
    simp only [Nat.lt_succ_iff]; split_ifs with k; swap; /-> k : ¬j ≤ i  ⊢ 0 = ζ i * 0 * ζ j -/ simp
    --> k : j ≤ i  ⊢ … = ζ i * (2 * Numerics.hw i j * …) * ζ j
    have : Cfull w i j = Rs 9 (RF w j) (RF w i) := by
      unfold nI at hi hj; unfold Cfull RF; split_ifs with a b b
      --> hi : i < M1 + (nz + (nP + nH));  hj : j < M1 + (nz + (nP + nH));  a : i < M1;  b : j < M1
      --> ⊢ Cxx w i j = ((Rs 9) (RR w j)) (RR w i)
      · simp only [Cxx, HR_eq h, RR_sum h]
      --> hi : i < M1 + (nz + (nP + nH));  hj : j < M1 + (nz + (nP + nH));  a : i < M1;  b : ¬j < M1
      --> ⊢ Cxx w i j = ((Rs 9) (sc w (j - M1) • SF (j - M1))) (RR w i)
      · omega
      --> hi : i < M1 + (nz + (nP + nH));  hj : j < M1 + (nz + (nP + nH));  a : ¬i < M1;  b : j < M1
      --> ⊢ sc w (i - M1) * SR (i - M1) w j = ((Rs 9) (RR w j)) (sc w (i - M1) • SF (i - M1))
      · rw [show SR (i - M1) w j = _ from SF_sum h _ _ (HR_eq h · w j) (by omega)]; /-> ⊢ sc w (i - M1) * ((Rs 9) (RR w j)) (SF (i - M1)) = ((Rs 9) (RR w j)) (sc w (i - M1) • SF (i - M1)) -/ simp
      --> hi : i < M1 + (nz + (nP + nH));  hj : j < M1 + (nz + (nP + nH));  a : ¬i < M1;  b : ¬j < M1
      --> ⊢ sc w (i - M1) * sc w (j - M1) * SS (i - M1) (j - M1) = ((Rs 9) (sc w (j - M1) • SF (j - M1))) (sc w (i - M1) • SF (i - M1))
      · suffices SS (i - M1) (j - M1) = Rs 9 (SF (i - M1)) (SF (j - M1)) by rw [this, Rs_comm]; /-> this : SS (i - M1) (j - M1) = ((Rs 9) (SF (i - M1))) (SF (j - M1))  ⊢ sc w (i - M1) * sc w (j - M1) * ((Rs 9) (SF (j - M1))) (SF (i - M1)) = … -/ simp [mul_assoc]
        by_cases l : i - M1 < nz + nP
        --> l : i - M1 < nz + nP
        · rw [SS, if_pos l, CX_eq h, gen_si h l, gen_si h (by omega), SF, SF, if_pos l, if_pos (by omega)]
        --> l : ¬i - M1 < nz + nP
        · rw [SS, if_neg l]; refine SF_sum h _ (HE · _) (fun n => ?_) (by omega)
          --> hn : ∀ (s : ℕ), ∑ j ∈ range nI, Nm w j s * ζ j = n✝ s;  n : ℕ
          --> ⊢ HE n (i - M1 - nz - nP) = ((Rs 9) (SF (i - M1))) (gen n)
          simp only [HE, CX_eq h]; /-> ⊢ ∑ x ∈ range nb, gC (i - M1 - nz - nP) x * ((Rs 9) (gen n)) (gen (gix (i - M1 - nz - nP) x)) = ((Rs 9) (SF (i - M1))) (gen n) -/ rw [EF_sum h _ (by omega), SF, if_neg l, Rs_comm]
    simp only [this, Rs_comm 9 (RF w i), n_hw, mul_comm (Nm w j _)]; /-> ⊢ hw i j * (ζ i * (∑ s ∈ range M1, Nm w i s * Nm w j s - ((Rs 9) (RF w j)) (RF w i)) * ζ j + ζ j * (∑ x ∈ range M1, Nm w i x * Nm w j x - ((Rs 9) (RF w j)) (RF w i)) * ζ i) = ζ i * (2 * hw i j * (∑ s ∈ range M1, Nm w i s * Nm w j s - ((Rs 9) (RF w j)) (RF w i))) * ζ j -/ ring
  rw [e1, QF_sub, QF_bil, QF_sum] at a; simp only [QF_one, hn, ← sq] at a
  --> a : 0 ≤ th w * ((QF nI (Qfull w)) ζ) ζ + (∑ x ∈ range M1, n x ^ 2 - ((Rs 9) (LC' nI ζ (RF w))) (LC' nI ζ (RF w)))
  have e2 : ∀ r < M1, ∑ j ∈ range nI, Am w j r * ζ j = (Rs 9 (LC' nI ζ (RF w)) + th w • ip v) (phi r) := fun r hr => by
    --> r : ℕ;  hr : r < M1
    --> ⊢ ∑ j ∈ range nI, Am w j r * ζ j = ((Rs 9) (LC' nI ζ (RF w)) + th w • ip v) (phi r)
    rw [LinearMap.add_apply, LinearMap.smul_apply, ip_comm, hv r hr, lc_l, lc_r, ← kd_sum hr ζ, ← sum_sub_distrib, smul_sum, ← rcut (show M1 ≤ nI from Nat.le_add_right _ _), ← sum_add_distrib]
    --> ⊢ ∑ j ∈ range nI, Am w j r * ζ j = ∑ x ∈ range nI, (ζ x * ((Rs 9) (RF w x)) (phi r) + if x < M1 then th w • (kd r x * ζ x - ζ x * (ip (phi r)) (bF w x)) else 0)
    refine rcongr fun j hj => ?_; unfold nI at hj; unfold Am RF; split_ifs
    --> j : ℕ;  hj : j < M1 + (nz + (nP + nH));  h✝ : j < M1
    --> ⊢ (∑ a ∈ range nb, ph r a * HR (b0 + a) w j + th w * (Numerics.kd r j - ∑ a ∈ range nb, bc w j a * phS r a)) * ζ j = ζ j * ((Rs 9) (RR w j)) (phi r) + th w • (kd r j * ζ j - ζ j * (ip (phi r)) (bF w j))
    · simp only [HR_eq h, phi_sum h, phS_eq h, ← lc_r, n_kd, bF, smul_eq_mul]; /-> ⊢ (((Rs 9) (RR w j)) (phi r) + th w * (kd r j - (ip (phi r)) (LC' nb (bc w j) gB))) * ζ j = ζ j * ((Rs 9) (RR w j)) (phi r) + th w * (kd r j * ζ j - ζ j * (ip (phi r)) (LC' nb (bc w j) gB)) -/ ring
    --> j : ℕ;  hj : j < M1 + (nz + (nP + nH));  h✝ : ¬j < M1
    --> ⊢ sc w (j - M1) * SP (j - M1) r * ζ j = ζ j * ((Rs 9) (sc w (j - M1) • SF (j - M1))) (phi r) + 0
    · rw [show SP (j - M1) r = _ from SF_sum h _ _ (HP_eq h · r) (by omega), Rs_comm]; simp; /-> ⊢ sc w (j - M1) * ((Rs 9) (SF (j - M1))) (phi r) * ζ j = ζ j * (sc w (j - M1) * ((Rs 9) (SF (j - M1))) (phi r)) -/ ring
  generalize LC' nI ζ (RF w) = R at *
  --> R : Fn;  a : 0 ≤ th w * ((QF nI (Qfull w)) ζ) ζ + (∑ x ∈ range M1, n x ^ 2 - ((Rs 9) R) R)
  --> e2 : ∀ r < M1, ∑ j ∈ range nI, Am w j r * ζ j = ((Rs 9) R + th w • ip v) (phi r)
  --> ⊢ 0 ≤ th w * ((kin v) v + c2 * (ip v) v) + 2 * (ip R) v + ((QF nI (Qfull w)) ζ) ζ
  have e3 : ∀ s, (Rs 9 R + th w • ip v) (LC' M1 (Numerics.Lp w s) phi) = n s := fun s => by
    --> s : ℕ  ⊢ ((Rs 9) R + th w • ip v) (LC' M1 (Numerics.Lp w s) phi) = n s
    rw [← hn, lc_r]; simp only [Nm, sum_mul]; rw [sum_comm]; /-> ⊢ ∑ a ∈ range M1, Numerics.Lp w s a * ((Rs 9) R + th w • ip v) (phi a) = ∑ y ∈ range M1, ∑ x ∈ range nI, Numerics.Lp w s y * Am w x y * ζ x -/ exact rcongr fun r hr => by simp only [← e2 r hr, mul_sum, mul_assoc]
  have b := psd_le (h.Lp w w2) n
  --> b : ((QF M1 fun i j => ∑ p ∈ range M1, Numerics.Lp w i p * LC w j p) n) n ≤ ∑ i ∈ range M1, n i ^ 2
  have cp : ∀ p q, Cpp p q = Rs 9 (phi p) (phi q) := fun p q => by simp only [Cpp, HP_eq h, phi_sum h]; /-> p q : ℕ  ⊢ ((Rs 9) (phi q)) (phi p) = ((Rs 9) (phi p)) (phi q) -/ apply Rs_comm
  simp only [LC, cp, ← lc_r, ← lc_l] at b; rw [QF_bil] at b
  --> b : ((Rs 9) (LC' M1 n fun i => LC' M1 (Numerics.Lp w i) phi)) (LC' M1 n fun j => LC' M1 (Numerics.Lp w j) phi) ≤ ∑ i ∈ range M1, n i ^ 2
  have c := lc_r (Rs 9 R + th w • ip v) M1 n fun s => LC' M1 (Numerics.Lp w s) phi
  --> c : ((Rs 9) R + th w • ip v) (LC' M1 n fun s => LC' M1 (Numerics.Lp w s) phi) = ∑ a ∈ range M1, n a * ((Rs 9) R + th w • ip v) (LC' M1 (Numerics.Lp w a) phi)
  simp only [e3, ← sq] at c
  --> c : ((Rs 9) R + th w • ip v) (LC' M1 n fun s => LC' M1 (Numerics.Lp w s) phi) = ∑ x ∈ range M1, n x ^ 2
  generalize LC' M1 n (fun s => LC' M1 (Numerics.Lp w s) phi) = y at b c
  --> y : Fn;  b : ((Rs 9) y) y ≤ ∑ i ∈ range M1, n i ^ 2
  --> c : ((Rs 9) R + th w • ip v) y = ∑ x ∈ range M1, n x ^ 2
  have d := res_ok h (R - y) (th w • v)
  --> d : 0 ≤ (kin (th w • v)) (th w • v) + c2 * (ip (th w • v)) (th w • v) + 2 * (ip (R - y)) (th w • v) + ((Rs 9) (R - y)) (R - y)
  simp only [map_sub, map_smul, LinearMap.sub_apply, LinearMap.add_apply, LinearMap.smul_apply, smul_eq_mul, Rs_comm 9 y R, ip_comm y v] at c d
  --> c : ((Rs 9) R) y + th w * (ip v) y = ∑ x ∈ range M1, n x ^ 2
  --> d : 0 ≤ th w * (th w * (kin v) v) + c2 * (th w * (th w * (ip v) v)) + 2 * (th w * ((ip R) v - (ip v) y)) + (((Rs 9) R) R - ((Rs 9) R) y - (((Rs 9) R) y - ((Rs 9) y) y))
  exact nonneg_of_mul_nonneg_right (by linarith) (h.param w w2).2.2.1
lemma one_body {w} (w2 : w < 2) (u : Fn) (z : ℕ → ℝ) :
    QF M (hl w) (xs u) (xs u) + 1/2 * QF M1 (hmid w) (xs u) (xs u) + 9/2 * mu w * ∑ e ∈ range nH, ip (leak w e) u ^ 2 ≤ kap w * kin u u + ip (Vop u) u + param w 2 * ip u u + 2 * ip (LC' M1 (xs u) (LF w)) u - ip (LC' M1 (xs u) rho) u
      + (2 * ∑ j ∈ range nz, z j * ip (prim (z0 + j) - aF w j) u + QF nz (Ym w) z z) := by
  obtain ⟨-, -, -, p1, p2⟩ := h.param w w2
  --> p1 : 0 < eta w;  p2 : 0 < param w 3
  obtain ⟨b, hb⟩ : ∃ b, LC' M1 (xs u) (bF w) = b := ⟨_, rfl⟩
  obtain ⟨v, hv⟩ : ∃ v, u = b + v := ⟨u - b, by abel⟩
  obtain ⟨y, hy⟩ : ∃ y : ℕ → ℝ, ∀ k, y k = sc w (nz + k) * ip (SF (nz + k)) v + ∑ p ∈ range M1, Qpx w k p * xs u p := ⟨_, fun _ => rfl⟩
  have ys : ∑ k ∈ range (nP + nH), y k ^ 2 = ∑ k ∈ range nP, (pc k * ip (prim (pidx k)) v)^2 + param w 4 ^ 2 * ∑ e ∈ range nH, ip (leak w e) u ^ 2 := by
    rw [sum_range_add, mul_sum]; congr 1; /-> ⊢ ∑ x ∈ range nP, y x ^ 2 = ∑ k ∈ range nP, (pc k * (ip (prim (pidx k))) v) ^ 2 -/ exact rcongr fun k hk => by simp [hy, sc, SF, Qpx, hk, si]
    --> ⊢ ∑ x ∈ range nH, y (nP + x) ^ 2 = ∑ i ∈ range nH, param w 4 ^ 2 * (ip (leak w i)) u ^ 2
    refine rcongr fun e he => ?_
    --> e : ℕ;  he : e < nH  ⊢ y (nP + e) ^ 2 = param w 4 ^ 2 * (ip (leak w e)) u ^ 2
    have a : EF e = -LC' M (gN e) fun p => Dk (gdir e) (phi p) := by
      unfold EF gC; rw [lc_lc]; /-> ⊢ (LC' M (fun p => -gN e p) fun r => LC' nb (ph r) fun a => Gen (gdir e + 1) (b0 + a)) = … -/ simp [LC', phi, Gen, gB, show gdir e + 1 < 4 by linarith [h.leak.1 e he]]
    have c : ∀ a, SE e a = ip (EF e) (gB a) := fun a => by simp only [SE, Sb_eq h, EF, lc_l]
    have d : ip (leak w e) u = ip (EF e) v + ∑ q ∈ range M1, (ip (EF e) (bF w q) + ∑ p ∈ range M, gN e p * gD w (gdir e) p q) * xs u q := by
      unfold leak lk; rw [lc_sub, sub_eq_add_neg, ← a, ← lc_lc, LinearMap.map_add₂, lc_l, congrArg (ip (EF e)) hv, map_add, ← hb, lc_r]
      --> ⊢ ∑ a ∈ range M1, (∑ r ∈ range M, gN e r * gD w (gdir e) r a) * (ip (phi a)) u + (∑ a ∈ range M1, xs u a * (ip (EF e)) (bF w a) + (ip (EF e)) v) = …
      simp only [add_mul, sum_add_distrib, xs, mul_comm (ip (phi _) u)]; /-> ⊢ … + (∑ a ∈ range M1, (ip (EF e)) (bF w a) * (ip (phi a)) u + (ip (EF e)) v) = (ip (EF e)) v + (∑ x ∈ range M1, (ip (EF e)) (bF w x) * (ip (phi x)) u + ∑ a ∈ range M1, (∑ r ∈ range M, gN e r * gD w (gdir e) r a) * (ip (phi a)) u) -/ ring
    rw [← mul_pow, d]; congr 1; /-> ⊢ y (nP + e) = param w 4 * ((ip (EF e)) v + ∑ q ∈ range M1, ((ip (EF e)) (bF w q) + ∑ p ∈ range M, gN e p * gD w (gdir e) p q) * xs u q) -/ simp [hy, sc, SF, Qpx, c, bF, lc_r, mul_assoc, ← mul_sum, ← mul_add]
  have yt : 2 * ∑ k ∈ range (nP + nH), y k ^ 2 = 2 * ∑ k ∈ range (nP + nH), y k * (sc w (nz + k) * ip (SF (nz + k)) v) + ∑ k ∈ range (nP + nH), ∑ p ∈ range M1, y k * (2 * Qpx w k p) * xs u p := by
    rw [mul_sum, mul_sum, ← sum_add_distrib]; refine rcongr fun k _ => ?_; simp only [mul_assoc, ← mul_sum]; /-> k : ℕ;  x✝ : k < nP + nH  ⊢ 2 * y k ^ 2 = 2 * (y k * …) + y k * (2 * ∑ i ∈ range M1, Qpx w k i * xs u i) -/ linear_combination 2 * y k * hy k
  obtain ⟨ζ, z1, z2, z3⟩ : ∃ ζ : ℕ → ℝ, (∀ j < M1, ζ j = xs u j) ∧ (∀ j < nz, ζ (M1 + j) = z j) ∧ ∀ k, ζ (M1 + (nz + k)) = -y k :=
    ⟨fun j => if j < M1 then xs u j else if j - M1 < nz then z (j - M1) else -y (j - M1 - nz), by simp +contextual, by simp +contextual, by simp⟩
  have l := lmi_ok h w2 v ζ fun r hr => by
    --> r : ℕ;  hr : r < M1  ⊢ (ip (phi r)) v = ζ r - (ip (phi r)) (LC' M1 ζ (bF w))
    rw [z1 r hr, show LC' M1 ζ (bF w) = b from (rcongr fun j hj => by rw [z1 j hj]).trans hb, xs, hv]; /-> ⊢ (ip (phi r)) v = (ip (phi r)) (b + v) - (ip (phi r)) b -/ simp
  --> l : 0 ≤ th w * ((kin v) v + c2 * (ip v) v) + 2 * (ip (LC' nI ζ (RF w))) v + ((QF nI (Qfull w)) ζ) ζ
  have e1 : ip (LC' nI ζ (RF w)) v = ip (LC' M1 (xs u) (RR w)) v + (∑ j ∈ range nz, z j * ip (prim (z0 + j)) v + -∑ k ∈ range (nP + nH), y k * (sc w (nz + k) * ip (SF (nz + k)) v)) := by
    have : ∀ j : Fin nz, sc w j = 1 ∧ SF j = prim (z0 + j) := fun j => by simp [sc, SF, si, show j.1 < nz + nP by omega]
    unfold nI; generalize nP + nH = n; simp only [lc_l, sum_range_add]; simp only [sum_range]; /-> n : ℕ  ⊢ ∑ i, ζ ↑i * (ip (RF w ↑i)) v + (∑ i, ζ (M1 + ↑i) * (ip (RF w (M1 + ↑i))) v + ∑ i, ζ (M1 + (nz + ↑i)) * (ip (RF w (M1 + (nz + ↑i)))) v) = ∑ i, xs u ↑i * (ip (RR w ↑i)) v + (∑ i, z ↑i * (ip (prim (z0 + ↑i))) v + -∑ i, y ↑i * (sc w (nz + ↑i) * (ip (SF (nz + ↑i))) v)) -/ simp [RF, z1, z2, z3, this]
  have e2 : QF nI (Qfull w) ζ ζ = QF M1 (Qxx w) (xs u) (xs u) + (∑ j ∈ range nz, ∑ p ∈ range M1, z j * (2 * Qzx w j p) * xs u p + QF nz (Ym w) z z + (-∑ k ∈ range (nP + nH), ∑ p ∈ range M1, y k * (2 * Qpx w k p) * xs u p + ∑ k ∈ range (nP + nH), y k ^ 2)) := by
    unfold nI; generalize nP + nH = n; simp only [QF_eq, sum_range_add]; simp only [sum_range]; /-> n : ℕ  ⊢ (long) -/ simp [Qfull, z1, z2, z3, sq, sum_add_distrib, Numerics.kd, Fin.val_inj]
  have e3 : ∑ j ∈ range nz, ∑ p ∈ range M1, z j * (2 * Qzx w j p) * xs u p + 2 * ∑ j ∈ range nz, z j * ip (prim (z0 + j)) v = 2 * ∑ j ∈ range nz, z j * ip (prim (z0 + j) - aF w j) u := by
    rw [mul_sum, mul_sum, ← sum_add_distrib]; refine rcongr fun j _ => ?_
    --> j : ℕ;  x✝ : j < nz
    --> ⊢ … + 2 * (z j * (ip (prim (z0 + j))) v) = 2 * (z j * (ip (prim (z0 + j) - aF w j)) u)
    have : ∑ p ∈ range M1, Qzx w j p * xs u p = ip (prim (z0 + j)) b - ip (aF w j) u := by
      simp only [Qzx, sub_mul, sum_sub_distrib, ite_mul, zero_mul, rcut h.sizes.2.2.1, ← hb, aF, lc_l, lc_r, bF, Sz, PQ_eq, mul_comm (xs u _)]; /-> ⊢ ∑ x ∈ range M1, (∑ x_1 ∈ range nb, bc w x x_1 * (ip (prim (z0 + j))) (prim (b0 + x_1))) * xs u x - ∑ i ∈ range M, zoff w j i * xs u i = ∑ x ∈ range M1, (∑ a ∈ range nb, bc w x a * (ip (prim (z0 + j))) (gB a)) * xs u x - ∑ a ∈ range M, zoff w j a * (ip (phi a)) u -/ rfl
    simp only [mul_assoc, ← mul_sum, this, LinearMap.map_sub₂, congrArg (ip (prim (z0 + j))) hv, map_add]; /-> ⊢ z j * (2 * ((ip (prim (z0 + j))) b - (ip (aF w j)) u)) + 2 * (z j * (ip (prim (z0 + j))) v) = 2 * (z j * ((ip (prim (z0 + j))) b + (ip (prim (z0 + j))) v - (ip (aF w j)) u)) -/ ring
  have e4 : QF M1 (fun p q => if p < M ∧ q < M then hl w p q else 0) (xs u) (xs u) = QF M (hl w) (xs u) (xs u) := by
    simp only [QF_eq, ite_and, mul_ite, ite_mul, mul_zero, zero_mul, sum_ite_irrel, sum_const_zero, rcut h.sizes.2.2.1]
  have t := div_le_div_of_nonneg_right (trace_le M1 (fun p => rho p - fpF p) om (xs u) h.bm0.1) (show 0 ≤ 4 * param w 3 by positivity)
  --> t : (ip (LC' M1 (xs u) fun p => rho p - fpF p)) (LC' M1 (xs u) fun p => rho p - fpF p) / (4 * param w 3) ≤ (∑ p ∈ range M1, om p * (ip (rho p - fpF p)) (rho p - fpF p)) * ((QF M1 fun p q => kd p q / om p) (xs u)) (xs u) / (4 * param w 3)
  rw [← rhoTr_eq h, lc_sub] at t
  --> t : (ip (LC' M1 (xs u) rho - LC' M1 (xs u) fpF)) (LC' M1 (xs u) rho - LC' M1 (xs u) fpF) / (4 * param w 3) ≤ rhoTr * … / (4 * param w 3)
  rw [e1, e2, Qxx_eq h, RR_eq] at l
  simp only [QF_sub, QF_add, QF_mul, e4, QF_bil, lc_add, lc_sub, lc_smul, ← lc_op, hb] at l
  have c := coerce h v
  --> c : 0 ≤ (ip ((mulF VF) v)) v + top 0 * (ip v) v + top 1 * (kin v) v + ∑ k ∈ range nP, (pc k * (ip (prim (pidx k))) v) ^ 2
  have y4 := mul_le_mul_of_nonneg_right (h.leak.2.1 w w2) (sum_nonneg fun e (_ : e ∈ range nH) => sq_nonneg (ip (leak w e) u))
  --> y4 : 9 / 2 * mu w * ∑ i ∈ range nH, (ip (leak w i)) u ^ 2 ≤ param w 4 ^ 2 * ∑ i ∈ range nH, (ip (leak w i)) u ^ 2
  generalize ∑ e ∈ range nH, ip (leak w e) u ^ 2 = E at y4 ys ⊢
  --> E : ℝ;  y4 : 9 / 2 * mu w * E ≤ param w 4 ^ 2 * E
  --> ys : ∑ k ∈ range (nP + nH), y k ^ 2 = ∑ k ∈ range nP, (pc k * (ip (prim (pidx k))) v) ^ 2 + param w 4 ^ 2 * E
  --> ⊢ … + 9 / 2 * mu w * E ≤ …
  have y1 := young (Vop b - LC' M1 (xs u) (fF w)) v p1
  --> y1 : 0 ≤ eta w * (ip v) v + 2 * (ip (Vop b - LC' M1 (xs u) (fF w))) v + 1 / eta w * (ip (Vop b - LC' M1 (xs u) (fF w))) (Vop b - LC' M1 (xs u) (fF w))
  have y2 := young ((-1/2:ℝ) • (LC' M1 (xs u) rho - LC' M1 (xs u) fpF)) v p2
  --> y2 : 0 ≤ param w 3 * (ip v) v + 2 * (ip ((-1 / 2) • (LC' M1 (xs u) rho - LC' M1 (xs u) fpF))) v + 1 / param w 3 * (ip ((-1 / 2) • (LC' M1 (xs u) rho - LC' M1 (xs u) fpF))) ((-1 / 2) • (LC' M1 (xs u) rho - LC' M1 (xs u) fpF))
  have y3 := mul_le_mul_of_nonneg_left (VVb_le b) (one_div_pos.2 p1).le
  --> y3 : 1 / eta w * (ip (Vop b)) (Vop b) ≤ 1 / eta w * (VVb b) b
  generalize ∑ j ∈ range nz, z j * ip (prim (z0 + j) - aF w j) u = Z at e3 ⊢
  --> Z : ℝ
  --> e3 : ∑ j ∈ range nz, ∑ p ∈ range M1, z j * (2 * Qzx w j p) * xs u p + 2 * ∑ j ∈ range nz, z j * (ip (prim (z0 + j))) v = 2 * Z
  --> ⊢ … ≤ … + (2 * Z + ((QF nz (Ym w)) z) z)
  generalize xs u = x at l t y1 y2 e3 yt ⊢
  --> x : ℕ → ℝ
  --> t : (ip (LC' M1 x rho - LC' M1 x fpF)) (LC' M1 x rho - LC' M1 x fpF) / (4 * param w 3) ≤ rhoTr * ((QF M1 fun p q => kd p q / om p) x) x / (4 * param w 3)
  --> y1 : 0 ≤ eta w * (ip v) v + 2 * (ip (Vop b - LC' M1 x (fF w))) v + 1 / eta w * (ip (Vop b - LC' M1 x (fF w))) (Vop b - LC' M1 x (fF w))
  --> y2 : 0 ≤ param w 3 * (ip v) v + 2 * (ip ((-1 / 2) • (LC' M1 x rho - LC' M1 x fpF))) v + 1 / param w 3 * (ip ((-1 / 2) • (LC' M1 x rho - LC' M1 x fpF))) ((-1 / 2) • (LC' M1 x rho - LC' M1 x fpF))
  --> e3 : ∑ j ∈ range nz, ∑ p ∈ range M1, z j * (2 * Qzx w j p) * x p + … = 2 * Z
  --> yt : 2 * ∑ k ∈ range (nP + nH), y k ^ 2 = … + ∑ k ∈ range (nP + nH), ∑ p ∈ range M1, y k * (2 * Qpx w k p) * x p
  --> ⊢ ((QF M (hl w)) x) x + 1 / 2 * ((QF M1 (hmid w)) x) x + 9 / 2 * mu w * E ≤ … + 2 * (ip (LC' M1 x (LF w))) u - (ip (LC' M1 x rho)) u + (2 * Z + ((QF nz (Ym w)) z) z)
  have s : ip (Vop v) b = ip (Vop b) v := (ip_mul ..).trans (ip_comm ..)
  change 0 ≤ ip (Vop v) v + _ + _ + _ at c
  --> c : 0 ≤ (ip (Vop v)) v + top 0 * (ip v) v + top 1 * (kin v) v + …
  rw [show top 1 = kap w - th w by simp [th], show top 0 = param w 2 - eta w - th w * c2 - param w 3 by unfold eta; ring] at c
  --> c : 0 ≤ (ip (Vop v)) v + (param w 2 - eta w - th w * c2 - param w 3) * (ip v) v + (kap w - th w) * (kin v) v + …
  simp only [hv, map_add, map_sub, map_smul, LinearMap.add_apply, LinearMap.sub_apply, LinearMap.smul_apply, smul_eq_mul, ip_Tk, s, kin_comm v b, ip_comm v b, ip_comm (LC' M1 x (fF w)) (Vop b)] at l t y1 y2 ⊢
  --> t : ((ip (LC' M1 x rho)) (LC' M1 x rho) - (ip (LC' M1 x fpF)) (LC' M1 x rho) - ((ip (LC' M1 x rho)) (LC' M1 x fpF) - (ip (LC' M1 x fpF)) (LC' M1 x fpF))) / (4 * param w 3) ≤ …
  --> y1 : 0 ≤ eta w * (ip v) v + 2 * ((ip (Vop b)) v - (ip (LC' M1 x (fF w))) v) + 1 / eta w * ((ip (Vop b)) (Vop b) - (ip (Vop b)) (LC' M1 x (fF w)) - ((ip (Vop b)) (LC' M1 x (fF w)) - (ip (LC' M1 x (fF w))) (LC' M1 x (fF w))))
  --> y2 : 0 ≤ param w 3 * (ip v) v + 2 * (-1 / 2 * ((ip (LC' M1 x rho)) v - (ip (LC' M1 x fpF)) v)) + 1 / param w 3 * (-1 / 2 * (-1 / 2 * ((ip (LC' M1 x rho)) (LC' M1 x rho) - (ip (LC' M1 x fpF)) (LC' M1 x rho)) - -1 / 2 * ((ip (LC' M1 x rho)) (LC' M1 x fpF) - (ip (LC' M1 x fpF)) (LC' M1 x fpF))))
  --> ⊢ … ≤ kap w * ((kin b) b + (kin b) v + ((kin b) v + (kin v) v)) + ((ip (Vop b)) b + (ip (Vop b)) v + ((ip (Vop b)) v + (ip (Vop v)) v)) + param w 2 * ((ip b) b + (ip b) v + ((ip b) v + (ip v) v)) + 2 * ((ip (LC' M1 x (LF w))) b + (ip (LC' M1 x (LF w))) v) - ((ip (LC' M1 x rho)) b + (ip (LC' M1 x rho)) v) + (2 * Z + ((QF nz (Ym w)) z) z)
  linear_combination l + t + y1 + y2 + y3 + c + e3 + y4 + yt - ys

def opF (n : ℕ) (o : ℕ → ℕ → ℝ) : Op := ∑ p ∈ range n, ∑ q ∈ range n, o p q • (ip (phi q)).smulRight (phi p)
omit h in
lemma opF_eq (n o u) : opF n o u = LC' n (fun p => ∑ q ∈ range n, o p q * xs u q) phi := by simp [opF, LC', sum_smul, xs, mul_smul]
omit h in
lemma opF_ip (n o f g) : ip f (opF n o g) = QF n o (xs f) (xs g) := by
  rw [opF_eq, lc_r]; simp only [QF_eq, sum_mul, ip_comm f]; /-> ⊢ ∑ x ∈ range n, ∑ i ∈ range n, o x i * xs g i * (ip (phi x)) f = ∑ i ∈ range n, ∑ j ∈ range n, xs f i * o i j * xs g j -/ exact rcongr fun _ _ => rcongr fun _ _ => by unfold xs; /-> x✝² : x✝³ < n;  x✝ : x✝¹ < n  ⊢ o x✝³ x✝¹ * (ip (phi x✝¹)) g * (ip (phi x✝³)) f = (ip (phi x✝³)) f * o x✝³ x✝¹ * (ip (phi x✝¹)) g -/ ring
omit h in
lemma opF_sy {n s} {o : ℕ → ℕ → ℝ} (k : ∀ p < n, ∀ q < n, o q p = s * o p q) : Sy s (opF n o) := fun f g => by
  --> ⊢ (ip ((opF n o) f)) g = s * (ip f) ((opF n o) g)
  rw [ip_comm, opF_ip, opF_ip, ← QF_mul, QF_eq, QF_eq, sum_comm]; /-> ⊢ ∑ y ∈ range n, ∑ x ∈ range n, xs g x * o x y * xs f y = ∑ i ∈ range n, ∑ j ∈ range n, xs f i * (s * o i j) * xs g j -/ exact rcongr fun p a => rcongr fun q b => by rw [k p a q b]; /-> p : ℕ;  a : p < n;  q : ℕ;  b : q < n  ⊢ xs g q * (s * o p q) * xs f p = xs f p * (s * o p q) * xs g q -/ ring
lemma opF_le (o) (f u : Fn) : ip (f + opF M1 o u) (f + opF M1 o u) ≤ ip f f + 2 * QF M1 o (xs f) (xs u) + QF M1 (fun p q => ∑ r ∈ range M1, o r p * o r q) (xs u) (xs u) := by
  have : ip (opF M1 o u) (opF M1 o u) ≤ ∑ p ∈ range M1, (∑ q ∈ range M1, o p q * xs u q)^2 := by rw [opF_eq]; /-> ⊢ (ip (LC' M1 (fun p => ∑ q ∈ range M1, o p q * xs u q) phi)) (LC' M1 (fun p => ∑ q ∈ range M1, o p q * xs u q) phi) ≤ … -/ exact phi_bes h _
  rw [QF_sum, ← opF_ip]; simp only [QF_one, ← sq, map_add, LinearMap.add_apply, ip_comm _ f]; /-> ⊢ (ip f) f + (ip f) ((opF M1 o) u) + ((ip f) ((opF M1 o) u) + (ip ((opF M1 o) u)) ((opF M1 o) u)) ≤ (ip f) f + 2 * (ip f) ((opF M1 o) u) + ∑ x ∈ range M1, (∑ i ∈ range M1, o x i * xs u i) ^ 2 -/ linarith
lemma opF_G2 (S : St) {o : ℕ → ℕ → ℝ} (k : ∀ p < M1, ∀ q < M1, (p < M ∧ q < M) ∨ o p q = 0) :
    S.G2 (opF M1 o) (opF M1 o) = S4 fun a b c d : Fin M => o a c * o b d * S.G (phi a) (phi b) (phi c) (phi d) := by
  have e : ∀ x y, QF M1 o x y = QF M o x y := fun x y => by
    --> x y : ℕ → ℝ  ⊢ ((QF M1 o) x) y = ((QF M o) x) y
    rw [QF_congr (L := fun p q => if p < M ∧ q < M then o p q else 0) fun p a q b => by rcases k p a q b with k | k <;> simp [k]]
    --> ⊢ ((QF M1 fun p q => if p < M ∧ q < M then o p q else 0) x) y = ((QF M o) x) y
    simp only [QF_eq, ite_and, mul_ite, ite_mul, mul_zero, zero_mul, sum_ite_irrel, sum_const_zero, rcut h.sizes.2.2.1]
  rw [s23]; simp only [St.G2, opF_ip, e]; simp only [QF_eq, sum_mul]; simp only [mul_sum, S.X_sum, S.G_eq, ← S.X_mul]; simp only [sum_range]
  --> ⊢ (∑ i, ∑ i_1, ∑ i_2, ∑ i_3, S.X fun a b c d => xs a ↑i * o ↑i ↑i_1 * xs c ↑i_1 * (xs b ↑i_2 * o ↑i_2 ↑i_3 * xs d ↑i_3)) = S4 fun a b c d => S.X fun a_1 b_1 c_1 d_1 => o ↑a ↑b * o ↑c ↑d * ((ip a_1) (phi ↑a) * (ip b_1) (phi ↑c) * ((ip c_1) (phi ↑b) * (ip d_1) (phi ↑d)))
  refine s4c fun _ _ _ _ => ?_; congr; ext; simp only [xs, ip_comm (phi _)]; /-> x✝⁷ x✝⁶ x✝⁵ x✝⁴ : Fin M;  x✝³ x✝² x✝¹ x✝ : Fn  ⊢ (ip x✝³) (phi ↑x✝⁷) * o ↑x✝⁷ ↑x✝⁶ * (ip x✝¹) (phi ↑x✝⁶) * ((ip x✝²) (phi ↑x✝⁵) * o ↑x✝⁵ ↑x✝⁴ * (ip x✝) (phi ↑x✝⁴)) = o ↑x✝⁷ ↑x✝⁶ * o ↑x✝⁵ ↑x✝⁴ * ((ip x✝³) (phi ↑x✝⁷) * (ip x✝²) (phi ↑x✝⁵) * ((ip x✝¹) (phi ↑x✝⁶) * (ip x✝) (phi ↑x✝⁴))) -/ ring
lemma recover (w) {k} (hk : k < 3) (S : St) : S4 (fun a b c d : Fin M => (gAA k a c * gO k b d - gP k c a * gP k b d) * S.G (phi a) (phi b) (phi c) (phi d)) - 9 * ∑ e ∈ range nH, kd (gdir e) k * S.g (leak w e) (leak w e) ≤
    1/2 * ∑ t, ∑ p : Fin M, ∑ q : Fin M, (ip (phi p) ((Dk k + opF M1 (o1 w k)) (S.col t (phi q))) - sgn (S.sg t) * ip (phi q) ((Dk k + opF M1 (o1 w k)) (S.col t (phi p))))^2 := by
  have a : ∀ p u, ip (phi p) ((Dk k + opF M1 (o1 w k)) u) = ip (lk w k p + LC' M (gA k p) phi) u := fun p u => by
    --> p : ℕ;  u : Fn  ⊢ (ip (phi p)) ((Dk k + opF M1 (o1 w k)) u) = (ip (lk w k p + LC' M (gA k p) phi)) u
    have : ∀ r, Sp p r = xs (phi p) r := fun r => by simp only [Sp, phS_eq h, ← lc_r]; /-> r : ℕ  ⊢ (ip (phi p)) (LC' nb (ph r) gB) = xs (phi p) r -/ apply ip_comm
    rw [LinearMap.add_apply, map_add, opF_ip, QF_eq, sum_comm]
    --> ⊢ (ip (phi p)) ((Dk k) u) + ∑ y ∈ range M1, ∑ x ∈ range M1, xs (phi p) x * o1 w k x y * xs u y = …
    simp only [lk, LinearMap.map_add₂, LinearMap.map_sub₂, lc_l, gD, this, sub_mul, sum_sub_distrib, ite_mul, zero_mul, rcut h.sizes.2.2.1, sum_mul, ip_D, xs]; /-> ⊢ -(ip ((Dk k) (phi p))) u + ∑ y ∈ range M1, ∑ x ∈ range M1, (ip (phi x)) (phi p) * o1 w k x y * (ip (phi y)) u = ∑ x ∈ range M1, ∑ i ∈ range M1, (ip (phi i)) (phi p) * o1 w k i x * (ip (phi x)) u - ∑ i ∈ range M, gA k p i * (ip (phi i)) u - (ip ((Dk k) (phi p))) u + ∑ a ∈ range M, gA k p a * (ip (phi a)) u -/ ring
  have b : ∀ v l : Fn →ₗ[ℝ] ℝ, ∀ x : ℕ → ℝ, ∑ n ∈ range M, (∑ p ∈ range M, gL k n p * x p)^2 ≤ ∑ p ∈ range M, (x p + l (lk w k p))^2 + ∑ e ∈ range nH, kd (gdir e) k * l (leak w e) ^ 2 := fun _ l x => by
    --> x✝ l : Fn →ₗ[ℝ] ℝ;  x : ℕ → ℝ
    --> ⊢ ∑ n ∈ range M, (∑ p ∈ range M, gL k n p * x p) ^ 2 ≤ ∑ p ∈ range M, (x p + l (lk w k p)) ^ 2 + ∑ e ∈ range nH, kd (gdir e) k * l (leak w e) ^ 2
    have := psd_QF (h.leak.2.2 k hk) fun i => if i < M then x i else l (lk w k (i - M))
    --> this : 0 ≤ ((QF (M + M) fun i j => gBlock k i j) fun i => if i < M then x i else l (lk w k (i - M))) fun i => if i < M then x i else l (lk w k (i - M))
    have e : ∑ e ∈ range nH, kd (gdir e) k * l (leak w e) ^ 2 = QF M (gNN k) (fun p => l (lk w k p)) fun p => l (lk w k p) := by
      unfold gNN; rw [QF_sum]; refine rcongr fun e _ => ?_
      --> e : ℕ;  x✝ : e < nH
      --> ⊢ kd (gdir e) k * l (leak w e) ^ 2 = ((QF M fun p q => Numerics.kd (gdir e) k * (gN e p * gN e q)) fun p => l (lk w k p)) fun p => l (lk w k p)
      rw [QF_mul, QF_one, n_kd]; /-> ⊢ kd (gdir e) k * l (leak w e) ^ 2 = kd (gdir e) k * ((∑ i ∈ range M, gN e i * l (lk w k i)) * ∑ i ∈ range M, gN e i * l (lk w k i)) -/ by_cases c : gdir e = k <;> simp [c, kd, leak, lc_r, sq]
    rw [e, show ∑ n ∈ range M, (∑ p ∈ range M, gL k n p * x p)^2 = QF M (gO k) x x by unfold gO; rw [QF_sum]; /-> ⊢ … = ∑ k_1 ∈ range M, ((QF M fun p q => gL k k_1 p * gL k k_1 q) x) x -/ simp only [QF_one, sq]]
    --> ⊢ ((QF M (gO k)) x) x ≤ … + ((QF M (gNN k)) fun p => l (lk w k p)) fun p => l (lk w k p)
    simp only [QF_eq, sum_range_add] at this ⊢; simp only [sum_range] at this ⊢
    --> ⊢ ∑ i, ∑ i_1, x ↑i * gO k ↑i ↑i_1 * x ↑i_1 ≤ ∑ i, (x ↑i + l (lk w k ↑i)) ^ 2 + ∑ i, ∑ i_1, l (lk w k ↑i) * gNN k ↑i ↑i_1 * l (lk w k ↑i_1)
    simp [gBlock, Numerics.kd, Fin.val_inj, mul_add, add_mul, mul_sub, sub_mul, sum_add_distrib, sq] at this ⊢; /-> this : 0 ≤ ∑ x_1, x ↑x_1 * x ↑x_1 - ∑ x_1, ∑ x_2, x ↑x_1 * gO k ↑x_1 ↑x_2 * x ↑x_2 + ∑ x_1, x ↑x_1 * l (lk w k ↑x_1) + (∑ x_1, l (lk w k ↑x_1) * x ↑x_1 + (∑ x, l (lk w k ↑x) * l (lk w k ↑x) + ∑ x, ∑ x_1, l (lk w k ↑x) * gNN k ↑x ↑x_1 * l (lk w k ↑x_1)))  ⊢ … ≤ ∑ x_1, x ↑x_1 * x ↑x_1 + ∑ x_1, l (lk w k ↑x_1) * x ↑x_1 + (∑ x_1, x ↑x_1 * l (lk w k ↑x_1) + ∑ x, l (lk w k ↑x) * l (lk w k ↑x)) + … -/ linarith
  let L (n) := LC' M (gL k n) phi
  let A (n) := LC' M (gLA k n) phi
  have hA : ∀ n, LC' M (gL k n) (fun p => LC' M (gA k p) phi) = A n := fun n => (lc_lc ..).symm
  have c : ∀ t, ∑ m ∈ range M, ∑ n ∈ range M, (S.Pf t (A m) (L n) - S.Pf t (L m) (A n))^2 ≤ ∑ p ∈ range M, ∑ q ∈ range M, (S.Pf t (lk w k p + LC' M (gA k p) phi) (phi q) - S.Pf t (phi p) (lk w k q + LC' M (gA k q) phi))^2
      + 2 * ∑ e ∈ range nH, kd (gdir e) k * ∑ q ∈ range M, S.Pf t (leak w e) (phi q) ^ 2 := fun t => by
    --> t : Fin S.nb
    --> ⊢ ∑ m ∈ range M, ∑ n ∈ range M, (((S.Pf t) (A m)) (L n) - ((S.Pf t) (L m)) (A n)) ^ 2 ≤ ∑ p ∈ range M, ∑ q ∈ range M, (((S.Pf t) (lk w k p + LC' M (gA k p) phi)) (phi q) - ((S.Pf t) (phi p)) (lk w k q + LC' M (gA k q) phi)) ^ 2 + 2 * ∑ e ∈ range nH, kd (gdir e) k * ∑ q ∈ range M, ((S.Pf t) (leak w e)) (phi q) ^ 2
    have s1 := sum_le_sum fun q (_ : q ∈ range M) => b 0 ((S.Pf t).flip (phi q)) fun p => S.Pf t (LC' M (gA k p) phi) (phi q) - S.Pf t (phi p) (lk w k q + LC' M (gA k q) phi)
    have s2 := sum_le_sum fun m (_ : m ∈ range M) => b 0 (-S.Pf t (L m)) fun q => S.Pf t (A m) (phi q) - S.Pf t (L m) (LC' M (gA k q) phi)
    --> s2 : ∑ i ∈ range M, ∑ n ∈ range M, (∑ p ∈ range M, gL k n p * (((S.Pf t) (A i)) (phi p) - ((S.Pf t) (L i)) (LC' M (gA k p) phi))) ^ 2 ≤ ∑ i ∈ range M, (∑ p ∈ range M, (((S.Pf t) (A i)) (phi p) - ((S.Pf t) (L i)) (LC' M (gA k p) phi) + (-(S.Pf t) (L i)) (lk w k p)) ^ 2 + ∑ e ∈ range nH, kd (gdir e) k * (-(S.Pf t) (L i)) (leak w e) ^ 2)
    simp only [mul_sub, sum_sub_distrib, ← lc_l, hA] at s1; simp only [mul_sub, sum_sub_distrib, ← lc_r, hA] at s2
    --> s1 : ∑ x ∈ range M, ∑ x_1 ∈ range M, (((S.Pf t) (A x_1)) (phi x) - ((S.Pf t) (LC' M (gL k x_1) phi)) (lk w k x + LC' M (gA k x) phi)) ^ 2 ≤ ∑ i ∈ range M, (∑ p ∈ range M, (((S.Pf t) (LC' M (gA k p) phi)) (phi i) - ((S.Pf t) (phi p)) (lk w k i + LC' M (gA k i) phi) + ((LinearMap.flip (S.Pf t)) (phi i)) (lk w k p)) ^ 2 + ∑ e ∈ range nH, kd (gdir e) k * ((LinearMap.flip (S.Pf t)) (phi i)) (leak w e) ^ 2)
    --> s2 : ∑ x ∈ range M, ∑ x_1 ∈ range M, (((S.Pf t) (A x)) (LC' M (gL k x_1) phi) - ((S.Pf t) (L x)) (A x_1)) ^ 2 ≤ …
    rw [sum_add_distrib, sum_comm (t := range nH)] at s1 s2
    --> s1 : … ≤ ∑ x ∈ range M, ∑ p ∈ range M, (((S.Pf t) (LC' M (gA k p) phi)) (phi x) - ((S.Pf t) (phi p)) (lk w k x + LC' M (gA k x) phi) + ((LinearMap.flip (S.Pf t)) (phi x)) (lk w k p)) ^ 2 + ∑ y ∈ range nH, ∑ x ∈ range M, kd (gdir y) k * ((LinearMap.flip (S.Pf t)) (phi x)) (leak w y) ^ 2
    --> s2 : … ≤ ∑ x ∈ range M, ∑ p ∈ range M, (((S.Pf t) (A x)) (phi p) - ((S.Pf t) (L x)) (LC' M (gA k p) phi) + (-(S.Pf t) (L x)) (lk w k p)) ^ 2 + ∑ y ∈ range nH, ∑ x ∈ range M, kd (gdir y) k * (-(S.Pf t) (L x)) (leak w y) ^ 2
    have fin : ∀ a b c b' d e d' f : ℝ, a ≤ b + c → b' ≤ d + e → b = b' → d = d' → e = f → c ≤ f → a ≤ d' + 2 * f := by intros; /-> a✝⁶ b✝ c✝ b'✝ d✝ e✝ d'✝ f✝ : ℝ;  a✝⁵ : a✝⁶ ≤ b✝ + c✝;  a✝⁴ : b'✝ ≤ d✝ + e✝;  a✝³ : b✝ = b'✝;  a✝² : d✝ = d'✝;  a✝¹ : e✝ = f✝;  a✝ : c✝ ≤ f✝  ⊢ a✝⁶ ≤ d'✝ + 2 * f✝ -/ linarith
    refine fin _ _ _ _ _ _ _ _ s2 s1 ?_ ?_ (by simp only [mul_sum]; rfl) (sum_le_sum fun e _ => ?_)
    --> ⊢ ∑ x ∈ range M, ∑ p ∈ range M, (((S.Pf t) (A x)) (phi p) - ((S.Pf t) (L x)) (LC' M (gA k p) phi) + (-(S.Pf t) (L x)) (lk w k p)) ^ 2 = ∑ x ∈ range M, ∑ x_1 ∈ range M, (((S.Pf t) (A x_1)) (phi x) - ((S.Pf t) (LC' M (gL k x_1) phi)) (lk w k x + LC' M (gA k x) phi)) ^ 2
    · rw [sum_comm]; /-> ⊢ ∑ y ∈ range M, ∑ x ∈ range M, (((S.Pf t) (A x)) (phi y) - ((S.Pf t) (L x)) (LC' M (gA k y) phi) + (-(S.Pf t) (L x)) (lk w k y)) ^ 2 = … -/ exact rcongr fun _ _ => rcongr fun _ _ => by simp only [map_add, LinearMap.neg_apply, L]; /-> x✝² : x✝³ < M;  x✝ : x✝¹ < M  ⊢ (((S.Pf t) (A x✝¹)) (phi x✝³) - ((S.Pf t) (LC' M (gL k x✝¹) phi)) (LC' M (gA k x✝³) phi) + -((S.Pf t) (LC' M (gL k x✝¹) phi)) (lk w k x✝³)) ^ 2 = (((S.Pf t) (A x✝¹)) (phi x✝³) - (((S.Pf t) (LC' M (gL k x✝¹) phi)) (lk w k x✝³) + ((S.Pf t) (LC' M (gL k x✝¹) phi)) (LC' M (gA k x✝³) phi))) ^ 2 -/ ring
    --> ⊢ ∑ x ∈ range M, ∑ p ∈ range M, (((S.Pf t) (LC' M (gA k p) phi)) (phi x) - ((S.Pf t) (phi p)) (lk w k x + LC' M (gA k x) phi) + ((LinearMap.flip (S.Pf t)) (phi x)) (lk w k p)) ^ 2 = …
    · rw [sum_comm]; /-> ⊢ ∑ y ∈ range M, ∑ x ∈ range M, (((S.Pf t) (LC' M (gA k y) phi)) (phi x) - ((S.Pf t) (phi y)) (lk w k x + LC' M (gA k x) phi) + ((LinearMap.flip (S.Pf t)) (phi x)) (lk w k y)) ^ 2 = … -/ exact rcongr fun _ _ => rcongr fun _ _ => by simp only [LinearMap.map_add₂, LinearMap.flip_apply]; /-> x✝² : x✝³ < M;  x✝ : x✝¹ < M  ⊢ (((S.Pf t) (LC' M (gA k x✝³) phi)) (phi x✝¹) - ((S.Pf t) (phi x✝³)) (lk w k x✝¹ + LC' M (gA k x✝¹) phi) + ((S.Pf t) (lk w k x✝³)) (phi x✝¹)) ^ 2 = (((S.Pf t) (lk w k x✝³)) (phi x✝¹) + ((S.Pf t) (LC' M (gA k x✝³) phi)) (phi x✝¹) - ((S.Pf t) (phi x✝³)) (lk w k x✝¹ + LC' M (gA k x✝¹) phi)) ^ 2 -/ ring
    --> e : ℕ;  x✝ : e ∈ range nH  ⊢ ∑ x ∈ range M, kd (gdir e) k * (-(S.Pf t) (L x)) (leak w e) ^ 2 ≤ …
    rw [← mul_sum]; refine mul_le_mul_of_nonneg_left ?_ (by unfold kd; /-> ⊢ 0 ≤ if gdir e = k then 1 else 0 -/ positivity)
    --> ⊢ ∑ i ∈ range M, (-(S.Pf t) (L i)) (leak w e) ^ 2 ≤ ∑ q ∈ range M, ((S.Pf t) (leak w e)) (phi q) ^ 2
    have := b 0 0 fun q => S.Pf t (leak w e) (phi q)
    --> this : ∑ n ∈ range M, (∑ p ∈ range M, gL k n p * ((S.Pf t) (leak w e)) (phi p)) ^ 2 ≤ ∑ p ∈ range M, (((S.Pf t) (leak w e)) (phi p) + 0 (lk w k p)) ^ 2 + ∑ e ∈ range nH, kd (gdir e) k * 0 (leak w e) ^ 2
    simp only [LinearMap.neg_apply, S.Pf_par t (leak w e) (L _), neg_sq, mul_pow, sq (sgn _), sgn_sq, one_mul]; /-> ⊢ ∑ x ∈ range M, ((S.Pf t) (leak w e)) (L x) ^ 2 ≤ ∑ q ∈ range M, ((S.Pf t) (leak w e)) (phi q) ^ 2 -/ simpa [← lc_r] using this
  have d : ∀ t, ∑ m ∈ range M, ∑ n ∈ range M, (S.Pf t (A m) (L n) - S.Pf t (L m) (A n))^2 = 2 * S4 (fun a b c d : Fin M => (gAA k a c * gO k b d - gP k c a * gP k b d) * (S.Pf t (phi a) (phi b) * S.Pf t (phi c) (phi d))) := fun t => by
    --> t : Fin S.nb
    --> ⊢ ∑ m ∈ range M, ∑ n ∈ range M, (((S.Pf t) (A m)) (L n) - ((S.Pf t) (L m)) (A n)) ^ 2 = 2 * S4 fun a b c d => … * (((S.Pf t) (phi ↑a)) (phi ↑b) * ((S.Pf t) (phi ↑c)) (phi ↑d))
    have s : ∑ m ∈ range M, ∑ n ∈ range M, S.Pf t (L m) (A n) ^ 2 = ∑ m ∈ range M, ∑ n ∈ range M, S.Pf t (A m) (L n) ^ 2 := by
      rw [sum_comm]; /-> ⊢ ∑ y ∈ range M, ∑ x ∈ range M, ((S.Pf t) (L x)) (A y) ^ 2 = … -/ exact rcongr fun m _ => rcongr fun n _ => by rw [S.Pf_par t (A m), mul_pow, sq (sgn _), sgn_sq, one_mul]
    trans 2 * ∑ m ∈ range M, ∑ n ∈ range M, (S.Pf t (A m) (L n) * S.Pf t (A m) (L n) - S.Pf t (A m) (L n) * S.Pf t (L m) (A n))
    --> ⊢ … = 2 * ∑ m ∈ range M, ∑ n ∈ range M, (((S.Pf t) (A m)) (L n) * ((S.Pf t) (A m)) (L n) - ((S.Pf t) (A m)) (L n) * ((S.Pf t) (L m)) (A n))
    · simp only [sub_sq, sum_add_distrib, sum_sub_distrib, s, mul_assoc, ← mul_sum, ← sq]; /-> ⊢ ∑ x ∈ range M, ∑ x_1 ∈ range M, ((S.Pf t) (A x)) (L x_1) ^ 2 - 2 * ∑ i ∈ range M, ∑ i_1 ∈ range M, ((S.Pf t) (A i)) (L i_1) * ((S.Pf t) (L i)) (A i_1) + ∑ m ∈ range M, ∑ n ∈ range M, ((S.Pf t) (A m)) (L n) ^ 2 = 2 * (∑ x ∈ range M, ∑ x_1 ∈ range M, ((S.Pf t) (A x)) (L x_1) ^ 2 - ∑ x ∈ range M, ∑ x_1 ∈ range M, ((S.Pf t) (A x)) (L x_1) * ((S.Pf t) (L x)) (A x_1)) -/ ring
    --> ⊢ 2 * ∑ m ∈ range M, ∑ n ∈ range M, (((S.Pf t) (A m)) (L n) * ((S.Pf t) (A m)) (L n) - ((S.Pf t) (A m)) (L n) * ((S.Pf t) (L m)) (A n)) = …
    congr 1; simp only [A, L, ← QF_bil, QF_eq]
    --> ⊢ ∑ x ∈ range M, ∑ x_1 ∈ range M, ((∑ i ∈ range M, ∑ j ∈ range M, gLA k x i * ((S.Pf t) (phi i)) (phi j) * gL k x_1 j) * ∑ i ∈ range M, ∑ j ∈ range M, gLA k x i * ((S.Pf t) (phi i)) (phi j) * gL k x_1 j - (∑ i ∈ range M, ∑ j ∈ range M, gLA k x i * ((S.Pf t) (phi i)) (phi j) * gL k x_1 j) * ∑ i ∈ range M, ∑ j ∈ range M, gL k x i * ((S.Pf t) (phi i)) (phi j) * gLA k x_1 j) = …
    simp only [fun x y : ℕ → ℝ => show ∑ i ∈ range M, ∑ j ∈ range M, x i * S.Pf t (phi i) (phi j) * y j = ∑ i : Fin M, ∑ j : Fin M, x i * S.Pf t (phi i) (phi j) * y j by simp only [sum_range], gAA, gO, gP, sum_mul]
    simp only [mul_sum, sum_mul, ← sum_sub_distrib, sum_comm (γ := ℕ) (α := Fin M)]
    exact s4c fun _ _ _ _ => rcongr fun _ _ => rcongr fun _ _ => by ring
  have e := sum_le_sum fun t (_ : t ∈ univ) => c t
  --> e : ∑ i, ∑ m ∈ range M, ∑ n ∈ range M, (((S.Pf i) (A m)) (L n) - ((S.Pf i) (L m)) (A n)) ^ 2 ≤ ∑ i, (∑ p ∈ range M, ∑ q ∈ range M, (((S.Pf i) (lk w k p + LC' M (gA k p) phi)) (phi q) - ((S.Pf i) (phi p)) (lk w k q + LC' M (gA k q) phi)) ^ 2 + 2 * ∑ e ∈ range nH, kd (gdir e) k * ∑ q ∈ range M, ((S.Pf i) (leak w e)) (phi q) ^ 2)
  have f := sum_le_sum fun e (_ : e ∈ range nH) => mul_le_mul_of_nonneg_left (S.contract (phi_bes' h) (leak w e)) (show 0 ≤ kd (gdir e) k by unfold kd; positivity)
  --> f : ∑ i ∈ range nH, kd (gdir i) k * ∑ q, S.G (leak w i) (phi ↑q) (leak w i) (phi ↑q) ≤ ∑ i ∈ range nH, kd (gdir i) k * (9 * S.g (leak w i) (leak w i))
  simp only [d] at e; simp only [sum_add_distrib, ← mul_sum, S4, sum_range (n := M), sum_comm (γ := Fin S.nb) (α := Fin M), sum_comm (γ := Fin S.nb) (α := ℕ)] at e
  --> e : 2 * ∑ x, ∑ x_1, ∑ x_2, ∑ x_3, (gAA k ↑x ↑x_2 * gO k ↑x_1 ↑x_3 - gP k ↑x_2 ↑x * gP k ↑x_1 ↑x_3) * ∑ i, ((S.Pf i) (phi ↑x)) (phi ↑x_1) * ((S.Pf i) (phi ↑x_2)) (phi ↑x_3) ≤ ∑ x, ∑ y, ∑ x_1, (((S.Pf x_1) (lk w k ↑x + LC' M (gA k ↑x) phi)) (phi ↑y) - ((S.Pf x_1) (phi ↑x)) (lk w k ↑y + LC' M (gA k ↑y) phi)) ^ 2 + 2 * ∑ x ∈ range nH, kd (gdir x) k * ∑ y, ∑ x_1, ((S.Pf x_1) (leak w x)) (phi ↑y) ^ 2
  simp only [St.G, ← sq, mul_left_comm _ (9:ℝ), ← mul_sum] at f
  --> f : ∑ x ∈ range nH, kd (gdir x) k * ∑ q, ∑ x_1, ((S.Pf x_1) (leak w x)) (phi ↑q) ^ 2 ≤ 9 * ∑ i ∈ range nH, kd (gdir i) k * S.g (leak w i) (leak w i)
  simp only [a, S.col_ip, ← S.Pf_par, S4, St.G, sum_comm (γ := Fin S.nb) (α := Fin M)]; /-> ⊢ ∑ a, ∑ b, ∑ c, ∑ d, … * ∑ t, ((S.Pf t) (phi ↑a)) (phi ↑b) * ((S.Pf t) (phi ↑c)) (phi ↑d) - … ≤ 1 / 2 * ∑ x, ∑ y, ∑ x_1, (((S.Pf x_1) (lk w k ↑x + LC' M (gA k ↑x) phi)) (phi ↑y) - ((S.Pf x_1) (phi ↑x)) (lk w k ↑y + LC' M (gA k ↑y) phi)) ^ 2 -/ linarith
lemma squares {w} (w2 : w < 2) (S : St) (sp : ∀ p : Fin M, phi p ∈ Submodule.span ℝ (Set.range S.e)) :
    1/2 * (mu w * S4 (fun a b c d : Fin M => KW a b c d * S.G (phi a) (phi b) (phi c) (phi d))) - 9/2 * mu w * ∑ t, ∑ e ∈ range nH, ip (leak w e) (S.u t) ^ 2 +
    ∑ t, (2 * ip (LC' M1 (xs (S.u t)) (LF w)) (S.u t) - ip (LC' M1 (xs (S.u t)) rho) (S.u t) - 1/2 * QF M1 (hmid w) (xs (S.u t)) (xs (S.u t)) - (lam w + 10 * mu w) * kin (S.u t) (S.u t))
      + 1/2 * S4 (fun a b c d : Fin M => Kron w a b c d * S.G (phi a) (phi b) (phi c) (phi d))
      ≤ lam w * S.Ko + 1/2 * ∑ m ∈ range nm, (S.G2 (gop m) (gop m) + ∑ t, ip (gop m (S.u t)) (gop m (S.u t))) := by
  obtain ⟨m0, n0, -⟩ := h.param w w2
  --> m0 : 0 ≤ mu w;  n0 : 0 < nuu w
  have o := h.ops w w2
  --> o : ∀ s < 4, ∀ k < 3, ∀ p < M1, ∀ q < M1, (ops w s k q p = if s < 2 then -ops w s k p q else ops w s k p q) ∧ (s = 3 ∨ p < M ∧ q < M ∨ ops w s k p q = 0)
  let O (s k) := opF M1 (ops w s k)
  let B (m) := opF M1 (Bm m)
  let N (A : Op) (u : Fn) := ip (A u) (A u)
  have sB : ∀ m, Sy (-1) (B m) := fun m => opF_sy fun p _ q _ => by simp [Bm]
  obtain ⟨R, hR⟩ : ∃ R : ℕ → ℝ, ∀ k, S4 (fun a b c d : Fin M => (gAA k a c * gO k b d - gP k c a * gP k b d) * S.G (phi a) (phi b) (phi c) (phi d)) - 9 * ∑ e ∈ range nH, kd (gdir e) k * S.g (leak w e) (leak w e) = R k := ⟨_, fun _ => rfl⟩
  have a0 : ∑ k ∈ range 3, R k = S4 (fun a b c d : Fin M => KW a b c d * S.G (phi a) (phi b) (phi c) (phi d)) - 9 * ∑ t, ∑ e ∈ range nH, ip (leak w e) (S.u t) ^ 2 := by
    simp only [← hR]; rw [sum_sub_distrib, ← mul_sum]; congr 1; /-> ⊢ (∑ x ∈ range 3, S4 fun a b c d => (gAA x ↑a ↑c * gO x ↑b ↑d - gP x ↑c ↑a * gP x ↑b ↑d) * …) = S4 fun a b c d => KW ↑a ↑b ↑c ↑d * S.G (phi ↑a) (phi ↑b) (phi ↑c) (phi ↑d) -/ simp only [S4, KW, sum_mul, sum_comm (γ := ℕ) (α := Fin M)]
    --> ⊢ 9 * ∑ i ∈ range 3, ∑ e ∈ range nH, kd (gdir e) i * S.g (leak w e) (leak w e) = …
    rw [sum_comm, sum_comm (s := univ)]; /-> ⊢ 9 * ∑ y ∈ range nH, ∑ x ∈ range 3, kd (gdir y) x * S.g (leak w y) (leak w y) = 9 * ∑ y ∈ range nH, ∑ x, (ip (leak w y)) (S.u x) ^ 2 -/ exact congrArg _ (rcongr fun e he => by simp [kd, h.leak.1 e he, St.g, sq])
  have lin : ∀ (r : ℝ) (a b : ℕ → ℕ → ℝ), r • opF M1 a + opF M1 b = opF M1 fun p q => r * a p q + b p q := fun r a b => by simp only [opF, add_smul, sum_add_distrib, smul_sum, mul_smul]
  have l1 : ∀ k, (1:ℝ) • O 0 k + O 3 k = opF M1 (o1 w k) := fun k => by simp only [O, lin, one_mul]; /-> k : ℕ  ⊢ (opF M1 fun p q => ops w 0 k p q + ops w 3 k p q) = opF M1 (o1 w k) -/ rfl
  have a1 : ∀ k ∈ range 3, mu w * R k + ∑ s ∈ range 3, kw w s * S.G2 (O s k) (O s k) - lam w * S.X (fun a b c d => ip (Dk k a) c * ip b (Dk k d)) ≤
      ∑ t, (9 * mu w * N (Dk k + (1:ℝ) • O 0 k + O 3 k) (S.u t) + mu w * N (O 1 k + O 3 k) (S.u t) + nuu w * N (Dk k + (mu w / nuu w) • O 0 k + O 2 k) (S.u t)) := fun k hk => by
    --> k : ℕ;  hk : k ∈ range 3
    --> ⊢ (mu w * R k + ∑ s ∈ range 3, kw w s * S.G2 (O s k) (O s k) - lam w * S.X fun a b c d => (ip ((Dk k) a)) c * (ip b) ((Dk k) d)) ≤ ∑ t, (9 * mu w * N (Dk k + 1 • O 0 k + O 3 k) (S.u t) + mu w * N (O 1 k + O 3 k) (S.u t) + nuu w * N (Dk k + (mu w / nuu w) • O 0 k + O 2 k) (S.u t))
    rw [mem_range] at hk
    --> hk : k < 3
    have sa : ∀ s < 2, Sy (-1) (O s k) := fun s hs => opF_sy fun p a q b => by simp [(o s (by omega) k hk p a q b).1, hs]
    have ss : ∀ s < 4, ¬ s < 2 → Sy 1 (O s k) := fun s hs l => opF_sy fun p a q b => by simp only [(o s hs k hk p a q b).1, l, if_false, one_mul]
    have i0 := recover h w hk S
    --> i0 : (S4 fun a b c d => (gAA k ↑a ↑c * gO k ↑b ↑d - gP k ↑c ↑a * gP k ↑b ↑d) * S.G (phi ↑a) (phi ↑b) (phi ↑c) (phi ↑d)) - 9 * ∑ e ∈ range nH, kd (gdir e) k * S.g (leak w e) (leak w e) ≤ 1 / 2 * ∑ t, ∑ p, ∑ q, ((ip (phi ↑p)) ((Dk k + opF M1 (o1 w k)) (S.col t (phi ↑q))) - sgn (S.sg t) * (ip (phi ↑q)) ((Dk k + opF M1 (o1 w k)) (S.col t (phi ↑p)))) ^ 2
    rw [hR, ← l1, ← add_assoc] at i0
    --> i0 : R k ≤ 1 / 2 * ∑ t, ∑ p, ∑ q, ((ip (phi ↑p)) ((Dk k + 1 • O 0 k + O 3 k) (S.col t (phi ↑q))) - sgn (S.sg t) * (ip (phi ↑q)) ((Dk k + 1 • O 0 k + O 3 k) (S.col t (phi ↑p)))) ^ 2
    have i1 := mul_le_mul_of_nonneg_left ((add_le_add le_rfl i0).trans (S.ptype (phi_bes' h) sp ((sy_D k).add ((sa 0 (by omega)).smul 1)) (ss 3 (by omega) (by omega)))) m0
    --> i1 : mu w * (S.G2 (O 3 k) (O 3 k) - S.G2 (Dk k + 1 • O 0 k) (Dk k + 1 • O 0 k) + R k) ≤ mu w * (9 * ∑ t, (ip ((Dk k + 1 • O 0 k + O 3 k) (S.u t))) ((Dk k + 1 • O 0 k + O 3 k) (S.u t)))
    have i2 := mul_le_mul_of_nonneg_left (S.gtype (sa 1 (by omega)) (ss 3 (by omega) (by omega))) m0
    --> i2 : mu w * (S.G2 (O 1 k) (O 1 k) - S.G2 (O 3 k) (O 3 k)) ≤ mu w * ∑ t, (ip ((O 1 k + O 3 k) (S.u t))) ((O 1 k + O 3 k) (S.u t))
    have i3 := mul_le_mul_of_nonneg_left (S.gtype ((sy_D k).add ((sa 0 (by omega)).smul (mu w / nuu w))) (ss 2 (by omega) (by omega))) n0.le
    --> i3 : nuu w * (S.G2 (Dk k + (mu w / nuu w) • O 0 k) (Dk k + (mu w / nuu w) • O 0 k) - S.G2 (O 2 k) (O 2 k)) ≤ nuu w * ∑ t, (ip ((Dk k + (mu w / nuu w) • O 0 k + O 2 k) (S.u t))) ((Dk k + (mu w / nuu w) • O 0 k + O 2 k) (S.u t))
    have : S.X (fun a b c d => ip (Dk k a) c * ip b (Dk k d)) = -1 * S.G2 (Dk k) (Dk k) := by simp only [St.G2, sy_D k _ _, mul_assoc, S.X_mul]
    rw [S.G2_exp] at i1 i3; simp only [sum_add_distrib, ← mul_sum, N]
    --> i1 : mu w * (S.G2 (O 3 k) (O 3 k) - (S.G2 (Dk k) (Dk k) + 2 * 1 * S.G2 (Dk k) (O 0 k) + 1 ^ 2 * S.G2 (O 0 k) (O 0 k)) + R k) ≤ …
    --> i3 : nuu w * (S.G2 (Dk k) (Dk k) + 2 * (mu w / nuu w) * S.G2 (Dk k) (O 0 k) + (mu w / nuu w) ^ 2 * S.G2 (O 0 k) (O 0 k) - S.G2 (O 2 k) (O 2 k)) ≤ …
    --> ⊢ … ≤ 9 * mu w * ∑ i, (ip ((Dk k + 1 • O 0 k + O 3 k) (S.u i))) ((Dk k + 1 • O 0 k + O 3 k) (S.u i)) + mu w * ∑ i, (ip ((O 1 k + O 3 k) (S.u i))) ((O 1 k + O 3 k) (S.u i)) + nuu w * ∑ i, (ip (… (S.u i))) ((Dk k + (mu w / nuu w) • O 0 k + O 2 k) (S.u i))
    refine le_trans (le_of_eq ?_) ((add_le_add (add_le_add i1 i2) i3).trans_eq (by ring))
    --> ⊢ … = mu w * (S.G2 (O 3 k) (O 3 k) - (S.G2 (Dk k) (Dk k) + 2 * 1 * S.G2 (Dk k) (O 0 k) + 1 ^ 2 * S.G2 (O 0 k) (O 0 k)) + R k) + mu w * (S.G2 (O 1 k) (O 1 k) - S.G2 (O 3 k) (O 3 k)) + nuu w * (S.G2 (Dk k) (Dk k) + 2 * (mu w / nuu w) * S.G2 (Dk k) (O 0 k) + (mu w / nuu w) ^ 2 * S.G2 (O 0 k) (O 0 k) - S.G2 (O 2 k) (O 2 k))
    rw [this, sum3, show lam w = nuu w - mu w by simp [nuu]]; simp [kw]; field_simp; ring
  have a2 : ∀ m ∈ range nm, S.G2 (B m) (B m) - (S.G2 (gop m) (gop m) + ∑ t, N (gop m) (S.u t)) ≤ ∑ t, (N (B m + gop m) (S.u t) - N (gop m) (S.u t)) := fun m _ => by
    --> m : ℕ;  x✝ : m ∈ range nm
    --> ⊢ S.G2 (B m) (B m) - (S.G2 (gop m) (gop m) + ∑ t, N (gop m) (S.u t)) ≤ ∑ t, (N (B m + gop m) (S.u t) - N (gop m) (S.u t))
    have := S.gtype (sB m) (B := gop m) fun f g => by simp only [ip_eq, gop_apply, one_mul]; congr 1; ext; /-> f g : Fn;  x✝ : Space  ⊢ gfun m x✝ * f x✝ * g x✝ = f x✝ * (gfun m x✝ * g x✝) -/ ring
    --> this : S.G2 (B m) (B m) - S.G2 (gop m) (gop m) ≤ ∑ t, (ip ((B m + gop m) (S.u t))) ((B m + gop m) (S.u t))
    rw [sum_sub_distrib]; simp only [N]; /-> ⊢ S.G2 (B m) (B m) - (S.G2 (gop m) (gop m) + ∑ x, (ip ((gop m) (S.u x))) ((gop m) (S.u x))) ≤ ∑ x, (ip ((B m + gop m) (S.u x))) ((B m + gop m) (S.u x)) - ∑ x, (ip ((gop m) (S.u x))) ((gop m) (S.u x)) -/ linarith
  have a3 : ∀ u, ∑ k ∈ range 3, (9 * mu w * N (Dk k + (1:ℝ) • O 0 k + O 3 k) u + mu w * N (O 1 k + O 3 k) u + nuu w * N (Dk k + (mu w / nuu w) • O 0 k + O 2 k) u) + ∑ m ∈ range nm, (N (B m + gop m) u - N (gop m) u) ≤
      -2 * (2 * ip (LC' M1 (xs u) (LF w)) u - ip (LC' M1 (xs u) rho) u - 1/2 * QF M1 (hmid w) (xs u) (xs u) - (lam w + 10 * mu w) * kin u u) := fun u => by
    --> u : Fn
    --> ⊢ ∑ k ∈ range 3, (9 * mu w * N (Dk k + 1 • O 0 k + O 3 k) u + mu w * N (O 1 k + O 3 k) u + nuu w * N (Dk k + (mu w / nuu w) • O 0 k + O 2 k) u) + ∑ m ∈ range nm, (N (B m + gop m) u - N (gop m) u) ≤ -2 * (2 * (ip (LC' M1 (xs u) (LF w))) u - (ip (LC' M1 (xs u) rho)) u - 1 / 2 * ((QF M1 (hmid w)) (xs u)) (xs u) - (lam w + 10 * mu w) * (kin u) u)
    have l2 : ∀ k, O 1 k + O 3 k = opF M1 (o2 w k) := fun k => by rw [← one_smul ℝ (O 1 k)]; simp only [O, lin, one_mul]; /-> k : ℕ  ⊢ (opF M1 fun p q => ops w 1 k p q + ops w 3 k p q) = opF M1 (o2 w k) -/ rfl
    have l3 : ∀ k, (mu w / nuu w) • O 0 k + O 2 k = opF M1 (o3 w k) := fun k => lin ..
    obtain ⟨Q, hQ⟩ : ∃ Q : (ℕ → ℕ → ℝ) → ℝ, ∀ o, QF M1 (fun p q => ∑ r ∈ range M1, o r p * o r q) (xs u) (xs u) = Q o := ⟨_, fun _ => rfl⟩
    have q : QF M1 (hmid w) (xs u) (xs u) = ∑ k ∈ range 3, (9 * mu w * Q (o1 w k) + mu w * Q (o2 w k) + nuu w * Q (o3 w k)) + ∑ m ∈ range nm, Q (Bm m) := by
      unfold hmid; rw [QF_add, QF_sum, QF_sum]; /-> ⊢ ∑ k ∈ range 3, ((QF M1 fun p q => 9 * mu w * ∑ r ∈ range M1, o1 w k r p * o1 w k r q + mu w * ∑ r ∈ range M1, o2 w k r p * o2 w k r q + nuu w * ∑ r ∈ range M1, o3 w k r p * o3 w k r q) (xs u)) (xs u) + ∑ k ∈ range nm, ((QF M1 fun p q => ∑ r ∈ range M1, Bm k r p * Bm k r q) (xs u)) (xs u) = … -/ simp only [QF_add, QF_mul, hQ]
    have r1 : ip (LC' M1 (xs u) (LF w)) u = -∑ k ∈ range 3, (9 * mu w * QF M1 (o1 w k) (xs (Dk k u)) (xs u) + nuu w * QF M1 (o3 w k) (xs (Dk k u)) (xs u)) / 2 := by
      rw [lc_l]; simp only [LF, LinearMap.map_sum₂, mul_sum]; rw [sum_comm, ← sum_neg_distrib]; refine rcongr fun k hk => ?_
      --> k : ℕ;  hk : k < 3
      --> ⊢ ∑ x ∈ range M1, xs u x * (ip (LC' nb (lc w x k) fun a => Gen (k + 1) (b0 + a))) u = -(… / 2)
      have : ∀ p, LC' nb (lc w p k) (fun a => Gen (k+1) (b0 + a)) = Dk k (LC' M1 (xi w k · p) phi) := fun p => by
        --> p : ℕ
        --> ⊢ (LC' nb (lc w p k) fun a => Gen (k + 1) (b0 + a)) = (Dk k) (LC' M1 (fun x => xi w k x p) phi)
        unfold phi; rw [← lc_lc, lc_op]; simp [Gen, show k + 1 < 4 by omega]; /-> ⊢ (LC' nb (lc w p k) fun a => (Dk k) (prim (b0 + a))) = LC' nb (fun a => ∑ r ∈ range M1, xi w k r p * ph r a) fun a => (Dk k) (gB a) -/ rfl
      simp only [this, sy_D k _ _, lc_l, ← QF_mul, ← QF_add]; rw [QF_eq, sum_comm]
      --> ⊢ ∑ x ∈ range M1, xs u x * (-1 * ∑ a ∈ range M1, xi w k a x * (ip (phi a)) ((Dk k) u)) = -((∑ y ∈ range M1, ∑ x ∈ range M1, xs ((Dk k) u) x * (9 * mu w * o1 w k x y + nuu w * o3 w k x y) * xs u y) / 2)
      simp only [mul_sum, sum_div, ← sum_neg_distrib]; /-> ⊢ ∑ x ∈ range M1, ∑ i ∈ range M1, xs u x * (-1 * (xi w k i x * (ip (phi i)) ((Dk k) u))) = ∑ x ∈ range M1, ∑ x_1 ∈ range M1, -(xs ((Dk k) u) x_1 * (9 * mu w * o1 w k x_1 x + nuu w * o3 w k x_1 x) * xs u x / 2) -/ exact rcongr fun _ _ => rcongr fun _ _ => by simp only [xi, xs]; /-> x✝² : x✝³ < M1;  x✝ : x✝¹ < M1  ⊢ (ip (phi x✝³)) u * (-1 * ((9 * mu w * o1 w k x✝¹ x✝³ + nuu w * o3 w k x✝¹ x✝³) / 2 * (ip (phi x✝¹)) ((Dk k) u))) = -((ip (phi x✝¹)) ((Dk k) u) * (9 * mu w * o1 w k x✝¹ x✝³ + nuu w * o3 w k x✝¹ x✝³) * (ip (phi x✝³)) u / 2) -/ ring
    have r2 : ip (LC' M1 (xs u) rho) u = ∑ m ∈ range nm, ip (gop m u) (B m u) := by
      have z : ∀ m, ip u (B m u) = 0 := fun m => by linarith [sB m u u, ip_comm u (B m u)]
      have g : ∀ m, ip (gop m u) (B m u) = ∑ j ∈ range nJ, Lm m j * ip (mulF (sec j) u) (B m u) := fun m => by simp [gop, z, LC']
      rw [lc_l]; simp only [g, rho, LinearMap.map_sum₂, mul_sum]; rw [sum_comm, sum_comm (s := range nm)]; refine rcongr fun j _ => ?_
      --> j : ℕ;  x✝ : j < nJ
      --> ⊢ ∑ x ∈ range M1, xs u x * (ip (LC' 10 (fun x_1 => Xw j x_1 x) (XF j))) u = ∑ x ∈ range nm, Lm x j * (ip ((mulF (sec j)) u)) ((B x) u)
      simp only [B, opF_ip, ← QF_mul, ← QF_sum]; rw [QF_eq, sum_comm]; refine rcongr fun p _ => ?_
      --> p : ℕ;  x✝ : p < M1
      --> ⊢ xs u p * (ip (LC' 10 (fun x => Xw j x p) (XF j))) u = ∑ x ∈ range M1, (xs ((mulF (sec j)) u) x * ∑ k ∈ range nm, Lm k j * Bm k x p) * xs u p
      rw [← sum_mul, mul_comm, lc_l]; congr 1
      --> ⊢ ∑ a ∈ range 10, Xw j a p * (ip (XF j a)) u = ∑ i ∈ range M1, xs ((mulF (sec j)) u) i * ∑ k ∈ range nm, Lm k j * Bm k i p
      have x : ∀ i, ip (XF j i) u = ∑ r ∈ range M1, (if i < 5 then bj j r i else kd (i - 5) r) * xs (mulF (sec j) u) r := fun i => by
        --> i : ℕ
        --> ⊢ (ip (XF j i)) u = ∑ r ∈ range M1, (if i < 5 then bj j r i else kd (i - 5) r) * xs ((mulF (sec j)) u) r
        rw [XF, ip_mul]; unfold Xc; rw [lc_lc, lc_l]; /-> ⊢ ∑ a ∈ range M1, (if i < 5 then bj j a i else Numerics.kd (i - 5) a) * (ip (LC' nb (ph a) gB)) ((mulF (sec j)) u) = … -/ rfl
      have y : ∀ r, ∑ m ∈ range nm, Lm m j * Bm m r p = ∑ i ∈ range 5, (bj j r i * kd i p - bj j p i * kd i r) := fun r => by
        --> r : ℕ  ⊢ ∑ m ∈ range nm, Lm m j * Bm m r p = ∑ i ∈ range 5, (bj j r i * kd i p - bj j p i * kd i r)
        simp only [Bm, mul_sum]; rw [sum_comm]; /-> ⊢ ∑ y ∈ range 5, ∑ x ∈ range nm, Lm x j * (bm x r y * Numerics.kd y p - bm x p y * Numerics.kd y r) = … -/ simp only [bj, sum_mul, mul_sub, sum_sub_distrib, mul_assoc, n_kd]
      simp only [x, y, mul_sum]; rw [sum_comm]; refine rcongr fun r _ => ?_
      --> r : ℕ;  x✝ : r < M1
      --> ⊢ ∑ x ∈ range 10, Xw j x p * ((if x < 5 then bj j r x else kd (x - 5) r) * xs ((mulF (sec j)) u) r) = ∑ i ∈ range 5, xs ((mulF (sec j)) u) r * (bj j r i * kd i p - bj j p i * kd i r)
      simp [sum_range_succ, Xw, n_kd]; ring
    have b1 := sum_le_sum fun k (_ : k ∈ range 3) => add_le_add (add_le_add (mul_le_mul_of_nonneg_left (opF_le h (o1 w k) (Dk k u) u) (show 0 ≤ 9 * mu w by positivity)) (mul_le_mul_of_nonneg_left (opF_le h (o2 w k) 0 u) m0)) (mul_le_mul_of_nonneg_left (opF_le h (o3 w k) (Dk k u) u) n0.le)
    have b2 := sum_le_sum fun m (_ : m ∈ range nm) => opF_le h (Bm m) (gop m u) u
    --> b2 : ∑ i ∈ range nm, (ip ((gop i) u + (opF M1 (Bm i)) u)) ((gop i) u + (opF M1 (Bm i)) u) ≤ ∑ i ∈ range nm, ((ip ((gop i) u)) ((gop i) u) + 2 * ((QF M1 (Bm i)) (xs ((gop i) u))) (xs u) + ((QF M1 fun p q => ∑ r ∈ range M1, Bm i r p * Bm i r q) (xs u)) (xs u))
    simp only [hQ, show xs 0 = 0 by ext; simp [xs], map_zero, LinearMap.zero_apply, zero_add, sum3] at b1
    simp only [hQ, sum_add_distrib, ← mul_sum] at b2
    --> b2 : … ≤ ∑ x ∈ range nm, (ip ((gop x) u)) ((gop x) u) + 2 * ∑ i ∈ range nm, … + ∑ x ∈ range nm, Q (Bm x)
    rw [q, r1, r2, kin_eq]; simp only [add_assoc (Dk _), l1, l2, l3, N, LinearMap.add_apply, sum3, sum_sub_distrib, add_comm (B _ u), opF_ip _ _ (gop _ u), B]
    unfold nuu at b1 ⊢; linear_combination b1 + b2
  have a4 : S4 (fun a b c d : Fin M => Kron w a b c d * S.G (phi a) (phi b) (phi c) (phi d)) = ∑ k ∈ range 3, ∑ s ∈ range 3, kw w s * S.G2 (O s k) (O s k) + ∑ m ∈ range nm, S.G2 (B m) (B m) := by
    rw [rcongr fun k hk => rcongr fun s hs => congrArg (kw w s * ·) (opF_G2 h S fun p a q b => (o s (by omega) k hk p a q b).2.resolve_left (by omega)), rcongr fun m hm => opF_G2 h S (h.bm0.2 m hm), sum_comm]
    --> ⊢ … = (∑ y ∈ range 3, ∑ x ∈ range 3, kw w y * S4 fun a b c d => ops w y x ↑a ↑c * ops w y x ↑b ↑d * S.G (phi ↑a) (phi ↑b) (phi ↑c) (phi ↑d)) + ∑ i ∈ range nm, S4 fun a b c d => Bm i ↑a ↑c * Bm i ↑b ↑d * S.G (phi ↑a) (phi ↑b) (phi ↑c) (phi ↑d)
    simp only [S4, mul_sum, sum_comm (γ := ℕ) (α := Fin M), ← sum_add_distrib]; refine s4c fun a b c d => ?_
    --> a b c d : Fin M
    --> ⊢ … = ∑ x ∈ range 3, ∑ x_1 ∈ range 3, kw w x * (ops w x x_1 ↑a ↑c * ops w x x_1 ↑b ↑d * …) + ∑ x ∈ range nm, Bm x ↑a ↑c * Bm x ↑b ↑d * …
    have z : ∀ m a c, ¬(a < 5 ∨ c < 5) → Bm m a c = 0 := fun m a c k => sum_eq_zero fun i hi => by
      --> m a c : ℕ;  k : ¬(a < 5 ∨ c < 5);  i : ℕ;  hi : i ∈ range 5
      --> ⊢ bm m a i * Numerics.kd i c - bm m c i * Numerics.kd i a = 0
      rw [mem_range] at hi; /-> hi : i < 5 -/ simp [Numerics.kd, show i ≠ a by omega, show i ≠ c by omega]
    rw [Kron, add_mul]; congr 1; /-> ⊢ (∑ s ∈ range 3, kw w s * ∑ k ∈ range 3, ops w s k ↑a ↑c * ops w s k ↑b ↑d) * … = … -/ simp only [sum_mul, mul_sum, mul_assoc]
    --> ⊢ (if (↑a < 5 ∨ ↑c < 5) ∧ (↑b < 5 ∨ ↑d < 5) then ∑ m ∈ range nm, Bm m ↑a ↑c * Bm m ↑b ↑d else 0) * … = …
    split_ifs with k; /-> k : (↑a < 5 ∨ ↑c < 5) ∧ (↑b < 5 ∨ ↑d < 5)  ⊢ (∑ m ∈ range nm, Bm m ↑a ↑c * Bm m ↑b ↑d) * … = … -/ exact sum_mul ..
    --> k : ¬((↑a < 5 ∨ ↑c < 5) ∧ (↑b < 5 ∨ ↑d < 5))
    --> ⊢ 0 * S.G (phi ↑a) (phi ↑b) (phi ↑c) (phi ↑d) = ∑ x ∈ range nm, Bm x ↑a ↑c * Bm x ↑b ↑d * S.G (phi ↑a) (phi ↑b) (phi ↑c) (phi ↑d)
    rcases not_and_or.1 k with k | k <;> simp [z _ _ _ k]
  have b1 := sum_le_sum a1; have b2 := sum_le_sum a2; have b3 := sum_le_sum fun t (_ : t ∈ univ) => a3 (S.u t)
  --> b1 : ∑ i ∈ range 3, (mu w * R i + ∑ s ∈ range 3, kw w s * S.G2 (O s i) (O s i) - lam w * S.X fun a b c d => (ip ((Dk i) a)) c * (ip b) ((Dk i) d)) ≤ ∑ i ∈ range 3, ∑ t, (9 * mu w * N (Dk i + 1 • O 0 i + O 3 i) (S.u t) + mu w * N (O 1 i + O 3 i) (S.u t) + nuu w * N (Dk i + (mu w / nuu w) • O 0 i + O 2 i) (S.u t))
  --> b2 : ∑ i ∈ range nm, (S.G2 (B i) (B i) - (S.G2 (gop i) (gop i) + ∑ t, N (gop i) (S.u t))) ≤ ∑ i ∈ range nm, ∑ t, (N (B i + gop i) (S.u t) - N (gop i) (S.u t))
  rw [sum_sub_distrib, sum_comm (t := univ)] at b1 b2; rw [← mul_sum] at b1 b3; rw [sum_add_distrib] at b3
  --> b1 : (∑ x ∈ range 3, (mu w * R x + ∑ s ∈ range 3, kw w s * S.G2 (O s x) (O s x)) - lam w * ∑ i ∈ range 3, …) ≤ ∑ y, ∑ x ∈ range 3, (9 * mu w * N (Dk x + 1 • O 0 x + O 3 x) (S.u y) + mu w * N (O 1 x + O 3 x) (S.u y) + nuu w * N (Dk x + (mu w / nuu w) • O 0 x + O 2 x) (S.u y))
  --> b2 : ∑ x ∈ range nm, S.G2 (B x) (B x) - ∑ x ∈ range nm, (S.G2 (gop x) (gop x) + ∑ t, N (gop x) (S.u t)) ≤ ∑ y, ∑ x ∈ range nm, (N (B x + gop x) (S.u y) - N (gop x) (S.u y))
  rw [sum_add_distrib, ← mul_sum, a0] at b1
  --> b1 : (mu w * ((S4 fun a b c d => KW ↑a ↑b ↑c ↑d * S.G (phi ↑a) (phi ↑b) (phi ↑c) (phi ↑d)) - 9 * ∑ t, ∑ e ∈ range nH, (ip (leak w e)) (S.u t) ^ 2) + ∑ x ∈ range 3, … - …) ≤ …
  rw [a4, St.Ko]; simp only [N] at b1 b2 b3; linarith

end QC
end

/-! ## The short-range part of the repulsion, and the lower bounds on H + λK -/
noncomputable section
namespace QC
open Finset Real Numerics
open scoped TensorProduct

def pp (a b : ℕ) : Fn := mulF (gB a) (gB b)
def qq (p q : ℕ) : Fn := mulF (phi p) (phi q)
def ad (a : ℕ) : Fn := gB (adi a) + ads a • gB (mir (adi a))
def tL (s b i : ℕ) : QC.F2 := (ld s b i * lw b i / 2) • (phi (Numerics.lp b i) ⊗ₜ phi (lq b i) + sgn s • phi (lq b i) ⊗ₜ phi (Numerics.lp b i))
def uF (w k : ℕ) : QC.F2 := ∑ z ∈ range nz, um w k z • prim (z0 + z) ⊗ₜ prim (z0 + z)
lemma sum2 {X} [AddCommMonoid X] (f : ℕ → X) : ∑ k ∈ range 2, f k = f 0 + f 1 := by simp [sum_range_succ]
lemma QF_small {n e} {K : ℕ → ℕ → ℝ} (h : ∀ i < n, ∀ j < n, |K i j| < e) (x y : ℕ → ℝ) :
    |QF n K x y| ≤ n * e / 2 * (∑ i ∈ range n, x i ^ 2 + ∑ i ∈ range n, y i ^ 2) := by
  refine le_trans (b := ∑ i ∈ range n, ∑ j ∈ range n, e / 2 * (x i ^ 2 + y j ^ 2)) ?_ (by simp only [← mul_sum, sum_add_distrib, sum_const, card_range, nsmul_eq_mul]; /-> ⊢ e / 2 * (↑n * ∑ i ∈ range n, x i ^ 2 + ↑n * ∑ x ∈ range n, y x ^ 2) ≤ ↑n * e / 2 * (∑ i ∈ range n, x i ^ 2 + ∑ x ∈ range n, y x ^ 2) -/ linarith)
  --> ⊢ |((QF n K) x) y| ≤ ∑ i ∈ range n, ∑ j ∈ range n, e / 2 * (x i ^ 2 + y j ^ 2)
  rw [QF_eq]; refine (abs_sum_le_sum_abs _ _).trans (sum_le_sum fun i a => (abs_sum_le_sum_abs _ _).trans (sum_le_sum fun j b => ?_))
  --> i : ℕ;  a : i ∈ range n;  j : ℕ;  b : j ∈ range n
  --> ⊢ |x i * K i j * y j| ≤ e / 2 * (x i ^ 2 + y j ^ 2)
  have := (h i (mem_range.1 a) j (mem_range.1 b)).le
  --> this : |K i j| ≤ e
  rw [abs_mul, abs_mul, ← sq_abs (x i), ← sq_abs (y j)]
  --> ⊢ |x i| * |K i j| * |y j| ≤ e / 2 * (|x i| ^ 2 + |y j| ^ 2)
  linarith [mul_le_mul this (two_mul_le_add_sq (|x i|) (|y j|)) (by positivity) ((abs_nonneg _).trans this)]
lemma NR_comm (s b i j) : NR s b i j = NR s b j i := by simp only [NR, NS, max_comm i, min_comm i]
lemma UNU_eq (s b i j) : UNU s b i j = QF nL (NR s b) (UR s b i) (UR s b j) := by
  have t : ∀ i j, T2s s b i j = QF nL (fun k l => NS s b k l) (fun k => UX s b i k) (fun k => UX s b j k) := by
    refine symtab (f := fun i j => ((∑ k ∈ range nL, UX s b i k * (T1 s b j k % 2147483648) : ℕ) : ℝ) + 2147483648 * ((∑ k ∈ range nL, UX s b i k * (T1 s b j k / 2147483648) : ℕ) : ℝ)) (fun i j => ?_) fun i j => QF_comm (fun i j => by simp only [NS, max_comm i, min_comm i]) ..
    --> ⊢ ↑(∑ k ∈ range nL, UX s b i k * (T1 s b j k % 2147483648)) + 2147483648 * ↑(∑ k ∈ range nL, UX s b i k * (T1 s b j k / 2147483648)) = …
    trans ((∑ k ∈ range nL, UX s b i k * T1 s b j k : ℕ) : ℝ)
    --> ⊢ … = ↑(∑ k ∈ range nL, UX s b i k * T1 s b j k)
    · norm_cast; rw [mul_sum, ← sum_add_distrib]; /-> ⊢ ∑ x ∈ range nL, (UX s b i x * (T1 s b j x % 2147483648) + 2147483648 * (UX s b i x * (T1 s b j x / 2147483648))) = ∑ k ∈ range nL, UX s b i k * T1 s b j k -/ exact rcongr fun k _ => by rw [mul_left_comm, ← mul_add, Nat.mod_add_div]
    --> ⊢ ↑(∑ k ∈ range nL, UX s b i k * T1 s b j k) = …
    · simp only [T1, QF_eq, Nat.cast_sum, Nat.cast_mul, mul_sum, mul_assoc]
  rw [UNU, mul_assoc (3/2), Usum, Usum, sum_mul_sum]; simp only [t, QF_eq, mul_sum, ← sum_sub_distrib, ← sum_add_distrib, sum_div]
  --> ⊢ ∑ x ∈ range nL, ∑ x_1 ∈ range nL, ((↑(UX s b i x) * ↑(NS s b x x_1) * ↑(UX s b j x_1) - ↑(UX s b i x) * ↑(NS s b x x_1) * ↑(UX s b nL x_1) - ↑(UX s b nL x) * ↑(NS s b x x_1) * ↑(UX s b j x_1) + ↑(UX s b nL x) * ↑(NS s b x x_1) * ↑(UX s b nL x_1)) / 9007199254740992 - 3 / 2 * (UR s b i x * UR s b j x_1)) = ∑ i_1 ∈ range nL, ∑ j_1 ∈ range nL, UR s b i i_1 * NR s b i_1 j_1 * UR s b j j_1
  exact rcongr fun _ _ => rcongr fun _ _ => by simp only [UR, NR]; /-> x✝² : x✝³ < nL;  x✝ : x✝¹ < nL  ⊢ (long) -/ ring
lemma Vt_comm (s b i j) : Vt s b i j = Vt s b j i := by rw [Vt, Vt, UNU_eq, UNU_eq, QF_comm (NR_comm s b), add_comm]
lemma Sk_comm (x y) : Sk x y = Sk y x := by simp only [Sk, gf_comm _ x]
variable (h : Facts)
include h
lemma sk_prim (i j k l) : w2 Sk (mulF (prim i) (prim j)) (mulF (prim k) (prim l)) = PQ i j * PQ k l * sker (PV i j + PV k l) (d2 (PP i j) (PP k l)) := by
  have p := add_pos (ex_pos i) (ex_pos j); have q := add_pos (ex_pos k) (ex_pos l)
  --> p : 0 < ex i + ex j;  q : 0 < ex k + ex l
  have r := fun k (hk : k ∈ range (rn 8)) => rg_lt h (by omega) k (mem_range.1 hk)
  --> r : ∀ k ∈ range (rn 8), 0 < rg 8 k
  have : w2 Sk (ga (ex i + ex j) (pt (PP i j))) (ga (ex k + ex l) (pt (PP k l))) = p32 (π / (ex i + ex j)) * p32 (π / (ex k + ex l)) * sker (PV i j + PV k l) (d2 (PP i j) (PP k l)) := by
    unfold Sk; rw [w2_add (adm2_const _) (adm2_R h 8 (by omega)), w2_const, w2_sum _ fun k hk => (adm2_gf (r k hk).le).mul _, sker, mul_add, mul_sum]; congr 1
    --> ⊢ s0 * ((∫ (x : Space), (ga (ex i + ex j) (pt (PP i j))) x) * ∫ (x : Space), (ga (ex k + ex l) (pt (PP k l))) x) = … * s0
    · simp only [ga_apply p, ga_apply q, gf_int p, gf_int q]; /-> ⊢ s0 * (p32 (π / (ex i + ex j)) * p32 (π / (ex k + ex l))) = … -/ ring
    --> ⊢ ∑ i_1 ∈ range (rn 8), ((w2 fun x y => rc 8 i_1 * gf (rg 8 i_1) x y) (ga (ex i + ex j) (pt (PP i j)))) (ga (ex k + ex l) (pt (PP k l))) = ∑ i_1 ∈ range (rn 8), … * (kc i_1 * Numerics.gk (PV i j + PV k l + kv i_1) (d2 (PP i j) (PP k l)))
    · exact sum_congr rfl fun k hk => by rw [w2_mul (adm2_gf (r k hk).le), w2_gf (r k hk) p q, pt_d2]; simp only [kc, kv, PV, n_p32, n_gk]; /-> q : 0 < ex k✝ + ex l;  hk : k ∈ range (rn 8)  ⊢ rc 8 k * (p32 (π / (ex i + ex j)) * p32 (π / (ex k✝ + ex l)) * (p32 (1 / rg 8 k) * gk (1 / (ex i + ex j) + 1 / (ex k✝ + ex l) + 1 / rg 8 k) (d2 (PP i j) (PP k✝ l)))) = p32 (π / (ex i + ex j)) * p32 (π / (ex k✝ + ex l)) * (rc 8 k * p32 (1 / rg 8 k) * gk (1 / (ex i + ex j) + 1 / (ex k✝ + ex l) + 1 / rg 8 k) (d2 (PP i j) (PP k✝ l))) -/ ring
  have := p32_pos (div_pos pi_pos p); have := p32_pos (div_pos pi_pos q)
  --> this✝ : 0 < p32 (π / (ex i + ex j));  this : 0 < p32 (π / (ex k + ex l))
  simp only [prim_mul, map_smul, LinearMap.smul_apply, smul_eq_mul, *]; /-> ⊢ PQ k l / p32 (π / (ex k + ex l)) * (PQ i j / p32 (π / (ex i + ex j)) * (p32 (π / (ex i + ex j)) * p32 (π / (ex k + ex l)) * …)) = PQ i j * PQ k l * sker (PV i j + PV k l) (d2 (PP i j) (PP k l)) -/ field_simp
lemma eri_eq {a b c d} (ha : a < nt) (hb : b < nt) (hc : c < nt) (hd : d < nt) : eri a b c d = w2 Sk (pp a b) (pp c d) := by
  refine Eq.trans ?_ (sk_prim h ..).symm
  --> ⊢ eri a b c d = PQ (b0 + a) (b0 + b) * PQ (b0 + c) (b0 + d) * sker (PV (b0 + a) (b0 + b) + PV (b0 + c) (b0 + d)) (d2 (PP (b0 + a) (b0 + b)) (PP (b0 + c) (b0 + d)))
  simp only [eri, sker]; congr 2; refine rcongr fun k _ => ?_
  --> k : ℕ;  x✝ : k < rn 8
  --> ⊢ E1 (ecl a b) (ecl c d) k * rexp (E2 (ecl a b) (ecl c d) k * sq3 (bP a b 0 - bP c d 0) (bP a b 1 - bP c d 1) (bP a b 2 - bP c d 2)) = kc k * Numerics.gk (PV (b0 + a) (b0 + b) + PV (b0 + c) (b0 + d) + kv k) …
  simp only [E1, E2, (h.pairs.2 a ha b hb).2.2, (h.pairs.2 c hc d hd).2.2, gk, PV, n_p32, sq3, bP, d2]; rw [div_mul_eq_mul_div, mul_div_assoc]; congr 3; ring
lemma phi_ad {p} (hp : p < M) : phi p = LC' (tl p) (ct p) fun a => ad (ts p + a) := by
  unfold phi ph; simp only [hp, if_true]; rw [lc_lc]; refine rcongr fun a ha => congrArg _ ?_
  --> a : ℕ;  ha : a < tl p
  --> ⊢ (fun r => LC' nb (fun a => Numerics.kd (adi (ts p + r)) a + ads (ts p + r) * Numerics.kd (mir (adi (ts p + r))) a) gB) a = (fun a => ad (ts p + a)) a
  have i := (h.mir (ts p + a) (by linarith [(h.par p hp).1])).2.2.1
  --> i : adi (ts p + a) < nt
  have n := h.sizes.2.2.2.2
  --> n : nt ≤ nb
  simp [LC', add_smul, sum_add_distrib, Numerics.kd, i.trans_le n, (h.mir _ i).1.trans_le n, ad]
lemma pix_eq {X} (f : ℕ → ℕ → X) (g : ℕ → ℕ → X) {n} (hn : n ≤ nt) (e : ∀ a < n, ∀ b < n, f a b = g a b) (s : ∀ a b, g a b = g b a) {a b} (ha : a < n) (hb : b < n) :
    f (pab (pix a b) 0) (pab (pix a b) 1) = g a b := by
  rcases (h.pairs.2 a (ha.trans_le hn) b (hb.trans_le hn)).1 with k | k <;> rw [k.1, k.2, e _ ‹_› _ ‹_›]; /-> k : pab (pix a b) 0 = b ∧ pab (pix a b) 1 = a  ⊢ g b a = g a b -/ apply s
lemma tr2 (L : Fn →ₗ[ℝ] ℝ) (f : ℕ → ℕ → ℝ) (hf : ∀ a < nt, ∀ b < nt, f a b = L (pp a b)) (T : ℕ → ℝ)
    (hT : ∀ m, T m = (fun a b => f (adi a) (adi b) + ads b * f (adi a) (mir (adi b)) + ads a * (f (mir (adi a)) (adi b) + ads b * f (mir (adi a)) (mir (adi b)))) (pab m 0) (pab m 1))
    {p q} (hp : p < M) (hq : q < M) : ∑ a ∈ range (tl p), ct p a * ∑ b ∈ range (tl q), ct q b * T (pix (ts p + a) (ts q + b)) = L (qq p q) := by
  rw [qq, phi_ad h hp, phi_ad h hq]; refine Eq.trans ?_ (bil_sum (mulF.compr₂ L) ..).symm
  --> ⊢ … = ∑ a ∈ range (tl p), ct p a * ∑ b ∈ range (tl q), ct q b * ((mulF.compr₂ L) (ad (ts p + a))) (ad (ts q + b))
  refine rcongr fun a ha => congrArg _ (rcongr fun b hb => congrArg _ ((hT _).trans ?_))
  --> a : ℕ;  ha : a < tl p;  b : ℕ;  hb : b < tl q
  --> ⊢ (fun a b => f (adi a) (adi b) + ads b * f (adi a) (mir (adi b)) + ads a * (f (mir (adi a)) (adi b) + ads b * f (mir (adi a)) (mir (adi b)))) (pab (pix (ts p + a) (ts q + b)) 0) (pab (pix (ts p + a) (ts q + b)) 1) = …
  refine pix_eq h (fun a b => f (adi a) (adi b) + ads b * f (adi a) (mir (adi b)) + ads a * (f (mir (adi a)) (adi b) + ads b * f (mir (adi a)) (mir (adi b)))) (fun a b => L (mulF (ad a) (ad b))) le_rfl (fun a ha b hb => ?_) (fun a b => by simp only [mulF_comm]) (by linarith [(h.par p hp).1]) (by linarith [(h.par q hq).1])
  --> ha✝ : a✝ < tl p;  hb✝ : b✝ < tl q;  ha : a < nt;  hb : b < nt  ⊢ … = L ((mulF (ad a)) (ad b))
  have i := (h.mir a ha).2.2.1; have j := (h.mir b hb).2.2.1
  --> i : adi a < nt;  j : adi b < nt
  simp [hf, i, j, (h.mir _ i).1, (h.mir _ j).1, ad, pp]; /-> ⊢ ads a * (L ((mulF (gB (mir (adi a)))) (gB (adi b))) + ads b * L ((mulF (gB (mir (adi a)))) (gB (mir (adi b))))) = ads a * L ((mulF (gB (mir (adi a)))) (gB (adi b))) + ads a * (ads b * L ((mulF (gB (mir (adi a)))) (gB (mir (adi b))))) -/ ring
lemma mirror {p q c d} (hp : p < M) (hq : q < M) (hc : c < nt) (hd : d < nt) : par p * par q * w2 Sk (pp (mir c) (mir d)) (qq p q) = w2 Sk (pp c d) (qq p q) := by
  obtain ⟨σ, hσ⟩ : ∃ σ : Space ≃ₗᵢ[ℝ] Space, ∀ x, σ x 0 = -x 0 ∧ σ x 1 = -x 1 ∧ σ x 2 = x 2 :=
    ⟨LinearIsometryEquiv.piLpCongrRight 2 ![.neg ℝ, .neg ℝ, .refl ℝ ℝ], fun x => ⟨rfl, rfl, rfl⟩⟩
  have a : ∀ a < nt, ∀ x, gB a (σ x) = gB (mir a) x := fun a ha x => by
    --> a : ℕ;  ha : a < nt;  x : Space  ⊢ (gB a) (σ x) = (gB (mir a)) x
    simp only [gB, prim_apply, gf, nsq]; simp [hσ, PT, pt, h.mir a ha]; left; /-> ⊢ (-x.ofLp 0 - px (b0 + a) 0) ^ 2 + (-x.ofLp 1 - px (b0 + a) 1) ^ 2 = (x.ofLp 0 + px (b0 + a) 0) ^ 2 + (x.ofLp 1 + px (b0 + a) 1) ^ 2 -/ ring
  have b : ∀ p < M, ∀ x, phi p (σ x) = par p * phi p x := fun p hp x => by
    --> hp✝ : p✝ < M;  x : Space  ⊢ (phi p) (σ x) = par p * (phi p) x
    obtain ⟨l, s, k⟩ := h.par p hp
    --> l : ts p + tl p ≤ nt;  s : par p * par p = 1;  k : ∀ a < tl p, ads (ts p + a) = par p
    simp only [phi_ad h hp, lc_apply, mul_sum]; refine rcongr fun i hi => ?_
    --> i : ℕ;  hi : i < tl p  ⊢ ct p i * (ad (ts p + i)) (σ x) = par p * (ct p i * (ad (ts p + i)) x)
    have j := (h.mir (ts p + i) (by omega)).2.2.1
    --> j : adi (ts p + i) < nt
    simp [ad, a _ j, a _ (h.mir _ j).1, (h.mir _ j).2.1, k i hi]; /-> ⊢ ct p i * ((gB (mir (adi (ts p + i)))) x + par p * (gB (adi (ts p + i))) x) = par p * (ct p i * ((gB (adi (ts p + i))) x + par p * (gB (mir (adi (ts p + i)))) x)) -/ linear_combination -(ct p i * gB (mir (adi (ts p + i))) x) * s
  rw [w2_eq (adm_Sk h), w2_eq (adm_Sk h), ← MeasureTheory.integral_const_mul]
  --> ⊢ ∫ (a : Space × Space), par p * par q * (Sk a.1 a.2 * ((pp (mir c) (mir d)) a.1 * (qq p q) a.2)) = ∫ (z : Space × Space), Sk z.1 z.2 * ((pp c d) z.1 * (qq p q) z.2)
  refine Eq.trans ?_ ((σ.measurePreserving.prod σ.measurePreserving).integral_comp' (f := σ.toMeasurableEquiv.prodCongr σ.toMeasurableEquiv) _)
  --> ⊢ … = ∫ (x : Space × Space), Sk ((σ.toMeasurableEquiv.prodCongr σ.toMeasurableEquiv) x).1 ((σ.toMeasurableEquiv.prodCongr σ.toMeasurableEquiv) x).2 * ((pp c d) ((σ.toMeasurableEquiv.prodCongr σ.toMeasurableEquiv) x).1 * (qq p q) ((σ.toMeasurableEquiv.prodCongr σ.toMeasurableEquiv) x).2) ∂volume.prod volume
  congr 1; ext z; change _ = Sk (σ z.1) (σ z.2) * (pp c d (σ z.1) * qq p q (σ z.2))
  --> z : Space × Space
  --> ⊢ par p * par q * (Sk z.1 z.2 * ((pp (mir c) (mir d)) z.1 * (qq p q) z.2)) = Sk (σ z.1) (σ z.2) * ((pp c d) (σ z.1) * (qq p q) (σ z.2))
  simp only [pp, qq, mulF_apply, a _ hc, a _ hd, b _ hp, b _ hq, Sk, gf, ← map_sub, σ.norm_map]; /-> ⊢ par p * par q * ((s0 + ∑ k ∈ range (rn 8), rc 8 k * rexp (-rg 8 k * ‖z.2 - z.1‖ ^ 2)) * ((gB (mir c)) z.1 * (gB (mir d)) z.1 * ((phi p) z.2 * (phi q) z.2))) = (s0 + ∑ x ∈ range (rn 8), rc 8 x * rexp (-rg 8 x * ‖z.2 - z.1‖ ^ 2)) * ((gB (mir c)) z.1 * (gB (mir d)) z.1 * (par p * (phi p) z.2 * (par q * (phi q) z.2))) -/ ring
lemma H5_eq {p q r s} (hp : p < M) (hq : q < M) (hr : r < M) (hs : s < M) : H5 (pix p q) (pix r s) = w2 Sk (qq p q) (qq r s) := by
  have qc : ∀ p q, qq p q = qq q p := fun _ _ => mulF_comm ..
  refine pix_eq h (fun r s => ∑ a ∈ range (tl r), ct r a * H4 (pix p q) s (ts r + a)) (fun r s => w2 Sk (qq p q) (qq r s)) h.pairs.1 (fun r hr s hs => ?_) (fun a b => by simp only [qc a]) hr hs
  --> hr✝ : r✝ < M;  hs✝ : s✝ < M
  --> ⊢ ∑ a ∈ range (tl r), ct r a * H4 (pix p q) s (ts r + a) = ((w2 Sk) (qq p q)) (qq r s)
  refine tr2 h _ (H2f (pix p q)) (fun c hc d hd => ?_) (H3 (pix p q)) (fun _ => rfl) hr hs
  --> c : ℕ;  hc : c < nt;  d : ℕ;  hd : d < nt  ⊢ H2f (pix p q) c d = ((w2 Sk) (qq p q)) (pp c d)
  have k : ∀ n a b, a < nt → b < nt → (rab n 0 = a ∧ rab n 1 = b ∨ rab n 0 = b ∧ rab n 1 = a) → H2 n (pix p q) = w2 Sk (pp a b) (qq p q) := fun n a b ha hb k =>
    pix_eq h (fun r s => ∑ a ∈ range (tl r), ct r a * H1 n s (ts r + a)) (fun r s => w2 Sk (pp a b) (qq r s)) h.pairs.1 (fun r hr s hs =>
      tr2 h _ (fun c d => EP n (pix c d)) (fun c hc d hd => pix_eq h (eri (rab n 0) (rab n 1)) (fun c d => w2 Sk (pp a b) (pp c d)) le_rfl
        (fun c hc d hd => by rcases k with k | k <;> rw [k.1, k.2, eri_eq h ‹_› ‹_› hc hd]; rw [pp, mulF_comm]; rfl) (fun c d => congrArg _ (mulF_comm ..)) hc hd) (H0 n) (fun _ => rfl) hr hs) (fun a b => by simp only [qc a]) hp hq
  have l := (h.pairs.2 c hc d hd).2.1
  --> l : rab (rix c d) 0 = Numerics.flip c d c ∧ rab (rix c d) 1 = Numerics.flip c d d ∨ rab (rix c d) 0 = Numerics.flip c d d ∧ rab (rix c d) 1 = Numerics.flip c d c
  rw [w2_comm (adm_Sk h) Sk_comm, H2f]; unfold Numerics.flip at l; split_ifs at l ⊢
  --> h✝ : rflip c d = 0
  --> l : rab (rix c d) 0 = c ∧ rab (rix c d) 1 = d ∨ rab (rix c d) 0 = d ∧ rab (rix c d) 1 = c
  --> ⊢ H2 (rix c d) (pix p q) = ((w2 Sk) (pp c d)) (qq p q)
  · exact k _ _ _ hc hd l
  --> h✝ : ¬rflip c d = 0
  --> l : rab (rix c d) 0 = mir c ∧ rab (rix c d) 1 = mir d ∨ rab (rix c d) 0 = mir d ∧ rab (rix c d) 1 = mir c
  --> ⊢ par (pab (pix p q) 0) * par (pab (pix p q) 1) * H2 (rix c d) (pix p q) = ((w2 Sk) (pp c d)) (qq p q)
  · rw [k _ _ _ (h.mir c hc).1 (h.mir d hd).1 l, pix_eq h (fun p q => par p * par q) _ h.pairs.1 (fun _ _ _ _ => rfl) (fun _ _ => mul_comm ..) hp hq, mirror h hp hq hc hd]
lemma SL_eq (s) {b i c j} (hb : b < 2) (hi : i < nL) (hc : c < 2) (hj : j < nL) : W2 (adm_Sk h) (tL s b i) (tL s c j) = SL s b i c j := by
  obtain ⟨p, q⟩ := h.list.1 b hb i hi; obtain ⟨r, t⟩ := h.list.1 c hc j hj
  --> p : Numerics.lp b i < M;  q : lq b i < M;  r : Numerics.lp c j < M;  t : lq c j < M
  rw [SL, H5_eq h p r q t, H5_eq h p t q r]
  --> ⊢ ((W2 ⋯) (tL s b i)) (tL s c j) = ld s b i * lw b i * (ld s c j * lw c j) / 2 * (((w2 Sk) (qq (Numerics.lp b i) (Numerics.lp c j))) (qq (lq b i) (lq c j)) + Numerics.sgn s * ((w2 Sk) (qq (Numerics.lp b i) (lq c j))) (qq (lq b i) (Numerics.lp c j)))
  simp only [tL, map_smul, map_add, LinearMap.smul_apply, LinearMap.add_apply, W2_t, qq, w2_comm (adm_Sk h) Sk_comm (mulF (phi (lq b i)) _), smul_eq_mul, n_sgn, sgn]; split_ifs <;> ring
lemma Su_eq (w k) {b i} (hb : b < 2) (hi : i < nL) : W2 (adm_Sk h) (uF w k) (tL 0 b i) = Su w k b i := by
  obtain ⟨p, q⟩ := h.list.1 b hb i hi
  --> p : Numerics.lp b i < M;  q : lq b i < M
  let B : Bil := (TensorProduct.mk ℝ Fn Fn).compr₂ (W2 (adm_Sk h) (uF w k))
  have e : ∀ f g, B f g = ∑ z ∈ range nz, um w k z * w2 Sk (mulF f (prim (z0 + z))) (mulF g (prim (z0 + z))) := fun f g => by simp [B, uF, W2_t, mulF_comm (prim _)]
  have s : ∀ f g, B f g = B g f := fun f g => by simp only [e, w2_comm (adm_Sk h) Sk_comm (mulF f _)]
  trans ld 0 b i * lw b i / 2 * (B (phi (Numerics.lp b i)) (phi (lq b i)) + B (phi (lq b i)) (phi (Numerics.lp b i)))
  --> ⊢ ((W2 ⋯) (uF w k)) (tL 0 b i) = ld 0 b i * lw b i / 2 * ((B (phi (Numerics.lp b i))) (phi (lq b i)) + (B (phi (lq b i))) (phi (Numerics.lp b i)))
  · simp [tL, sgn, B, mul_add]
  --> ⊢ ld 0 b i * lw b i / 2 * ((B (phi (Numerics.lp b i))) (phi (lq b i)) + (B (phi (lq b i))) (phi (Numerics.lp b i))) = Su w k b i
  clear_value B
  suffices ∑ a ∈ range (tl (Numerics.lp b i)), ct (Numerics.lp b i) a * Z3 w k (lq b i) (ts (Numerics.lp b i) + a) = B (phi (Numerics.lp b i)) (phi (lq b i)) by rw [Su, this, s]; /-> this : ∑ a ∈ range (tl (Numerics.lp b i)), ct (Numerics.lp b i) a * Z3 w k (lq b i) (ts (Numerics.lp b i) + a) = (B (phi (Numerics.lp b i))) (phi (lq b i))  ⊢ ld 0 b i * lw b i / 2 * (… + (B (phi (lq b i))) (phi (Numerics.lp b i))) = ld 0 b i * lw b i * (B (phi (lq b i))) (phi (Numerics.lp b i)) -/ ring
  rw [phi_ad h p, phi_ad h q]; refine Eq.trans ?_ (bil_sum B ..).symm
  --> ⊢ … = ∑ a ∈ range (tl (Numerics.lp b i)), ct (Numerics.lp b i) a * ∑ b_1 ∈ range (tl (lq b i)), ct (lq b i) b_1 * (B (ad (ts (Numerics.lp b i) + a))) (ad (ts (lq b i) + b_1))
  refine rcongr fun a ha => congrArg _ (rcongr fun b hb => congrArg _ ?_)
  --> hb✝ : b✝ < 2;  p : Numerics.lp b✝ i < M;  q : lq b✝ i < M;  a : ℕ;  ha : a < tl (Numerics.lp b✝ i)
  --> hb : b < tl (lq b✝ i)
  --> ⊢ Z2 w k (pix (ts (Numerics.lp b✝ i) + a) (ts (lq b✝ i) + b)) = (B (ad (ts (Numerics.lp b✝ i) + a))) (ad (ts (lq b✝ i) + b))
  let f (a b) := Z1 w k (pix a b)
  have hf : ∀ a < nt, ∀ b < nt, f a b = B (gB a) (gB b) := fun a ha b hb =>
    pix_eq h (fun a b => ∑ z ∈ range nz, um w k z * zeri a b z) (fun a b => B (gB a) (gB b)) le_rfl (fun a ha b hb => by
      --> hb✝² : b✝² < 2;  p : Numerics.lp b✝² i < M;  q : lq b✝² i < M;  ha✝¹ : a✝¹ < tl (Numerics.lp b✝² i)
      --> hb✝¹ : b✝¹ < tl (lq b✝² i);  ha✝ : a✝ < nt;  hb✝ : b✝ < nt;  ha : a < nt;  hb : b < nt
      --> ⊢ ∑ z ∈ range nz, um w k z * zeri a b z = (B (gB a)) (gB b)
      simp only [e, gB, sk_prim h]; simp [zeri, zP, ha, hb, sq3, d2]) (fun _ _ => s ..) ha hb
  refine pix_eq h (fun a b => f (adi a) (adi b) + ads b * f (adi a) (mir (adi b)) + ads a * (f (mir (adi a)) (adi b) + ads b * f (mir (adi a)) (mir (adi b)))) (fun a b => B (ad a) (ad b)) le_rfl (fun a ha b hb => ?_) (fun _ _ => s ..) (by linarith [(h.par _ p).1]) (by linarith [(h.par _ q).1])
  --> hb✝¹ : b✝¹ < 2;  p : Numerics.lp b✝¹ i < M;  q : lq b✝¹ i < M;  ha✝ : a✝ < tl (Numerics.lp b✝¹ i)
  --> hb✝ : b✝ < tl (lq b✝¹ i);  ha : a < nt;  hb : b < nt
  --> ⊢ f (adi a) (adi b) + ads b * f (adi a) (mir (adi b)) + ads a * (f (mir (adi a)) (adi b) + ads b * f (mir (adi a)) (mir (adi b))) = (B (ad a)) (ad b)
  have i := (h.mir a ha).2.2.1; have j := (h.mir b hb).2.2.1
  --> hi : i✝ < nL;  p : Numerics.lp b✝¹ i✝ < M;  q : lq b✝¹ i✝ < M;  ha✝ : a✝ < tl (Numerics.lp b✝¹ i✝)
  --> hb✝ : b✝ < tl (lq b✝¹ i✝);  i : adi a < nt;  j : adi b < nt
  simp [hf, i, j, (h.mir _ i).1, (h.mir _ j).1, ad]
lemma baz1 {s} (hs : s < 2) (l : QC.F2 →ₗ[ℝ] ℝ) (y : ℕ → ℕ → ℝ) (hy : ∀ b < 2, ∀ i < nL, l (tL s b i) = y b i) :
    ∃ T, ∑ b ∈ range 2, QF nL (Vt s b) (y b) (y b) ≤ 2 * l T - W2 (adm_Sk h) T T := by
  obtain ⟨C, hC⟩ : ∃ C : ℕ → ℕ → ℝ, ∀ b, C b = ∑ j ∈ range nL, y b j • UR s b j := ⟨_, fun _ => rfl⟩
  obtain ⟨T, hT⟩ : ∃ T : ℕ → QC.F2, ∀ b, T b = ∑ i ∈ range nL, C b i • tL s b i := ⟨_, fun _ => rfl⟩
  have a : ∀ b < 2, QF nL (Vt s b) (y b) (y b) = 2 * l (T b) - QF nL (NR s b) (C b) (C b) := fun b hb => by
    --> b : ℕ;  hb : b < 2  ⊢ ((QF nL (Vt s b)) (y b)) (y b) = 2 * l (T b) - ((QF nL (NR s b)) (C b)) (C b)
    unfold Vt; rw [QF_sub, QF_add, two_mul]; congr 1
    --> ⊢ ((QF nL (UR s b)) (y b)) (y b) + ((QF nL fun i j => UR s b j i) (y b)) (y b) = l (T b) + l (T b)
    · simp only [hT, map_sum, map_smul]; rw [rcongr fun i hi => congrArg (C b i • ·) (hy b hb i hi)]
      --> ⊢ … = ∑ i ∈ range nL, C b i • y b i + ∑ i ∈ range nL, C b i • y b i
      simp only [hC, Finset.sum_apply, Pi.smul_apply, smul_eq_mul, sum_mul, QF_eq]; congr 1; /-> ⊢ ∑ i ∈ range nL, ∑ j ∈ range nL, y b i * UR s b i j * y b j = ∑ x ∈ range nL, ∑ i ∈ range nL, y b i * UR s b i x * y b x -/ exact sum_comm
      --> ⊢ ∑ i ∈ range nL, ∑ j ∈ range nL, y b i * UR s b j i * y b j = ∑ x ∈ range nL, ∑ i ∈ range nL, y b i * UR s b i x * y b x
      exact rcongr fun _ _ => rcongr fun _ _ => by ring
    --> ⊢ ((QF nL (UNU s b)) (y b)) (y b) = ((QF nL (NR s b)) (C b)) (C b)
    · rw [QF_eq', hC, LinearMap.map_sum₂]; simp only [LinearMap.map_smul₂]; /-> ⊢ ∑ i ∈ range nL, y b i * ∑ j ∈ range nL, y b j * UNU s b i j = ∑ x ∈ range nL, y b x • ((QF nL (NR s b)) (UR s b x)) (∑ j ∈ range nL, y b j • UR s b j) -/ simp only [map_sum, map_smul, UNU_eq, smul_eq_mul]
  have d : ∀ b < 2, ∀ c < 2, W2 (adm_Sk h) (T b) (T c) - (if b = c then QF nL (NR s b) (C b) (C b) - 2 * nL * epsN * ∑ i ∈ range nL, C b i ^ 2 else 0) ≤ nL * epsN / 2 * (∑ i ∈ range nL, C b i ^ 2 + ∑ i ∈ range nL, C c i ^ 2) := fun b hb c hc => by
    --> b : ℕ;  hb : b < 2;  c : ℕ;  hc : c < 2
    --> ⊢ (((W2 ⋯) (T b)) (T c) - if b = c then ((QF nL (NR s b)) (C b)) (C b) - 2 * ↑nL * epsN * ∑ i ∈ range nL, C b i ^ 2 else 0) ≤ ↑nL * epsN / 2 * (∑ i ∈ range nL, C b i ^ 2 + ∑ i ∈ range nL, C c i ^ 2)
    refine le_trans (le_of_eq ?_) (le_of_abs_le (QF_small (fun i hi j hj => h.round i hi s hs b hb c hc j hj) (C b) (C c)))
    --> ⊢ … = ((QF nL fun i j => SL s b i c j - if b = c then NR s b i j - ↑(2 * nL) * epsN * Numerics.kd i j else 0) (C b)) (C c)
    rw [QF_sub]; congr 1
    --> ⊢ ((W2 ⋯) (T b)) (T c) = ((QF nL fun i => SL s b i c) (C b)) (C c)
    · rw [← QF_congr fun i hi j hj => SL_eq h s hb hi hc hj, QF_eq', hT, hT, LinearMap.map_sum₂]; simp only [LinearMap.map_smul₂]; /-> ⊢ ∑ x ∈ range nL, C b x • ((W2 ⋯) (tL s b x)) (∑ i ∈ range nL, C c i • tL s c i) = ∑ i ∈ range nL, C b i * ∑ j ∈ range nL, C c j * ((W2 ⋯) (tL s b i)) (tL s c j) -/ simp only [map_sum, map_smul, smul_eq_mul]
    --> ⊢ (if b = c then … else 0) = ((QF nL fun i j => …) (C b)) (C c)
    · split_ifs with e; rw [QF_sub, QF_mul, n_kd, e, QF_kd]; /-> e : b = c  ⊢ ((QF nL (NR s c)) (C c)) (C c) - 2 * ↑nL * epsN * ∑ i ∈ range nL, C c i ^ 2 = ((QF nL (NR s c)) (C c)) (C c) - ↑(2 * nL) * epsN * ∑ i ∈ range nL, C c i ^ 2 -/ all_goals simp [QF_eq]
  have d00 := d 0 (by omega) 0 (by omega); have d01 := d 0 (by omega) 1 (by omega); have d10 := d 1 (by omega) 0 (by omega); have d11 := d 1 (by omega) 1 (by omega)
  --> d00 : (((W2 ⋯) (T 0)) (T 0) - if 0 = 0 then ((QF nL (NR s 0)) (C 0)) (C 0) - 2 * ↑nL * epsN * ∑ i ∈ range nL, C 0 i ^ 2 else 0) ≤ ↑nL * epsN / 2 * (∑ i ∈ range nL, C 0 i ^ 2 + ∑ i ∈ range nL, C 0 i ^ 2)
  --> d01 : (((W2 ⋯) (T 0)) (T 1) - if 0 = 1 then ((QF nL (NR s 0)) (C 0)) (C 0) - 2 * ↑nL * epsN * ∑ i ∈ range nL, C 0 i ^ 2 else 0) ≤ ↑nL * epsN / 2 * (∑ i ∈ range nL, C 0 i ^ 2 + ∑ i ∈ range nL, C 1 i ^ 2)
  --> d10 : (((W2 ⋯) (T 1)) (T 0) - if 1 = 0 then ((QF nL (NR s 1)) (C 1)) (C 1) - 2 * ↑nL * epsN * ∑ i ∈ range nL, C 1 i ^ 2 else 0) ≤ ↑nL * epsN / 2 * (∑ i ∈ range nL, C 1 i ^ 2 + ∑ i ∈ range nL, C 0 i ^ 2)
  --> d11 : (((W2 ⋯) (T 1)) (T 1) - if 1 = 1 then ((QF nL (NR s 1)) (C 1)) (C 1) - 2 * ↑nL * epsN * ∑ i ∈ range nL, C 1 i ^ 2 else 0) ≤ ↑nL * epsN / 2 * (∑ i ∈ range nL, C 1 i ^ 2 + ∑ i ∈ range nL, C 1 i ^ 2)
  simp only [if_true, zero_ne_one, one_ne_zero, if_false] at d00 d01 d10 d11
  --> d00 : ((W2 ⋯) (T 0)) (T 0) - (((QF nL (NR s 0)) (C 0)) (C 0) - …) ≤ …
  --> d01 : ((W2 ⋯) (T 0)) (T 1) - 0 ≤ ↑nL * epsN / 2 * (∑ i ∈ range nL, C 0 i ^ 2 + ∑ i ∈ range nL, C 1 i ^ 2)
  --> d10 : ((W2 ⋯) (T 1)) (T 0) - 0 ≤ ↑nL * epsN / 2 * (∑ i ∈ range nL, C 1 i ^ 2 + ∑ i ∈ range nL, C 0 i ^ 2)
  --> d11 : ((W2 ⋯) (T 1)) (T 1) - (((QF nL (NR s 1)) (C 1)) (C 1) - …) ≤ …
  refine ⟨T 0 + T 1, ?_⟩; simp only [sum2, map_add, LinearMap.add_apply]; /-> ⊢ ((QF nL (Vt s 0)) (y 0)) (y 0) + ((QF nL (Vt s 1)) (y 1)) (y 1) ≤ 2 * (l (T 0) + l (T 1)) - (((W2 ⋯) (T 0)) (T 0) + ((W2 ⋯) (T 1)) (T 0) + (((W2 ⋯) (T 0)) (T 1) + ((W2 ⋯) (T 1)) (T 1))) -/ linarith [a 0 (by omega), a 1 (by omega)]
def ys (P : Bil) (b i : ℕ) : ℝ := lw b i * P (phi (Numerics.lp b i)) (phi (lq b i))
lemma expand {P : Bil} {σ} (hP : ∀ f g, P g f = σ * P f g) (J : ℕ → ℕ → ℝ) :
    ∑ p ∈ range M, ∑ q ∈ range M, P (phi p) (phi q) * J p q = ∑ b ∈ range 2, ∑ i ∈ range nL, ys P b i * (J (Numerics.lp b i) (lq b i) + σ * J (lq b i) (Numerics.lp b i)) := by
  rw [rcongr fun p a => rcongr fun q b => ((congrArg (· * (P (phi p) (phi q) * J p q)) (h.list.2 p a q b)).trans (one_mul _)).symm]
  --> ⊢ ∑ i ∈ range M, ∑ i_1 ∈ range M, (∑ b ∈ range 2, ∑ i_2 ∈ range nL, ((if i = Numerics.lp b i_2 ∧ i_1 = lq b i_2 then lw b i_2 else 0) + if i = lq b i_2 ∧ i_1 = Numerics.lp b i_2 then lw b i_2 else 0)) * ((P (phi i)) (phi i_1) * J i i_1) = …
  simp only [sum_mul, sum_comm (s := range M) (t := range 2), sum_comm (s := range M) (t := range nL)]
  --> ⊢ ∑ x ∈ range 2, ∑ y ∈ range nL, ∑ x_1 ∈ range M, ∑ x_2 ∈ range M, ((if x_1 = Numerics.lp x y ∧ x_2 = lq x y then lw x y else 0) + if x_1 = lq x y ∧ x_2 = Numerics.lp x y then lw x y else 0) * ((P (phi x_1)) (phi x_2) * J x_1 x_2) = …
  refine rcongr fun b hb => rcongr fun i hi => ?_
  --> b : ℕ;  hb : b < 2;  i : ℕ;  hi : i < nL
  --> ⊢ ∑ x ∈ range M, ∑ x_1 ∈ range M, ((if x = Numerics.lp b i ∧ x_1 = lq b i then lw b i else 0) + if x = lq b i ∧ x_1 = Numerics.lp b i then lw b i else 0) * ((P (phi x)) (phi x_1) * J x x_1) = …
  simp [add_mul, sum_add_distrib, ite_and, h.list.1 b hb i hi, ys, hP (phi (Numerics.lp b i)) (phi (lq b i))]; /-> ⊢ lw b i * ((P (phi (Numerics.lp b i))) (phi (lq b i)) * J (Numerics.lp b i) (lq b i)) + lw b i * (σ * (P (phi (Numerics.lp b i))) (phi (lq b i)) * J (lq b i) (Numerics.lp b i)) = lw b i * (P (phi (Numerics.lp b i))) (phi (lq b i)) * … -/ ring
def XX (w : ℕ) (P : Bil) (k : ℕ) : ℝ := ∑ z ∈ range nz, (P (kd (zk z) k • (prim (z0 + z) - aF w z)) (um w k z • (prim (z0 + z) + aF w z)) + P (um w k z • (prim (z0 + z) + aF w z)) (kd (zk z) k • (prim (z0 + z) - aF w z)))
lemma baz2 {w s} (hw : w < 2) (hs : s < 2) {P : Bil} (hP : ∀ f g, P g f = sgn s * P f g) :
    ∃ T, ∑ b ∈ range 2, ∑ c ∈ range 2, QF nL (VL w s b · c ·) (ys P b) (ys P c) - 2 * ∑ k ∈ range 5, XX w P k ^ 2 / (4 * cost w k) ≤ 2 * TensorProduct.lift P T - W2 (adm_Sk h) T T := by
  obtain ⟨pos, ps⟩ := h.sig w hw
  --> pos : ∀ k < 5, 0 < cost w k ∧ 0 < sig w k
  --> ps : psd 5 fun k l => Numerics.kd k l * (sig w k - cost w k / 2) - ∑ y ∈ range nz, um w k y * ZU w l y + ∑ b ∈ range 2, ∑ i ∈ range nL, Su w k b i * VSu w l b i
  obtain ⟨y, hy⟩ : ∃ y : ℕ → ℕ → ℝ, ∀ b i, y b i = ld s b i * ys P b i := ⟨_, fun _ _ => rfl⟩
  obtain ⟨j, hj⟩ : ∃ j : ℕ → ℝ, ∀ k, j k = ∑ b ∈ range 2, ∑ i ∈ range nL, Jr w k b i * ys P b i := ⟨_, fun _ => rfl⟩
  have l1 : ∀ b i, TensorProduct.lift P (tL s b i) = y b i := fun b i => by
    --> b i : ℕ  ⊢ (TensorProduct.lift P) (tL s b i) = y b i
    simp only [tL, map_smul, map_add, TensorProduct.lift.tmul, smul_eq_mul, hy, ys, ← hP]; /-> ⊢ ld s b i * lw b i / 2 * ((P (phi (Numerics.lp b i))) (phi (lq b i)) + (P (phi (Numerics.lp b i))) (phi (lq b i))) = ld s b i * (lw b i * (P (phi (Numerics.lp b i))) (phi (lq b i))) -/ ring
  have e : ∑ b ∈ range 2, ∑ c ∈ range 2, QF nL (VL w s b · c ·) (ys P b) (ys P c) = ∑ b ∈ range 2, QF nL (Vt s b) (y b) (y b) + if s = 0 then ∑ k ∈ range 5, j k ^ 2 / sig w k else 0 := by
    simp only [VL, QF_add, sum_add_distrib]; congr 1
    --> ⊢ ∑ x ∈ range 2, ∑ x_1 ∈ range 2, ((QF nL fun i j => if x = x_1 then ld s x i * Vt s x i j * ld s x j else 0) (ys P x)) (ys P x_1) = …
    · refine rcongr fun b hb => ?_
      --> b : ℕ;  hb : b < 2
      --> ⊢ ∑ x ∈ range 2, ((QF nL fun i j => if b = x then ld s b i * Vt s b i j * ld s b j else 0) (ys P b)) (ys P x) = ((QF nL (Vt s b)) (y b)) (y b)
      rw [sum_eq_single_of_mem b (mem_range.2 hb) fun c _ n => by simp [QF_eq, n.symm]]
      --> ⊢ ((QF nL fun i j => if b = b then ld s b i * Vt s b i j * ld s b j else 0) (ys P b)) (ys P b) = ((QF nL (Vt s b)) (y b)) (y b)
      simp only [QF_eq, if_true, hy]; /-> ⊢ ∑ i ∈ range nL, ∑ j ∈ range nL, ys P b i * (ld s b i * Vt s b i j * ld s b j) * ys P b j = ∑ x ∈ range nL, ∑ x_1 ∈ range nL, ld s b x * ys P b x * Vt s b x x_1 * (ld s b x_1 * ys P b x_1) -/ exact rcongr fun _ _ => rcongr fun _ _ => by ring
    --> ⊢ ∑ x ∈ range 2, ∑ x_1 ∈ range 2, ((QF nL fun i j => if s = 0 then ∑ k ∈ range 5, Jr w k x i * Jr w k x_1 j / sig w k else 0) (ys P x)) (ys P x_1) = …
    · split_ifs; swap; /-> h✝ : ¬s = 0  ⊢ ∑ x ∈ range 2, ∑ x_1 ∈ range 2, ((QF nL fun i j => 0) (ys P x)) (ys P x_1) = 0 -/ simp [QF_eq]
      --> h✝ : s = 0
      --> ⊢ ∑ x ∈ range 2, ∑ x_1 ∈ range 2, ((QF nL fun i j => …) (ys P x)) (ys P x_1) = ∑ k ∈ range 5, j k ^ 2 / sig w k
      simp only [div_eq_inv_mul, QF_sum, QF_mul, QF_one, sum2, hj]; simp only [← sum_add_distrib (s := range 5)]; exact rcongr fun _ _ => by ring
  rw [e]; split_ifs with s0; swap
  --> s0 : ¬s = 0  ⊢ ∃ T, ∑ b ∈ range 2, ((QF nL (Vt s b)) (y b)) (y b) + 0 - … ≤ …
  · obtain ⟨T, hT⟩ := baz1 h hs _ y fun b _ i _ => l1 b i
    --> T : F2
    --> hT : ∑ b ∈ range 2, ((QF nL (Vt s b)) (y b)) (y b) ≤ 2 * (TensorProduct.lift P) T - ((W2 ⋯) T) T
    exact ⟨T, by linarith [sum_nonneg fun k (hk : k ∈ range 5) => div_nonneg (sq_nonneg (XX w P k)) (mul_pos four_pos (pos k (mem_range.1 hk)).1).le]⟩
  --> s0 : s = 0
  --> ⊢ ∃ T, ∑ b ∈ range 2, ((QF nL (Vt s b)) (y b)) (y b) + ∑ k ∈ range 5, j k ^ 2 / sig w k - … ≤ …
  subst s0
  --> hs : 0 < 2;  hP : ∀ (f g : Fn), (P g) f = sgn 0 * (P f) g
  --> hy : ∀ (b i : ℕ), y b i = ld 0 b i * ys P b i
  --> l1 : ∀ (b i : ℕ), (TensorProduct.lift P) (tL 0 b i) = y b i
  --> e : ∑ b ∈ range 2, ∑ c ∈ range 2, ((QF nL fun x1 x2 => VL w 0 b x1 c x2) (ys P b)) (ys P c) = ∑ b ∈ range 2, ((QF nL (Vt 0 b)) (y b)) (y b) + if 0 = 0 then ∑ k ∈ range 5, j k ^ 2 / sig w k else 0
  --> ⊢ ∃ T, ∑ b ∈ range 2, ((QF nL (Vt 0 b)) (y b)) (y b) + ∑ k ∈ range 5, j k ^ 2 / sig w k - … ≤ …
  obtain ⟨c, hc⟩ : ∃ c : ℕ → ℝ, ∀ k, c k = j k / sig w k := ⟨_, fun _ => rfl⟩
  obtain ⟨U, hU⟩ : ∃ U, U = ∑ k ∈ range 5, c k • uF w k := ⟨_, rfl⟩
  obtain ⟨r, hr⟩ : ∃ r : ℕ → ℕ → ℝ, ∀ b, r b = ∑ k ∈ range 5, c k • Su w k b := ⟨_, fun _ => rfl⟩
  obtain ⟨T, hT⟩ := baz1 h hs (TensorProduct.lift P - W2 (adm_Sk h) U) (fun b => y b - r b) fun b hb i hi => by simp [l1, hU, hr, Su_eq h w _ hb hi]
  --> T : F2
  --> hT : ∑ b ∈ range 2, ((QF nL (Vt 0 b)) (y b - r b)) (y b - r b) ≤ 2 * (TensorProduct.lift P - (W2 ⋯) U) T - ((W2 ⋯) T) T
  have vs : ∀ x k b, QF nL (Vt 0 b) x (Su w k b) = ∑ i ∈ range nL, x i * VSu w k b i := fun x k b => by simp only [QF_eq, VSu, mul_sum, mul_assoc]
  have l2 : ∀ k, TensorProduct.lift P (uF w k) - ∑ b ∈ range 2, QF nL (Vt 0 b) (y b) (Su w k b) = j k + XX w P k / 2 := fun k => by
    --> k : ℕ
    --> ⊢ (TensorProduct.lift P) (uF w k) - ∑ b ∈ range 2, ((QF nL (Vt 0 b)) (y b)) (Su w k b) = j k + XX w P k / 2
    have a : TensorProduct.lift P (uF w k) - XX w P k / 2 = ∑ p ∈ range M, ∑ q ∈ range M, P (phi p) (phi q) * Ju w k p q := by
      simp only [uF, XX, map_sum, sum_div, ← sum_sub_distrib, Ju, mul_sum, sum_comm (s := range M) (t := range nz)]
      --> ⊢ ∑ x ∈ range nz, ((TensorProduct.lift P) (um w k x • prim (z0 + x) ⊗ₜ[ℝ] prim (z0 + x)) - ((P (kd (zk x) k • (prim (z0 + x) - aF w x))) (um w k x • (prim (z0 + x) + aF w x)) + (P (um w k x • (prim (z0 + x) + aF w x))) (kd (zk x) k • (prim (z0 + x) - aF w x))) / 2) = ∑ y ∈ range nz, ∑ x ∈ range M, ∑ x_1 ∈ range M, (P (phi x)) (phi x_1) * (um w k y * zoff w y x * zoff w y x_1)
      refine rcongr fun z _ => Eq.trans (b := um w k z * P (aF w z) (aF w z)) ?_ ?_
      --> z : ℕ;  x✝ : z < nz
      --> ⊢ (TensorProduct.lift P) (um w k z • prim (z0 + z) ⊗ₜ[ℝ] prim (z0 + z)) - ((P (kd (zk z) k • (prim (z0 + z) - aF w z))) (um w k z • (prim (z0 + z) + aF w z)) + (P (um w k z • (prim (z0 + z) + aF w z))) (kd (zk z) k • (prim (z0 + z) - aF w z))) / 2 = um w k z * (P (aF w z)) (aF w z)
      · by_cases e : zk z = k <;> simp [um, e]; /-> e : zk z = k  ⊢ zmu w z * (P (prim (z0 + z))) (prim (z0 + z)) - (zmu w z * (P (prim (z0 + z))) (prim (z0 + z)) + zmu w z * (P (prim (z0 + z))) (aF w z) - (zmu w z * (P (aF w z)) (prim (z0 + z)) + zmu w z * (P (aF w z)) (aF w z)) + (zmu w z * ((P (prim (z0 + z))) (prim (z0 + z)) - (P (prim (z0 + z))) (aF w z)) + zmu w z * ((P (aF w z)) (prim (z0 + z)) - (P (aF w z)) (aF w z)))) / 2 = zmu w z * (P (aF w z)) (aF w z) -/ ring
      --> z : ℕ;  x✝ : z < nz
      --> ⊢ um w k z * (P (aF w z)) (aF w z) = ∑ x ∈ range M, ∑ x_1 ∈ range M, (P (phi x)) (phi x_1) * (um w k z * zoff w z x * zoff w z x_1)
      · rw [aF, ← QF_bil, QF_eq]; simp only [mul_sum]; /-> ⊢ ∑ x ∈ range M, ∑ i ∈ range M, um w k z * (zoff w z x * (P (phi x)) (phi i) * zoff w z i) = … -/ exact rcongr fun _ _ => rcongr fun _ _ => by ring
    rw [expand h hP] at a
    --> a : … = ∑ b ∈ range 2, ∑ i ∈ range nL, ys P b i * (Ju w k (Numerics.lp b i) (lq b i) + sgn 0 * Ju w k (lq b i) (Numerics.lp b i))
    suffices j k + ∑ b ∈ range 2, QF nL (Vt 0 b) (y b) (Su w k b) = TensorProduct.lift P (uF w k) - XX w P k / 2 by linarith
    simp only [a, hj, vs, ← sum_add_distrib]; refine rcongr fun b _ => rcongr fun i _ => ?_
    --> b : ℕ;  x✝¹ : b < 2;  i : ℕ;  x✝ : i < nL
    --> ⊢ Jr w k b i * ys P b i + y b i * VSu w k b i = ys P b i * (Ju w k (Numerics.lp b i) (lq b i) + sgn 0 * Ju w k (lq b i) (Numerics.lp b i))
    rw [Jr, hy, show Ju w k (lq b i) (Numerics.lp b i) = Ju w k (Numerics.lp b i) (lq b i) from rcongr fun _ _ => mul_right_comm ..]; simp only [sgn, if_true]; /-> ⊢ (2 * Ju w k (Numerics.lp b i) (lq b i) - ld 0 b i * VSu w k b i) * ys P b i + ld 0 b i * ys P b i * VSu w k b i = ys P b i * (Ju w k (Numerics.lp b i) (lq b i) + 1 * Ju w k (Numerics.lp b i) (lq b i)) -/ ring
  have l3 : TensorProduct.lift P U - ∑ b ∈ range 2, QF nL (Vt 0 b) (y b) (r b) = ∑ k ∈ range 5, c k * (j k + XX w P k / 2) := by
    simp only [← l2, hU, hr, map_sum, map_smul, sum2, smul_eq_mul, mul_sub, mul_add, sum_sub_distrib, sum_add_distrib]
  have l4 : ∑ k ∈ range 5, c k ^ 2 * (sig w k - cost w k / 2) - W2 (adm_Sk h) U U + ∑ b ∈ range 2, QF nL (Vt 0 b) (r b) (r b) ≥ 0 := by
    refine (psd_QF ps c).trans_eq ?_; rw [QF_add, QF_sub, QF_sum 5 2]; congr 2
    --> ⊢ ((QF 5 fun k l => Numerics.kd k l * (sig w k - cost w k / 2)) c) c = …
    · exact rcongr fun k hk => by simp [Numerics.kd, hk]; /-> k : ℕ;  hk : k < 5  ⊢ c k * (sig w k - cost w k / 2) * c k = c k ^ 2 * (sig w k - cost w k / 2) -/ ring
    --> ⊢ ((QF 5 fun k l => ∑ y ∈ range nz, um w k y * ZU w l y) c) c = ((W2 ⋯) U) U
    · rw [QF_eq', hU, LinearMap.map_sum₂]; simp only [LinearMap.map_smul₂]; simp only [map_sum, map_smul, smul_eq_mul]
      --> ⊢ ∑ i ∈ range 5, c i * ∑ j ∈ range 5, c j * ∑ y ∈ range nz, um w i y * ZU w j y = ∑ x ∈ range 5, c x * ∑ x_1 ∈ range 5, c x_1 * ((W2 ⋯) (uF w x)) (uF w x_1)
      simp only [uF, LinearMap.map_sum₂, LinearMap.map_smul₂]; simp only [map_sum, map_smul, W2_t, sk_prim h]; /-> ⊢ … = ∑ x ∈ range 5, c x * ∑ x_1 ∈ range 5, c x_1 * ∑ x_2 ∈ range nz, um w x x_2 • ∑ x ∈ range nz, um w x_1 x • (PQ (z0 + x_2) (z0 + x) * PQ (z0 + x_2) (z0 + x) * sker (PV (z0 + x_2) (z0 + x) + PV (z0 + x_2) (z0 + x)) (d2 (PP (z0 + x_2) (z0 + x)) (PP (z0 + x_2) (z0 + x)))) -/ simp [ZU, ZZ, zeri, zP, sq3, d2]
    --> ⊢ (fun k => ((QF 5 fun k_1 l => ∑ i ∈ range nL, Su w k_1 k i * VSu w l k i) c) c) = fun b => ((QF nL (Vt 0 b)) (r b)) (r b)
    · ext b; rw [QF_eq', hr, LinearMap.map_sum₂]; simp only [LinearMap.map_smul₂]; /-> b : ℕ  ⊢ ∑ i ∈ range 5, c i * ∑ j ∈ range 5, c j * ∑ i_1 ∈ range nL, Su w i b i_1 * VSu w j b i_1 = ∑ x ∈ range 5, c x • ((QF nL (Vt 0 b)) (Su w x b)) (∑ k ∈ range 5, c k • Su w k b) -/ simp only [map_sum, map_smul, smul_eq_mul, vs]
  have l5 : ∑ k ∈ range 5, (j k ^ 2 / sig w k - 2 * (XX w P k ^ 2 / (4 * cost w k))) ≤ ∑ k ∈ range 5, (2 * (c k * (j k + XX w P k / 2)) - c k ^ 2 * (sig w k - cost w k / 2)) := sum_le_sum fun k hk => by
    --> k : ℕ;  hk : k ∈ range 5
    --> ⊢ j k ^ 2 / sig w k - 2 * (XX w P k ^ 2 / (4 * cost w k)) ≤ 2 * (c k * (j k + XX w P k / 2)) - c k ^ 2 * (sig w k - cost w k / 2)
    obtain ⟨a, b⟩ := pos k (mem_range.1 hk)
    --> a : 0 < cost w k;  b : 0 < sig w k
    rw [← sub_nonneg]; refine (div_nonneg (sq_nonneg (XX w P k + cost w k * c k)) (mul_pos two_pos a).le).trans_eq ?_
    --> ⊢ (XX w P k + cost w k * c k) ^ 2 / (2 * cost w k) = … - (j k ^ 2 / sig w k - 2 * (XX w P k ^ 2 / (4 * cost w k)))
    rw [hc]; field_simp; /-> ⊢ (XX w P k * sig w k + cost w k * j k) ^ 2 * 4 = cost w k * j k * (sig w k * 2 * (j k * 2 + XX w P k) - j k * (sig w k * 2 - cost w k)) * 4 - sig w k * 2 * (cost w k * j k ^ 2 * 4 - XX w P k ^ 2 * sig w k * 2) -/ ring
  rw [sum_sub_distrib, sum_sub_distrib, ← mul_sum, ← mul_sum] at l5
  --> l5 : ∑ x ∈ range 5, j x ^ 2 / sig w x - 2 * ∑ i ∈ range 5, XX w P i ^ 2 / (4 * cost w i) ≤ 2 * ∑ i ∈ range 5, c i * (j i + XX w P i / 2) - ∑ x ∈ range 5, c x ^ 2 * (sig w x - cost w x / 2)
  refine ⟨T + U, ?_⟩
  --> ⊢ … ≤ 2 * (TensorProduct.lift P) (T + U) - ((W2 ⋯) (T + U)) (T + U)
  simp only [sum2, map_add, map_sub, LinearMap.add_apply, LinearMap.sub_apply, W2_comm _ T U, QF_comm (Vt_comm 0 _) nL (r _) (y _)] at hT l3 l4 ⊢; linarith
lemma slack {w s} (hw : w < 2) (hs : s < 2) {P : Bil} (hP : ∀ f g, P g f = sgn s * P f g) :
    0 ≤ ∑ b ∈ range 2, ∑ c ∈ range 2, QF nL (VL w s b · c ·) (ys P b) (ys P c) + S4 fun a b c d : Fin M => W4 w a b c d * (P (phi a) (phi b) * P (phi c) (phi d)) := by
  have z : ∀ b i, live s b i = 0 → ys P b i = 0 := fun b i k => by
    --> b i : ℕ;  k : live s b i = 0  ⊢ ys P b i = 0
    unfold live at k; split_ifs at k with l
    --> l : lw b i = 0 ∨ s ≠ 0 ∧ Numerics.lp b i = lq b i;  k : 0 = 0
    rcases l with l | ⟨l, e⟩; /-> l : lw b i = 0 -/ simp [ys, l]
    --> l : s ≠ 0;  e : Numerics.lp b i = lq b i
    have := hP (phi (lq b i)) (phi (lq b i)); rw [sgn, if_neg l] at this
    --> this : (P (phi (lq b i))) (phi (lq b i)) = -1 * (P (phi (lq b i))) (phi (lq b i))
    rw [ys, e]; /-> ⊢ lw b i * (P (phi (lq b i))) (phi (lq b i)) = 0 -/ exact mul_eq_zero_of_right _ (by linarith)
  have e : S4 (fun a b c d : Fin M => W4 w a b c d * (P (phi a) (phi b) * P (phi c) (phi d))) = ∑ p ∈ range M, ∑ q ∈ range M, P (phi p) (phi q) * ∑ r ∈ range M, ∑ t ∈ range M, P (phi r) (phi t) * W4 w p q r t := by
    simp only [sum_range, mul_sum]; /-> ⊢ … = ∑ i, ∑ i_1, ∑ x, ∑ i_2, (P (phi ↑i)) (phi ↑i_1) * ((P (phi ↑x)) (phi ↑i_2) * W4 w ↑i ↑i_1 ↑x ↑i_2) -/ exact s4c fun _ _ _ _ => by ring
  refine le_trans (b := ∑ b ∈ range 2, ∑ c ∈ range 2, QF nL (PL w s b · c ·) (ys P b) (ys P c)) ?_ (le_of_eq ?_)
  --> ⊢ 0 ≤ ∑ b ∈ range 2, ∑ c ∈ range 2, ((QF nL fun x1 x2 => PL w s b x1 c x2) (ys P b)) (ys P c)
  · have a := fun b hb => psd_QF (h.slack w hw s hs b hb) (ys P b)
    --> a : ∀ b < 2, 0 ≤ ((QF nL fun i j => PL w s b i b j - ↑(2 * nL) * epsP * Numerics.kd i j) (ys P b)) (ys P b)
    simp only [QF_sub, QF_mul, n_kd, QF_kd, Nat.cast_mul, Nat.cast_ofNat] at a
    --> a : ∀ b < 2, 0 ≤ ((QF nL fun i => PL w s b i b) (ys P b)) (ys P b) - 2 * ↑nL * epsP * ∑ i ∈ range nL, ys P b i ^ 2
    have c := fun b hb => (abs_le.1 (QF_small (fun i hi j hj => h.cross.2 i hi w hw s hs b hb j hj) (ys P b) (ys P (1 - b)))).1
    --> c : ∀ b < 2, -(↑nL * epsP / 2 * (∑ i ∈ range nL, ys P b i ^ 2 + ∑ i ∈ range nL, ys P (1 - b) i ^ 2)) ≤ ((QF nL fun i => PL w s b i (1 - b)) (ys P b)) (ys P (1 - b))
    have c0 := c 0 (by omega); have c1 := c 1 (by omega)
    --> c0 : -(↑nL * epsP / 2 * (∑ i ∈ range nL, ys P 0 i ^ 2 + ∑ i ∈ range nL, ys P (1 - 0) i ^ 2)) ≤ ((QF nL fun i => PL w s 0 i (1 - 0)) (ys P 0)) (ys P (1 - 0))
    --> c1 : -(↑nL * epsP / 2 * (∑ i ∈ range nL, ys P 1 i ^ 2 + ∑ i ∈ range nL, ys P (1 - 1) i ^ 2)) ≤ ((QF nL fun i => PL w s 1 i (1 - 1)) (ys P 1)) (ys P (1 - 1))
    simp only [sum2, Nat.sub_zero, Nat.sub_self] at c0 c1 ⊢; linear_combination a 0 (by omega) + a 1 (by omega) + c0 + c1 + mul_nonneg (mul_nonneg nL.cast_nonneg h.cross.1.le) (add_nonneg (sum_nonneg fun i (_ : i ∈ range nL) => sq_nonneg (ys P 0 i)) (sum_nonneg fun i (_ : i ∈ range nL) => sq_nonneg (ys P 1 i)))
  --> ⊢ ∑ b ∈ range 2, ∑ c ∈ range 2, ((QF nL fun x1 x2 => PL w s b x1 c x2) (ys P b)) (ys P c) = …
  rw [e]; simp only [expand h hP]; simp only [mul_sum, ← sum_add_distrib, sum_comm (s := range nL) (t := range 2), QF_eq]
  refine rcongr fun b _ => rcongr fun c _ => rcongr fun i _ => rcongr fun j _ => ?_
  --> b : ℕ;  x✝³ : b < 2;  c : ℕ;  x✝² : c < 2;  i : ℕ;  x✝¹ : i < nL;  j : ℕ;  x✝ : j < nL
  --> ⊢ ys P b i * PL w s b i c j * ys P c j = ys P b i * VL w s b i c j * ys P c j + ys P b i * (ys P c j * (W4 w (Numerics.lp b i) (lq b i) (Numerics.lp c j) (lq c j) + sgn s * W4 w (Numerics.lp b i) (lq b i) (lq c j) (Numerics.lp c j)) + sgn s * (ys P c j * (W4 w (lq b i) (Numerics.lp b i) (Numerics.lp c j) (lq c j) + sgn s * W4 w (lq b i) (Numerics.lp b i) (lq c j) (Numerics.lp c j))))
  unfold PL; split_ifs with k
  --> k : live s b i = 0 ∨ live s c j = 0  ⊢ ys P b i * (Numerics.kd b c * Numerics.kd i j) * ys P c j = …
  · rcases k with k | k <;> simp [z _ _ k]
  --> k : ¬(live s b i = 0 ∨ live s c j = 0)
  --> ⊢ ys P b i * (VL w s b i c j + WL w s (Numerics.lp b i) (lq b i) (Numerics.lp c j) (lq c j)) * ys P c j = …
  · simp only [WL, n_sgn, sgn]; split_ifs <;> ring
lemma ghosts {w} (hw : w < 2) (S : St) : ∃ z : Fin S.na → ℕ → ℝ, ∑ t, ∑ k ∈ range 5, XX w (S.Pf t) k ^ 2 / (4 * cost w k) +
    ∑ t, (2 * ∑ j ∈ range nz, z t j * ip (prim (z0 + j) - aF w j) (S.u t) + QF nz (Ym w) (z t) (z t)) ≤ 0 := by
  obtain ⟨e0, k5, hY⟩ := h.Y
  --> e0 : 0 < epsY;  k5 : ∀ z < nz, zk z < 5
  --> hY : ∀ w < 2, psd nz fun i j => Ym w i j - epsY * Numerics.kd i j
  have zf : ∀ y z, zk y = zk z → zF w y z = ip (prim (z0 + y) + aF w y) (prim (z0 + z) + aF w z) := fun y z e => by
    --> y z : ℕ;  e : zk y = zk z  ⊢ zF w y z = (ip (prim (z0 + y) + aF w y)) (prim (z0 + z) + aF w z)
    have a : ∀ z, LC' nb (za w z) gB = aF w z := fun z => lc_lc ..
    have b : ∀ z a, Sz z a = ip (prim (z0 + z)) (gB a) := fun _ _ => PQ_eq ..
    have c : ∀ a, zs w y a = ip (prim (z0 + y) + aF w y) (gB a) := fun a => by simp only [zs, b, phS_eq h, LinearMap.map_add₂, aF, lc_l]
    rw [zF, if_pos e]; simp only [b, c, ← lc_r, a, PQ_eq]; /-> ⊢ (ip (prim (z0 + y))) (prim (z0 + z)) + (ip (prim (z0 + z))) (aF w y) + (ip (prim (z0 + y) + aF w y)) (aF w z) = … -/ simp only [map_add, LinearMap.add_apply, ip_comm (aF w y) (prim _)]
  have := fun k (hk : k < 5) => S.boson (fun i j : Fin nz => kd (zk i) k * kd (zk j) k * (Ym w i j - epsY * kd i.1 j) + epsY * kd i j)
    (fun i j => by simp only [Ym, max_comm i.1, min_comm i.1, @eq_comm _ (zk i), kd_comm i, kd_comm i.1, mul_comm (kd (zk i) k)]) epsY e0
    (fun x => by
      --> k : ℕ;  hk : k < 5;  x : Fin nz → ℝ
      --> ⊢ epsY * ∑ i, x i ^ 2 ≤ ∑ i, ∑ j, (kd (zk ↑i) k * kd (zk ↑j) k * (Ym w ↑i ↑j - epsY * kd ↑i ↑j) + epsY * kd i j) * (x i * x j)
      have := psd_fin (hY w hw) fun i => kd (zk i) k * x i
      --> this : 0 ≤ ∑ a, ∑ b, (fun a b => Ym w ↑a ↑b - epsY * Numerics.kd ↑a ↑b) a b * (kd (zk ↑a) k * x a * (kd (zk ↑b) k * x b))
      simp only [add_mul, sum_add_distrib]; /-> ⊢ epsY * ∑ i, x i ^ 2 ≤ ∑ x_1, ∑ x_2, kd (zk ↑x_1) k * kd (zk ↑x_2) k * (Ym w ↑x_1 ↑x_2 - epsY * kd ↑x_1 ↑x_2) * (x x_1 * x x_2) + ∑ x_1, ∑ x_2, epsY * kd x_1 x_2 * (x x_1 * x x_2) -/ refine le_add_of_nonneg_of_le (this.trans_eq (sum_congr rfl fun _ _ => sum_congr rfl fun _ _ => by simp only [n_kd]; ring)) (by simp [kd, mul_sum, sq]))
    (fun z => kd (zk z) k • (prim (z0 + z) - aF w z)) (fun z => um w k z • (prim (z0 + z) + aF w z)) _ ((h.sig w hw).1 k hk).1 (by
      --> k : ℕ;  hk : k < 5
      --> ⊢ cost w k = ∑ i, ∑ j, (kd (zk ↑i) k * kd (zk ↑j) k * (Ym w ↑i ↑j - epsY * kd ↑i ↑j) + epsY * kd i j) * (ip (um w k ↑i • (prim (z0 + ↑i) + aF w ↑i))) (um w k ↑j • (prim (z0 + ↑j) + aF w ↑j))
      simp only [cost, sum_range]; refine sum_congr rfl fun i _ => sum_congr rfl fun j _ => ?_
      --> i : Fin nz;  x✝¹ : i ∈ univ;  j : Fin nz;  x✝ : j ∈ univ
      --> ⊢ um w k ↑i * um w k ↑j * Ym w ↑i ↑j * zF w ↑i ↑j = …
      by_cases a : zk i = k; swap; /-> a : ¬zk ↑i = k -/ simp [um, a]
      --> a : zk ↑i = k
      by_cases b : zk j = k; swap; /-> b : ¬zk ↑j = k -/ simp [um, b]
      --> b : zk ↑j = k
      simp only [zf i j (a.trans b.symm), a, b, kd_self, map_smul, LinearMap.smul_apply, smul_eq_mul, show kd i j = kd i.1 j by simp [kd, Fin.ext_iff]]; /-> ⊢ um w k ↑i * um w k ↑j * Ym w ↑i ↑j * (ip (prim (z0 + ↑i) + aF w ↑i)) (prim (z0 + ↑j) + aF w ↑j) = (1 * 1 * (Ym w ↑i ↑j - epsY * kd ↑i ↑j) + epsY * kd ↑i ↑j) * (um w k ↑j * (um w k ↑i * (ip (prim (z0 + ↑i) + aF w ↑i)) (prim (z0 + ↑j) + aF w ↑j))) -/ ring)
  choose! Z hZ using this
  --> Z : ℕ → Fin S.na → Fin nz → ℝ
  obtain ⟨z, hz⟩ : ∃ z : Fin S.na → ℕ → ℝ, ∀ t (j : Fin nz), z t j = Z (zk j) t j := ⟨fun t j => if h : j < nz then Z (zk j) t ⟨j, h⟩ else 0, by simp⟩
  refine ⟨z, le_trans ?_ (sum_nonpos fun k hk => hZ k (mem_range.1 hk))⟩
  rw [sum_add_distrib (s := range 5), sum_comm]; refine add_le_add (by simp only [XX, sum_range (n := nz), ← sum_div]; rfl) ?_
  --> ⊢ … ≤ ∑ x ∈ range 5, ∑ t, (2 * ∑ i, Z x t i * (ip (kd (zk ↑i) x • (prim (z0 + ↑i) - aF w ↑i))) (S.u t) + ∑ i, ∑ j, (kd (zk ↑i) x * kd (zk ↑j) x * (Ym w ↑i ↑j - epsY * kd ↑i ↑j) + epsY * kd i j) * (Z x t i * Z x t j))
  rw [sum_comm]; refine sum_le_sum fun t _ => ?_
  --> t : Fin S.na;  x✝ : t ∈ univ  ⊢ … + ((QF nz (Ym w)) (z t)) (z t) ≤ ∑ x ∈ range 5, …
  simp only [sum_add_distrib, ← mul_sum, QF_eq, sum_range (n := nz), hz, add_mul]
  refine add_le_add (le_of_eq (congrArg _ ?_)) ?_
  --> ⊢ ∑ x, Z (zk ↑x) t x * (ip (prim (z0 + ↑x) - aF w ↑x)) (S.u t) = ∑ i ∈ range 5, ∑ i_1, Z i t i_1 * (ip (kd (zk ↑i_1) i • (prim (z0 + ↑i_1) - aF w ↑i_1))) (S.u t)
  · rw [sum_comm]; refine sum_congr rfl fun i _ => ?_
    --> i : Fin nz;  x✝ : i ∈ univ
    --> ⊢ Z (zk ↑i) t i * (ip (prim (z0 + ↑i) - aF w ↑i)) (S.u t) = ∑ x ∈ range 5, Z x t i * (ip (kd (zk ↑i) x • (prim (z0 + ↑i) - aF w ↑i))) (S.u t)
    rw [sum_eq_single_of_mem _ (mem_range.2 (k5 i i.2)) fun k _ n => by simp [kd, n.symm]]; /-> ⊢ … = Z (zk ↑i) t i * (ip (kd (zk ↑i) (zk ↑i) • (prim (z0 + ↑i) - aF w ↑i))) (S.u t) -/ simp
  --> ⊢ ∑ x, ∑ x_1, Z (zk ↑x) t x * Ym w ↑x ↑x_1 * Z (zk ↑x_1) t x_1 ≤ ∑ x ∈ range 5, ∑ x_1, ∑ x_2, kd (zk ↑x_1) x * kd (zk ↑x_2) x * (Ym w ↑x_1 ↑x_2 - epsY * kd ↑x_1 ↑x_2) * (Z x t x_1 * Z x t x_2) + ∑ x ∈ range 5, ∑ x_1, ∑ x_2, epsY * kd x_1 x_2 * (Z x t x_1 * Z x t x_2)
  · simp only [← sum_add_distrib, sum_comm (γ := ℕ) (α := Fin nz)]; refine sum_le_sum fun i _ => sum_le_sum fun j _ => ?_
    --> i : Fin nz;  x✝¹ : i ∈ univ;  j : Fin nz;  x✝ : j ∈ univ
    --> ⊢ Z (zk ↑i) t i * Ym w ↑i ↑j * Z (zk ↑j) t j ≤ ∑ x ∈ range 5, (kd (zk ↑i) x * kd (zk ↑j) x * (Ym w ↑i ↑j - epsY * kd ↑i ↑j) * (Z x t i * Z x t j) + epsY * kd i j * (Z x t i * Z x t j))
    rw [← add_sum_erase _ _ (mem_range.2 (k5 i i.2))]
    --> ⊢ … ≤ kd (zk ↑i) (zk ↑i) * kd (zk ↑j) (zk ↑i) * (Ym w ↑i ↑j - epsY * kd ↑i ↑j) * (Z (zk ↑i) t i * Z (zk ↑i) t j) + epsY * kd i j * (Z (zk ↑i) t i * Z (zk ↑i) t j) + ∑ x ∈ (range 5).erase (zk ↑i), …
    refine le_add_of_le_of_nonneg (le_of_eq ?_) (sum_nonneg fun k n => ?_)
    --> ⊢ Z (zk ↑i) t i * Ym w ↑i ↑j * Z (zk ↑j) t j = kd (zk ↑i) (zk ↑i) * kd (zk ↑j) (zk ↑i) * (Ym w ↑i ↑j - epsY * kd ↑i ↑j) * (Z (zk ↑i) t i * Z (zk ↑i) t j) + epsY * kd i j * (Z (zk ↑i) t i * Z (zk ↑i) t j)
    · rw [show kd i.1 j = kd i j by simp [kd, Fin.ext_iff]]
      --> ⊢ … = … * (Ym w ↑i ↑j - epsY * kd i j) * (Z (zk ↑i) t i * Z (zk ↑i) t j) + …
      by_cases e : zk j = zk i
      --> e : zk ↑j = zk ↑i
      · simp only [e, kd_self]; /-> ⊢ Z (zk ↑i) t i * Ym w ↑i ↑j * Z (zk ↑i) t j = 1 * 1 * (Ym w ↑i ↑j - epsY * kd i j) * (Z (zk ↑i) t i * Z (zk ↑i) t j) + … -/ ring
      --> e : ¬zk ↑j = zk ↑i
      · simp [kd, e, Ym, Ne.symm e, show i ≠ j by rintro rfl; /-> e : ¬zk ↑i = zk ↑i  ⊢ False -/ exact e rfl]
    --> k : ℕ;  n : k ∈ (range 5).erase (zk ↑i)
    --> ⊢ 0 ≤ kd (zk ↑i) k * kd (zk ↑j) k * (Ym w ↑i ↑j - epsY * kd ↑i ↑j) * (Z k t i * Z k t j) + epsY * kd i j * (Z k t i * Z k t j)
    · by_cases e : i = j
      --> e : i = j
      · subst e; simp [kd, (ne_of_mem_erase n).symm, ← sq]; /-> ⊢ 0 ≤ epsY * Z k t i ^ 2 -/ positivity
      --> e : ¬i = j
      · simp [kd, (ne_of_mem_erase n).symm, e]
lemma active {w} (hw : w < 2) (S : St) (q : PQG (fun p q : Fin M => S.g (phi p) (phi q)) fun p q r s => S.G (phi p) (phi q) (phi r) (phi s)) :
    0 ≤ S4 (fun a b c d : Fin M => ZT w a b c d * S.G (phi a) (phi b) (phi c) (phi d)) + ∑ t, QF M (hl w) (xs (S.u t)) (xs (S.u t)) + cT w := by
  have b : ∀ k < 4, ∀ c : Fin M × Fin M → ℝ, PS fun x y => c x * c y * Zt w k x.1 x.2 y.1 y.2 := fun k hk => psd_map (h.blocks w hw k hk) fun x : Fin M × Fin M => zix w k x.1 x.2
  have b1 : ∀ k < 4, PS fun x y : Fin M × Fin M => Zt w k x.1 x.2 y.1 y.2 := fun k hk => by simpa using b k hk 1
  have := sdp (fun a b c d : Fin M => Zt w 0 a b c d) (fun a b c d => Zt w 1 a b c d) (fun a b c d => ZQ w a b c d) (fun a b => Zb w 4 a b) (fun a b => Zb w 5 a b) (fun a b => zm w a b) q (b1 0 (by omega)) (b1 1 (by omega))
    (fun x => by simpa only [ZQ, add_mul, sum_add_distrib] using add_nonneg (b1 2 (by omega) x) (b 3 (by omega) (fun x => osg x.1 x.2) x)) (psd_fin (h.small w hw).2) (by
      --> ⊢ ∑ a, ∑ c, Zb w 4 ↑a ↑c * ∑ b, S.G (phi ↑a) (phi ↑b) (phi ↑c) (phi ↑b) ≤ 9 * ∑ a, ∑ c, Zb w 4 ↑a ↑c * S.g (phi ↑a) (phi ↑c)
      obtain ⟨L, hL⟩ := ps_fac _ (psd_fin (h.small w hw).1) fun i j => by simp only [Zb, tri, max_comm i.1, min_comm i.1, mul_comm (zd w 4 i)]
      --> L : Matrix (Fin M) (Fin M) ℝ;  hL : ∀ (i j : Fin M), Zb w 4 ↑i ↑j = ∑ n, L n i * L n j
      have := sum_le_sum fun n (_ : n ∈ univ) => S.contract (phi_bes' h) (∑ a, L n a • phi a)
      --> this : ∑ i, ∑ q, S.G (∑ a, L i a • phi ↑a) (phi ↑q) (∑ a, L i a • phi ↑a) (phi ↑q) ≤ ∑ i, 9 * S.g (∑ a, L i a • phi ↑a) (∑ a, L i a • phi ↑a)
      simp only [St.G, St.g, bil_l, sum_mul_sum] at this
      --> this : ∑ x, ∑ q, ∑ x_1, ∑ i, ∑ j, L x i * ((S.Pf x_1) (phi ↑i)) (phi ↑q) * (L x j * ((S.Pf x_1) (phi ↑j)) (phi ↑q)) ≤ ∑ x, 9 * ∑ x_1, ∑ i, ∑ j, L x i * (ip (phi ↑i)) (S.u x_1) * (L x j * (ip (phi ↑j)) (S.u x_1))
      simp only [hL, sum_mul]; rw [sum_comm_cycle, sum_comm_cycle (f := fun a c n => L n a * L n c * S.g (phi a) (phi c))]
      --> ⊢ ∑ z, ∑ x, ∑ y, L z x * L z y * ∑ b, S.G (phi ↑x) (phi ↑b) (phi ↑y) (phi ↑b) ≤ 9 * ∑ z, ∑ x, ∑ y, L z x * L z y * S.g (phi ↑x) (phi ↑y)
      refine le_trans (le_of_eq ?_) (this.trans_eq ?_)
      --> ⊢ … = ∑ x, ∑ q, ∑ x_1, ∑ i, ∑ j, L x i * ((S.Pf x_1) (phi ↑i)) (phi ↑q) * (L x j * ((S.Pf x_1) (phi ↑j)) (phi ↑q))
      · refine sum_congr rfl fun n _ => ?_
        --> n : Fin M;  x✝ : n ∈ univ
        --> ⊢ ∑ x, ∑ y, L n x * L n y * … = ∑ q, ∑ x, ∑ i, ∑ j, L n i * ((S.Pf x) (phi ↑i)) (phi ↑q) * (L n j * ((S.Pf x) (phi ↑j)) (phi ↑q))
        simp only [mul_sum, St.G, sum_comm (γ := Fin S.nb) (α := Fin M), mul_mul_mul_comm (L _ _) (L _ _)]; /-> ⊢ ∑ x, ∑ y, ∑ x_1, ∑ x_2, L n x * ((S.Pf x_2) (phi ↑x)) (phi ↑x_1) * (L n y * ((S.Pf x_2) (phi ↑y)) (phi ↑x_1)) = ∑ x, ∑ x_1, ∑ y, ∑ x_2, L n x_1 * ((S.Pf x_2) (phi ↑x_1)) (phi ↑x) * (L n y * ((S.Pf x_2) (phi ↑y)) (phi ↑x)) -/ exact sum_comm_cycle
      --> ⊢ ∑ x, 9 * ∑ x_1, ∑ i, ∑ j, L x i * (ip (phi ↑i)) (S.u x_1) * (L x j * (ip (phi ↑j)) (S.u x_1)) = …
      · simp only [mul_sum, St.g, sum_comm (γ := Fin S.na) (α := Fin M), mul_mul_mul_comm (L _ _) (L _ _)])
  refine this.trans (add_le_add (add_le_add (le_of_eq (s4c fun a b c d => by simp [ZT, kd, Fin.ext_iff])) ?_) (by simp only [cT, sum_range]; /-> ⊢ (S4 fun p q r s => Zt w 0 ↑p ↑q ↑r ↑s * (zm w ↑p ↑q * zm w ↑r ↑s)) + ∑ p, ∑ q, (4 * ZQ w ↑p ↑q ↑p ↑q - 2 * ZQ w ↑p ↑q ↑q ↑p) + 2 * ∑ p, Zb w 5 ↑p ↑p ≤ ∑ i, ∑ i_1, ∑ i_2, ∑ i_3, Zt w 0 ↑i ↑i_1 ↑i_2 ↑i_3 * (zm w ↑i ↑i_1 * zm w ↑i_2 ↑i_3) + ∑ i, ∑ i_1, (4 * ZQ w ↑i ↑i_1 ↑i ↑i_1 - 2 * ZQ w ↑i ↑i_1 ↑i_1 ↑i) + 2 * ∑ p, Zb w 5 ↑p ↑p -/ rfl))
  --> ⊢ ∑ q, ∑ s, (∑ p, ∑ r, (kd p r * (Zt w 0 ↑p ↑q ↑r ↑s + Zt w 1 ↑p ↑q ↑r ↑s - 2 * ZQ w ↑p ↑q ↑r ↑s - 2 * ZQ w ↑q ↑p ↑s ↑r + ZQ w ↑p ↑q ↑s ↑r + ZQ w ↑q ↑p ↑r ↑s) - zm w ↑p ↑r * (Zt w 0 ↑p ↑r ↑q ↑s + Zt w 0 ↑q ↑s ↑p ↑r)) + 9 * Zb w 4 ↑q ↑s - Zb w 5 ↑q ↑s) * S.g (phi ↑q) (phi ↑s) ≤ …
  have o := q.one _ (psd_fin (h.onebody w hw))
  --> o : 0 ≤ ∑ a, ∑ b, (hl w ↑a ↑b - hT w ↑a ↑b) * S.g (phi ↑a) (phi ↑b)
  simp only [sub_mul, sum_sub_distrib, sub_nonneg] at o
  --> o : ∑ x, ∑ x_1, hT w ↑x ↑x_1 * S.g (phi ↑x) (phi ↑x_1) ≤ ∑ x, ∑ x_1, hl w ↑x ↑x_1 * S.g (phi ↑x) (phi ↑x_1)
  refine le_trans (le_of_eq ?_) (o.trans_eq ?_)
  --> ⊢ … = ∑ x, ∑ x_1, hT w ↑x ↑x_1 * S.g (phi ↑x) (phi ↑x_1)
  · simp only [hT, sum_range, kd, Fin.ext_iff, ite_mul, one_mul, zero_mul]
  --> ⊢ ∑ x, ∑ x_1, hl w ↑x ↑x_1 * S.g (phi ↑x) (phi ↑x_1) = ∑ t, ((QF M (hl w)) (xs (S.u t))) (xs (S.u t))
  · simp only [QF_eq, sum_range, St.g, mul_sum, sum_comm (γ := Fin S.na) (α := Fin M), xs, mul_assoc, mul_left_comm (hl _ _ _)]
lemma lower {w} (hw : w < 2) : ∀ ψ, Mol.IsState ψ → Elow w ≤ Mol.energy ψ + lam w * momentumCorrelation ψ := by
  refine lower_st _ _ M _ (phi_bes' h) fun S sp hS q => ?_
  --> S : St;  sp : ∀ (p : Fin M), phi ↑p ∈ Submodule.span ℝ (Set.range S.e);  hS : S.Pos
  --> q : PQG (fun p q => S.g (phi ↑p) (phi ↑q)) fun p q r s => S.G (phi ↑p) (phi ↑q) (phi ↑r) (phi ↑s)
  --> ⊢ Elow w ≤ S.En + lam w * S.Ko
  obtain ⟨z, hz⟩ := ghosts h hw S
  --> z : Fin S.na → ℕ → ℝ
  --> hz : ∑ t, ∑ k ∈ range 5, XX w (S.Pf t) k ^ 2 / (4 * cost w k) + ∑ t, (2 * ∑ j ∈ range nz, z t j * (ip (prim (z0 + j) - aF w j)) (S.u t) + ((QF nz (Ym w)) (z t)) (z t)) ≤ 0
  choose T hT using fun t => baz2 h hw (S.sg2 t) (S.Pf_par t)
  --> T : Fin S.nb → Fn ⊗[ℝ] Fn
  --> hT : ∀ (t : Fin S.nb), ∑ b ∈ range 2, ∑ c ∈ range 2, ((QF nL fun x1 x2 => VL w (S.sg t) b x1 c x2) (ys (S.Pf t) b)) (ys (S.Pf t) c) - 2 * ∑ k ∈ range 5, XX w (S.Pf t) k ^ 2 / (4 * cost w k) ≤ 2 * (TensorProduct.lift (S.Pf t)) (T t) - ((W2 ⋯) (T t)) (T t)
  have a1 := long3 h S hS
  --> a1 : ∑ t, ((1 - 80 * eH) * (kin (S.u t)) (S.u t) + (ip ((mulF VF) (S.u t))) (S.u t)) + 1 / 2 * ∑ m ∈ range nm, (S.G2 (gop m) (gop m) + ∑ t, (ip ((gop m) (S.u t))) ((gop m) (S.u t))) + S.W Ks / 2 + Enuc - 45 * De - Elong / 2 - 100 * e0 ≤ S.En
  have a2 := squares h hw S sp
  have a3 := sum_le_sum fun t (_ : t ∈ univ) => one_body h hw (S.u t) (z t)
  have a4 := (sum_le_sum fun t _ => hT t).trans (S.bazley (adm_Ks h) (adm_Sk h) (short_ok h) T)
  --> a4 : ∑ i, (∑ b ∈ range 2, ∑ c ∈ range 2, ((QF nL fun x1 x2 => VL w (S.sg i) b x1 c x2) (ys (S.Pf i) b)) (ys (S.Pf i) c) - 2 * ∑ k ∈ range 5, XX w (S.Pf i) k ^ 2 / (4 * cost w k)) ≤ S.W Ks
  have a5 := sum_nonneg fun t (_ : t ∈ univ) => slack h hw (S.sg2 t) (S.Pf_par t)
  --> a5 : 0 ≤ ∑ i, (∑ b ∈ range 2, ∑ c ∈ range 2, ((QF nL fun x1 x2 => VL w (S.sg i) b x1 c x2) (ys (S.Pf i) b)) (ys (S.Pf i) c) + S4 fun a b c d => W4 w ↑a ↑b ↑c ↑d * (((S.Pf i) (phi ↑a)) (phi ↑b) * ((S.Pf i) (phi ↑c)) (phi ↑d)))
  have a6 := active h hw S q
  --> a6 : 0 ≤ (S4 fun a b c d => ZT w ↑a ↑b ↑c ↑d * S.G (phi ↑a) (phi ↑b) (phi ↑c) (phi ↑d)) + ∑ t, ((QF M (hl w)) (xs (S.u t))) (xs (S.u t)) + cT w
  have a7 : ∑ t, S4 (fun a b c d : Fin M => W4 w a b c d * (S.Pf t (phi a) (phi b) * S.Pf t (phi c) (phi d))) =
      S4 (fun a b c d : Fin M => Kron w a b c d * S.G (phi a) (phi b) (phi c) (phi d)) + mu w * S4 (fun a b c d : Fin M => KW a b c d * S.G (phi a) (phi b) (phi c) (phi d)) - 2 * S4 (fun a b c d : Fin M => ZT w a b c d * S.G (phi a) (phi b) (phi c) (phi d)) := by
    have : ∀ x : ℝ, (if mu w = 0 then 0 else mu w * x) = mu w * x := fun x => by split_ifs with k <;> simp [k]
    simp only [S4, sum_comm (γ := Fin S.nb) (α := Fin M), ← mul_sum, W4, this, add_mul, sum_add_distrib, sub_mul, sum_sub_distrib, mul_assoc, St.G]
  have a8 : ∑ t, ip (S.u t) (S.u t) = 10 := by rw [← S.tr]; /-> ⊢ ∑ t, (ip (S.u t)) (S.u t) = ∑ t, ∑ a, S.U t a * S.U t a -/ simp [St.u, S.he _ _, kd]
  rw [sum_add_distrib, a7] at a5; rw [sum_sub_distrib, ← mul_sum] at a4
  --> a4 : ∑ x, ∑ b ∈ range 2, ∑ c ∈ range 2, ((QF nL fun x1 x2 => VL w (S.sg x) b x1 c x2) (ys (S.Pf x) b)) (ys (S.Pf x) c) - 2 * ∑ i, … ≤ S.W Ks
  --> a5 : 0 ≤ ∑ x, ∑ b ∈ range 2, ∑ c ∈ range 2, ((QF nL fun x1 x2 => VL w (S.sg x) b x1 c x2) (ys (S.Pf x) b)) (ys (S.Pf x) c) + (((S4 fun a b c d => Kron w ↑a ↑b ↑c ↑d * S.G (phi ↑a) (phi ↑b) (phi ↑c) (phi ↑d)) + mu w * S4 fun a b c d => KW ↑a ↑b ↑c ↑d * S.G (phi ↑a) (phi ↑b) (phi ↑c) (phi ↑d)) - 2 * S4 fun a b c d => ZT w ↑a ↑b ↑c ↑d * S.G (phi ↑a) (phi ↑b) (phi ↑c) (phi ↑d))
  simp only [sum_add_distrib, sum_sub_distrib, ← mul_sum, a8, Vop, kap] at a1 a2 a3 hz
  --> a1 : (1 - 80 * eH) * ∑ i, (kin (S.u i)) (S.u i) + ∑ x, (ip ((mulF VF) (S.u x))) (S.u x) + 1 / 2 * (∑ x ∈ range nm, S.G2 (gop x) (gop x) + ∑ x ∈ range nm, ∑ t, (ip ((gop x) (S.u t))) ((gop x) (S.u t))) + S.W Ks / 2 + Enuc - 45 * De - Elong / 2 - 100 * e0 ≤ S.En
  --> hz : … + (2 * ∑ i, ∑ j ∈ range nz, z i j * (ip (prim (z0 + j) - aF w j)) (S.u i) + ∑ x, ((QF nz (Ym w)) (z x)) (z x)) ≤ 0
  unfold Elow; /-> ⊢ Enuc - 45 * De - Elong / 2 - 100 * e0 - 10 * param w 2 - cT w ≤ S.En + lam w * S.Ko -/ linarith

end QC
end

/-! ## The upper bound on the ground energy -/
noncomputable section
namespace QC
open Finset Real Numerics MeasureTheory

lemma erf_tail {x : ℝ} (hx : 0 ≤ x) : |erf x - 1| ≤ exp (-x^2) := by
  have I : Integrable fun t : ℝ => exp (-t^2) := by simpa using integrable_exp_neg_mul_sq one_pos
  have G : ∫ t in Set.Ioi (0:ℝ), exp (-t^2) = √π / 2 := by simpa using integral_gaussian_Ioi 1
  have e : erf x - 1 = -(2 / √π * ∫ t in Set.Ioi 0, exp (-(t + x)^2)) := by
    have a := intervalIntegral.integral_interval_add_Ioi (a := 0) (b := x) I.integrableOn I.integrableOn
    --> a : (∫ (x : ℝ) in 0..x, rexp (-x ^ 2)) + ∫ (x : ℝ) in Set.Ioi x, rexp (-x ^ 2) ∂volume = ∫ (x : ℝ) in Set.Ioi 0, rexp (-x ^ 2) ∂volume
    have b := (measurePreserving_add_right volume x).setIntegral_preimage_emb (MeasurableEquiv.addRight x).measurableEmbedding (fun t => exp (-t^2)) (Set.Ioi x)
    --> b : ∫ (x_1 : ℝ) in (fun x_1 => x_1 + x) ⁻¹' Set.Ioi x, rexp (-(x_1 + x) ^ 2) = ∫ (y : ℝ) in Set.Ioi x, rexp (-y ^ 2)
    simp only [Set.preimage_add_const_Ioi, sub_self] at b
    --> b : ∫ (x_1 : ℝ) in Set.Ioi 0, rexp (-(x_1 + x) ^ 2) = ∫ (y : ℝ) in Set.Ioi x, rexp (-y ^ 2)
    rw [b, erf, eq_sub_of_add_eq a, G]; field_simp; /-> ⊢ √π - 2 * ∫ (x : ℝ) in Set.Ioi x, rexp (-x ^ 2) ∂volume - √π = -(2 * ∫ (x : ℝ) in Set.Ioi x, rexp (-x ^ 2) ∂volume) -/ ring
  rw [e, abs_neg, abs_of_nonneg (by positivity)]
  --> ⊢ 2 / √π * ∫ (t : ℝ) in Set.Ioi 0, rexp (-(t + x) ^ 2) ≤ rexp (-x ^ 2)
  calc _ ≤ 2 / √π * ∫ t in Set.Ioi 0, exp (-x^2) * exp (-t^2) := mul_le_mul_of_nonneg_left (setIntegral_mono_on (I.comp_add_right x).integrableOn (I.const_mul _).integrableOn measurableSet_Ioi fun t (ht : 0 < t) => by
        --> t : ℝ;  ht : 0 < t  ⊢ rexp (-(t + x) ^ 2) ≤ rexp (-x ^ 2) * rexp (-t ^ 2)
        rw [← exp_add, exp_le_exp]; nlinarith) (by positivity)
    _ = _ := by rw [integral_const_mul, G]; /-> ⊢ 2 / √π * (rexp (-x ^ 2) * (√π / 2)) = rexp (-x ^ 2) -/ field_simp
lemma cbUp_le (c : ℝ) {v} (hv : 0 < v) (d) : c * cb v d ≤ cbUp c v d := by
  simp only [cbUp]; split_ifs with a b; /-> a : d < 1e-20  ⊢ c * cb v d ≤ c * Numerics.cb v d -/ rfl
  --> a : ¬d < 1e-20;  b : |c| * rexp (-(d / v)) < 1e-11 * √d
  --> ⊢ c * cb v d ≤ (c + |c| * rexp (-(d / v))) / √d
  all_goals have p : 0 < d := by linarith
  --> p : 0 < d
  all_goals rw [cb_erf hv p]
  --> ⊢ c * (erf √(d / v) / √d) ≤ (c + |c| * rexp (-(d / v))) / √d
  have := mul_le_mul_of_nonneg_left (erf_tail (sqrt_nonneg (d / v))) (abs_nonneg c)
  --> this : |c| * |erf √(d / v) - 1| ≤ |c| * rexp (-√(d / v) ^ 2)
  rw [sq_sqrt (by positivity), ← abs_mul] at this
  --> this : |c * (erf √(d / v) - 1)| ≤ |c| * rexp (-(d / v))
  rw [← mul_div_assoc]; gcongr; /-> ⊢ c * erf √(d / v) ≤ c + |c| * rexp (-(d / v)) -/ linarith [le_of_abs_le this]
def gU (a : ℕ) : Fn := prim (u0 + a)
def eU (p : ℕ) : Fn := LC' nu (uO p) gU
lemma two_sum (d : ℕ → ℝ) (B : Bil) : ∑ p ∈ range nu, d p * B (eU p) (eU p) = ∑ a ∈ range nu, ∑ b ∈ range nu, (∑ p ∈ range nu, d p * (uO p a * uO p b)) * B (gU a) (gU b) := by
  simp only [eU, ← QF_bil, QF_eq, mul_sum, sum_mul]; symm; rw [sum_comm_cycle]
  --> ⊢ ∑ z ∈ range nu, ∑ x ∈ range nu, ∑ y ∈ range nu, d z * (uO z x * uO z y) * (B (gU x)) (gU y) = ∑ x ∈ range nu, ∑ x_1 ∈ range nu, ∑ i ∈ range nu, d x * (uO x x_1 * (B (gU x_1)) (gU i) * uO x i)
  exact rcongr fun _ _ => rcongr fun _ _ => rcongr fun _ _ => by ring
lemma four_sum (x y : ℕ → ℝ) (B C : Fn → Fn → Bil) (h : ∀ a b c d, B a b c d = C c d a b) :
    ∑ p : Fin nu, ∑ q : Fin nu, x p * y q * B (eU p) (eU p) (eU q) (eU q) = ∑ a ∈ range nu, ∑ b ∈ range nu, ∑ c ∈ range nu, ∑ d ∈ range nu,
      (∑ p ∈ range nu, x p * (uO p a * uO p b)) * (∑ p ∈ range nu, y p * (uO p c * uO p d)) * B (gU a) (gU b) (gU c) (gU d) := by
  refine Eq.trans ?_ ((two_sum x (∑ q ∈ range nu, y q • C (eU q) (eU q))).trans ?_) <;> simp only [LinearMap.sum_apply, LinearMap.smul_apply, smul_eq_mul, ← h, mul_assoc, ← mul_sum]
  --> ⊢ ∑ x_1, x ↑x_1 * ∑ i, y ↑i * ((B (eU ↑x_1) (eU ↑x_1)) (eU ↑i)) (eU ↑i) = ∑ x_1 ∈ range nu, x x_1 * ∑ x ∈ range nu, y x * ((B (eU x_1) (eU x_1)) (eU x)) (eU x)
  · simp only [sum_range]
  --> ⊢ ∑ x_1 ∈ range nu, ∑ x_2 ∈ range nu, (∑ p ∈ range nu, x p * (uO p x_1 * uO p x_2)) * ∑ x ∈ range nu, y x * ((B (gU x_1) (gU x_2)) (eU x)) (eU x) = ∑ x_1 ∈ range nu, ∑ x_2 ∈ range nu, (∑ p ∈ range nu, x p * (uO p x_1 * uO p x_2)) * ∑ i ∈ range nu, ∑ i_1 ∈ range nu, (∑ p ∈ range nu, y p * (uO p i * uO p i_1)) * ((B (gU x_1) (gU x_2)) (gU i)) (gU i_1)
  · simp only [two_sum]
def uI (a c b d : ℕ) : ℝ := w2 cou (mulF (gU a) (gU c)) (mulF (gU b) (gU d))
lemma eight (G : ℕ → ℕ → ℕ → ℕ → ℝ) : ∑ a ∈ range nu, ∑ c ∈ range nu, ∑ b ∈ range nu, ∑ d ∈ range nu, G a c b d * uI a c b d =
    ∑ a ∈ range nu, ∑ b ∈ range (a+1), hw a b * ∑ c ∈ range (a+1), ∑ d ∈ range (b+1), hw a c * hw b d * (G a c b d + G a c d b + G c a b d + G c a d b + G b d a c + G b d c a + G d b a c + G d b c a) * uI a c b d := by
  have s1 : ∀ a c b d, uI c a b d = uI a c b d := fun a c b d => by simp only [uI, mulF_comm (gU c)]
  have s2 : ∀ a c b d, uI a c d b = uI a c b d := fun a c b d => by simp only [uI, mulF_comm (gU d)]
  trans ∑ a ∈ range nu, ∑ b ∈ range nu, ∑ c ∈ range (a+1), ∑ d ∈ range (b+1), hw a c * hw b d * (G a c b d + G a c d b + G c a b d + G c a d b) * uI a c b d
  --> ⊢ … = ∑ a ∈ range nu, ∑ b ∈ range nu, ∑ c ∈ range (a + 1), ∑ d ∈ range (b + 1), hw a c * hw b d * (G a c b d + G a c d b + G c a b d + G c a d b) * uI a c b d
  · rw [tri_sum]; refine rcongr fun a _ => ?_
    --> a : ℕ;  x✝ : a < nu
    --> ⊢ ∑ b ∈ range (a + 1), hw a b * (∑ b_1 ∈ range nu, ∑ d ∈ range nu, G a b b_1 d * uI a b b_1 d + ∑ b_1 ∈ range nu, ∑ d ∈ range nu, G b a b_1 d * uI b a b_1 d) = …
    symm; rw [sum_comm]; refine rcongr fun c _ => ?_
    --> c : ℕ;  x✝ : c < a + 1
    --> ⊢ ∑ x ∈ range nu, ∑ d ∈ range (x + 1), hw a c * hw x d * (G a c x d + G a c d x + G c a x d + G c a d x) * uI a c x d = hw a c * (∑ b ∈ range nu, ∑ d ∈ range nu, G a c b d * uI a c b d + ∑ b ∈ range nu, ∑ d ∈ range nu, G c a b d * uI c a b d)
    symm; simp only [← sum_add_distrib]; rw [tri_sum]; simp only [mul_sum]
    --> ⊢ ∑ x ∈ range nu, ∑ i ∈ range (x + 1), hw a c * (hw x i * (G a c x i * uI a c x i + G c a x i * uI c a x i + (G a c i x * uI a c i x + G c a i x * uI c a i x))) = …
    exact rcongr fun b _ => rcongr fun d _ => by rw [s1 a c, s1 a c, s2 a c b d]; /-> b : ℕ;  x✝¹ : b < nu;  d : ℕ;  x✝ : d < b + 1  ⊢ hw a c * (hw b d * (G a c b d * uI a c b d + G c a b d * uI a c b d + (G a c d b * uI a c b d + G c a d b * uI a c b d))) = hw a c * hw b d * (G a c b d + G a c d b + G c a b d + G c a d b) * uI a c b d -/ ring
  --> ⊢ ∑ a ∈ range nu, ∑ b ∈ range nu, ∑ c ∈ range (a + 1), ∑ d ∈ range (b + 1), hw a c * hw b d * (G a c b d + G a c d b + G c a b d + G c a d b) * uI a c b d = …
  · rw [tri_sum]; refine rcongr fun a _ => rcongr fun b _ => congrArg _ ?_
    --> a : ℕ;  x✝¹ : a < nu;  b : ℕ;  x✝ : b < a + 1
    --> ⊢ … + ∑ c ∈ range (b + 1), ∑ d ∈ range (a + 1), hw b c * hw a d * (G b c a d + G b c d a + G c b a d + G c b d a) * uI b c a d = …
    rw [sum_comm (s := range (b+1))]; simp only [← sum_add_distrib]
    --> ⊢ ∑ x ∈ range (a + 1), ∑ x_1 ∈ range (b + 1), (hw a x * hw b x_1 * (G a x b x_1 + G a x x_1 b + G x a b x_1 + G x a x_1 b) * uI a x b x_1 + hw b x_1 * hw a x * (G b x_1 a x + G b x_1 x a + G x_1 b a x + G x_1 b x a) * uI b x_1 a x) = …
    exact rcongr fun c _ => rcongr fun d _ => by rw [show uI b d a c = uI a c b d from w2_comm adm2_cou cou_comm ..]; /-> c : ℕ;  x✝¹ : c < a + 1;  d : ℕ;  x✝ : d < b + 1  ⊢ hw a c * hw b d * (G a c b d + G a c d b + G c a b d + G c a d b) * uI a c b d + hw b d * hw a c * (G b d a c + G b d c a + G d b a c + G d b c a) * uI a c b d = … -/ ring
lemma upper (h : Facts) (U : ℝ) (hU : Eup < U) : ∃ ψ, Mol.IsState ψ ∧ Mol.energy ψ < U := by
  obtain ⟨F⟩ := car_ex (Fin nu × Bool)
  --> F : CAR (Fin nu × Bool) (EuclideanSpace ℝ (Fin nu × Bool → Bool))
  have dg : ∀ j, uL j j = √(uS j j - ∑ k ∈ range j, uL k j * uL k j) := fun j => by rw [uL]; /-> j : ℕ  ⊢ (uS j j - ∑ k ∈ range j, uL k j * uL k j) / √(uS j j - ∑ k ∈ range j, uL k j * uL k j) = √(uS j j - ∑ k ∈ range j, uL k j * uL k j) -/ exact div_sqrt
  have on : ON fun p : Fin nu => eU p := by
    refine chol_on nu eU (fun p => LC' nu (uC p) gU) (fun i k => uL k i) (fun i hi => (h.upos.1 i hi).ne') (fun i hi => ?_) fun i hi j hj => ?_
    --> i : ℕ;  hi : i < nu  ⊢ LC' nu (uC i) gU = ∑ k ∈ range (i + 1), uL k i • eU k
    · simp only [eU, LC', smul_sum]; rw [sum_comm]; refine rcongr fun a _ => ?_
      --> a : ℕ;  x✝ : a < nu  ⊢ uC i a • gU a = ∑ x ∈ range (i + 1), uL x i • uO x a • gU a
      simp only [smul_smul, ← sum_smul]; congr 1
      --> ⊢ uC i a = ∑ i_1 ∈ range (i + 1), uL i_1 i * uO i_1 a
      rw [sum_range_succ, uO.eq_1 i a, mul_div_cancel₀ _ (h.upos.1 i hi).ne']; /-> ⊢ uC i a = ∑ x ∈ range i, uL x i * uO x a + (uC i a - ∑ k ∈ range i, uL k i * uO k a) -/ ring
    --> i : ℕ;  hi : i < nu;  j : ℕ;  hj : j ≤ i
    --> ⊢ (ip (LC' nu (uC i) gU)) (LC' nu (uC j) gU) = ∑ k ∈ range (j + 1), uL k j * uL k i
    · rw [sum_range_succ, uL.eq_1 j i, ← dg, mul_div_cancel₀ _ (h.upos.1 j (by omega)).ne', add_sub_cancel]
      --> ⊢ (ip (LC' nu (uC i) gU)) (LC' nu (uC j) gU) = uS i j
      simp only [uS, uSC, uq, PQ_eq]; /-> ⊢ … = ∑ x ∈ range nu, uC i x * ∑ x_1 ∈ range nu, uC j x_1 * (ip (prim (u0 + x))) (prim (u0 + x_1)) -/ exact bil_sum ..
  obtain ⟨-, n1, g1, g2⟩ := apsg_en F (fun p : Fin nu => eU p) (fun k p => ud k p) 5 (fun k hk => by
      --> k : ℕ;  hk : k < 5  ⊢ ∑ p, ud k ↑p * ud k ↑p = 1
      have p := h.upos.2 k hk
      --> p : 0 < unorm k
      simp only [ud, div_mul_div_comm, mul_self_sqrt p.le, ← sum_div]; /-> ⊢ (∑ i, uraw k ↑i * uraw k ↑i) / unorm k = 1 -/ rw [div_eq_one_iff_eq p.ne', unorm, sum_range])
    (fun k l p n => by by_cases e : ug p = k <;> simp [ud, uraw, e, n]) (fun a b c d => w2 cou (mulF a c) (mulF b d)) fun _ _ _ _ => w2_comm adm2_cou cou_comm ..
  --> n1 : inner ℝ (apsg F (fun k p => ud k ↑p) 5) (apsg F (fun k p => ud k ↑p) 5) = 1
  --> g1 : ∀ (p q : Fin nu), F.g1 (apsg F (fun k p => ud k ↑p) 5) p q = kd p q * (2 * ∑ k ∈ range 5, ud k ↑p ^ 2)
  refine upper_of F _ on (apsg_sec F _) n1 U (lt_of_le_of_lt ?_ hU)
  --> ⊢ En F (fun p => eU ↑p) (apsg F (fun k p => ud k ↑p) 5) ≤ Eup
  have e1 : ∀ B : Bil, X1 F (fun p : Fin nu => eU p) (apsg F (fun k p => ud k p) 5) (B · ·) = 2 * ∑ a ∈ range nu, ∑ b ∈ range nu, uB a b 5 * B (gU a) (gU b) := fun B => by
    --> B : Bil
    --> ⊢ (X1 F (fun p => eU ↑p) (apsg F (fun k p => ud k ↑p) 5) fun x1 x2 => (B x1) x2) = 2 * ∑ a ∈ range nu, ∑ b ∈ range nu, uB a b 5 * (B (gU a)) (gU b)
    have : ∀ a b, uB a b 5 = ∑ p ∈ range nu, (∑ k ∈ range 5, ud k p ^ 2) * (uO p a * uO p b) := fun a b => by simp only [sum_mul]; /-> a b : ℕ  ⊢ uB a b 5 = ∑ x ∈ range nu, ∑ i ∈ range 5, ud i x ^ 2 * (uO x a * uO x b) -/ exact sum_comm
    simp only [this, ← two_sum, X1, g1]; rw [sum_range (n := nu), mul_sum]; /-> ⊢ ∑ x, ∑ x_1, (B (eU ↑x)) (eU ↑x_1) * (kd x x_1 * (2 * ∑ k ∈ range 5, ud k ↑x ^ 2)) = ∑ i, 2 * ((∑ k ∈ range 5, ud k ↑i ^ 2) * (B (eU ↑i)) (eU ↑i)) -/ exact sum_congr rfl fun p _ => by simp [kd]; /-> p : Fin nu;  x✝ : p ∈ univ  ⊢ (B (eU ↑p)) (eU ↑p) * (2 * ∑ k ∈ range 5, ud k ↑p ^ 2) = 2 * ((∑ k ∈ range 5, ud k ↑p ^ 2) * (B (eU ↑p)) (eU ↑p)) -/ ring
  have pos := fun a b => add_pos (ex_pos (u0 + a)) (ex_pos (u0 + b))
  --> pos : ∀ (a b : ℕ), 0 < ex (u0 + a) + ex (u0 + b)
  have pn := fun a b => p32_pos (div_pos pi_pos (pos a b))
  --> pn : ∀ (a b : ℕ), 0 < p32 (π / (ex (u0 + a) + ex (u0 + b)))
  have e2 : ∀ a b, uH a b = kin (gU a) (gU b) - wip Vn (gU a) (gU b) := fun a b => by
    --> a b : ℕ  ⊢ uH a b = (kin (gU a)) (gU b) - ((wip Vn) (gU a)) (gU b)
    rw [uH, cg10 h, ← ip_Tk, Vn_eq, wip_sum _ fun A _ => (adm_cou _).mul _]; refine congrArg _ (rcongr fun A _ => ?_)
    --> A : ℕ;  x✝ : A < 7
    --> ⊢ nucZ A * (uq a b * Numerics.cb (uv a b) (sq3 (uP a b 0 - nucR A 0) (uP a b 1 - nucR A 1) (uP a b 2 - nucR A 2))) = ((wip fun x => nucZ A * cou (RN A) x) (gU a)) (gU b)
    rw [wip_mul (adm_cou _), wip, LinearMap.compr₂_apply, gU, gU, prim_mul, map_smul, wint_cou (pos a b), smul_eq_mul, ← mul_assoc (_ / _), div_mul_cancel₀ _ (pn a b).ne', RN, pt_d2]; /-> ⊢ … = nucZ A * (PQ (u0 + a) (u0 + b) * cb (1 / (ex (u0 + a) + ex (u0 + b))) (d2 (PP (u0 + a) (u0 + b)) (nucR A))) -/ rfl
  have k1 := fun x y => (four_sum x y (fun a b => (w2 cou).compl₁₂ (mulF a) (mulF b)) (fun a b => (w2 cou).compl₁₂ (mulF a) (mulF b)) fun a b c d => by simp [mulF_comm]).trans (rcongr fun _ _ => sum_comm)
  --> k1 : ∀ (x y : ℕ → ℝ), ∑ p, ∑ q, x ↑p * y ↑q * ((LinearMap.compl₁₂ (w2 cou) (mulF (eU ↑p)) (mulF (eU ↑p))) (eU ↑q)) (eU ↑q) = ∑ i ∈ range nu, ∑ y_1 ∈ range nu, ∑ x_1 ∈ range nu, ∑ d ∈ range nu, ((∑ p ∈ range nu, x p * (uO p i * uO p x_1)) * ∑ p ∈ range nu, y p * (uO p y_1 * uO p d)) * ((LinearMap.compl₁₂ (w2 cou) (mulF (gU i)) (mulF (gU x_1))) (gU y_1)) (gU d)
  have k2 := fun x y => four_sum x y (fun a b => mulF.compr₂ (w2 cou (mulF a b))) (fun a b => mulF.compr₂ ((w2 cou).flip (mulF a b))) fun _ _ _ _ => rfl
  --> k2 : ∀ (x y : ℕ → ℝ), ∑ p, ∑ q, x ↑p * y ↑q * ((mulF.compr₂ ((w2 cou) ((mulF (eU ↑p)) (eU ↑p)))) (eU ↑q)) (eU ↑q) = ∑ a ∈ range nu, ∑ b ∈ range nu, ∑ c ∈ range nu, ∑ d ∈ range nu, ((∑ p ∈ range nu, x p * (uO p a * uO p b)) * ∑ p ∈ range nu, y p * (uO p c * uO p d)) * ((mulF.compr₂ ((w2 cou) ((mulF (gU a)) (gU b)))) (gU c)) (gU d)
  simp only [LinearMap.compl₁₂_apply, LinearMap.compr₂_apply] at k1 k2
  --> k1 : ∀ (x y : ℕ → ℝ), ∑ p, ∑ q, x ↑p * y ↑q * ((w2 cou) ((mulF (eU ↑p)) (eU ↑q))) ((mulF (eU ↑p)) (eU ↑q)) = ∑ i ∈ range nu, ∑ y_1 ∈ range nu, ∑ x_1 ∈ range nu, ∑ d ∈ range nu, … * ((w2 cou) ((mulF (gU i)) (gU y_1))) ((mulF (gU x_1)) (gU d))
  --> k2 : ∀ (x y : ℕ → ℝ), ∑ p, ∑ q, x ↑p * y ↑q * ((w2 cou) ((mulF (eU ↑p)) (eU ↑p))) ((mulF (eU ↑q)) (eU ↑q)) = ∑ a ∈ range nu, ∑ b ∈ range nu, ∑ c ∈ range nu, ∑ d ∈ range nu, … * ((w2 cou) ((mulF (gU a)) (gU b))) ((mulF (gU c)) (gU d))
  replace g2 := g2.trans (c := ∑ k ∈ range 5, ∑ a ∈ range nu, ∑ c ∈ range nu, ∑ b ∈ range nu, ∑ d ∈ range nu, (uG a b k * uG c d k + 4 * (uD a c k * uB b d k) - 2 * (uD a b k * uB c d k)) * uI a c b d) (rcongr fun k _ => by
    --> k : ℕ;  x✝ : k < 5  ⊢ (long)
    simp only [sub_mul, add_mul, sum_sub_distrib, sum_add_distrib, mul_assoc (4:ℝ), mul_assoc (2:ℝ), ← mul_sum]
    have b : ∀ a b, uB a b k = ∑ p ∈ range nu, (∑ l ∈ range k, ud l p ^ 2) * (uO p a * uO p b) := fun a b => by simp only [sum_mul, uB, uD]; /-> a b : ℕ  ⊢ ∑ l ∈ range k, ∑ p ∈ range nu, ud l p ^ 2 * (uO p a * uO p b) = ∑ x ∈ range nu, ∑ i ∈ range k, ud i x ^ 2 * (uO x a * uO x b) -/ exact sum_comm
    have c : ∀ f g, w2 cou (mulF f g) (mulF g f) = w2 cou (mulF f g) (mulF f g) := fun f g => by rw [mulF_comm g]
    conv_lhs => enter [2, 2, 2, p, 2, q]; rw [c]
    rw [k1 (ud k) (ud k), k2 (ud k · ^ 2) fun q => ∑ l ∈ range k, ud l q ^ 2, k1 (ud k · ^ 2) fun q => ∑ l ∈ range k, ud l q ^ 2]
    simp only [b, uG, uD, uI])
  --> g2 : (1 / 2 * X2 F (fun p => eU ↑p) (apsg F (fun k p => ud k ↑p) 5) fun a b c d => ((w2 cou) ((mulF a) c)) ((mulF b) d)) = ∑ k ∈ range 5, ∑ a ∈ range nu, ∑ c ∈ range nu, ∑ b ∈ range nu, ∑ d ∈ range nu, (uG a b k * uG c d k + 4 * (uD a c k * uB b d k) - 2 * (uD a b k * uB c d k)) * uI a c b d
  simp only [sum_comm (s := range 5) (t := range nu), ← sum_mul] at g2
  --> g2 : … = ∑ x ∈ range nu, ∑ x_1 ∈ range nu, ∑ x_2 ∈ range nu, ∑ x_3 ∈ range nu, (∑ i ∈ range 5, (uG x x_2 i * uG x_1 x_3 i + 4 * (uD x x_1 i * uB x_2 x_3 i) - 2 * (uD x x_2 i * uB x_1 x_3 i))) * uI x x_1 x_2 x_3
  rw [eight] at g2
  have g3 := g2.le.trans (b := _) (c := ∑ a ∈ range nu, ∑ b ∈ range (a+1), Numerics.hw a b * uE2 a b) (sum_le_sum fun a _ => sum_le_sum fun b hb => by
    --> a : ℕ;  x✝ : a ∈ range nu;  b : ℕ;  hb : b ∈ range (a + 1)  ⊢ (long)
    rw [uE2, if_pos (Nat.lt_succ_iff.1 (mem_range.1 hb))]
    refine mul_le_mul_of_nonneg_left (sum_le_sum fun c _ => sum_le_sum fun d _ => le_trans (le_of_eq ?_) (cbUp_le _ (add_pos (one_div_pos.2 (pos a c)) (one_div_pos.2 (pos b d))) _)) (by unfold hw; /-> ⊢ 0 ≤ if a = b then 1 / 2 else 1 -/ positivity)
    --> c : ℕ;  x✝¹ : c ∈ range (a + 1);  d : ℕ;  x✝ : d ∈ range (b + 1)  ⊢ (long)
    have i : uI a c b d = uq a c * uq b d * cb (uv a c + uv b d) (d2 (uP a c) (uP b d)) := by
      have := pn a c; have := pn b d
      --> this✝ : 0 < p32 (π / (ex (u0 + a) + ex (u0 + c)));  this : 0 < p32 (π / (ex (u0 + b) + ex (u0 + d)))
      simp only [uI, gU, prim_mul, map_smul, LinearMap.smul_apply, w2_cou (pos a c) (pos b d), pt_d2, smul_eq_mul, uq, uv, PV, show ∀ a b, uP a b = PP (u0 + a) (u0 + b) from fun _ _ => rfl]; field_simp
    change _ = _ * cb (uv a c + uv b d) (d2 (uP a c) (uP b d))
    have s1 : ∀ a b k, uG a b k = uG b a k := fun a b k => by simp only [uG, mul_comm (uO _ a)]
    have s2 : ∀ a b k, uD a b k = uD b a k := fun a b k => by simp only [uD, mul_comm (uO _ a)]
    have s3 : ∀ a b k, uB a b k = uB b a k := fun a b k => by simp only [uB, s2 a b]
    simp only [i, uh, n_hw, uGam, ← sum_add_distrib, mul_sum, sum_mul]; refine rcongr fun k _ => ?_
    --> k : ℕ;  x✝ : k < 5  ⊢ (long)
    simp only [s1 _ a, s2 _ a, s3 _ a, s1 b c, s2 b c, s3 b c, s1 d c, s2 d c, s3 d c, s2 d b, s3 d b]; ring)
  --> g3 : (1 / 2 * X2 F (fun p => eU ↑p) (apsg F (fun k p => ud k ↑p) 5) fun a b c d => ((w2 cou) ((mulF a) c)) ((mulF b) d)) ≤ ∑ a ∈ range nu, ∑ b ∈ range (a + 1), Numerics.hw a b * uE2 a b
  rw [En, e1, e1, Enuc_eq, Eup]; simp only [e2, mul_sub, sum_sub_distrib]; linarith

end QC
end

theorem main : Facts → Claim (-3.38084) ∧ ¬Claim (9.09578) := fun h => by
  --> ⊢ Claim (-3.38084) ∧ ¬Claim 9.09578
  obtain ⟨a, b, c, d, e⟩ := h.final
  --> a : 0 < Numerics.lam 0;  b : Numerics.lam 1 < 0;  c : Numerics.Eup < Numerics.scalar 8
  --> d : Numerics.scalar 8 + Numerics.lam 0 * -3.38084 < Numerics.Elow 0
  --> e : Numerics.scalar 8 + Numerics.lam 1 * 9.09578 < Numerics.Elow 1
  exact QC.finish _ _ _ _ _ _ _ a b (QC.upper h _ c) (QC.lower h (by omega)) (QC.lower h (by omega)) d.le e
```
